# Free energy of a frustrated spin chain at low temperature: bounds proved in Lean

## Problem

Spins 1/2 (S = Pauli matrices / 2) on a ring of L sites have the Hamiltonian

H = Σ over x of [ S(x)·S(x+1) + (7/20) S(x)·S(x+2) − (3/10) Sz(x) ].

The partition function at inverse temperature 8 is Z(L) = trace of exp(−8 H). The number is the limit of log Z(L) / L, with the natural logarithm.

## Result

The exact value is between 3.2095788003930552039074568052485113921060 and 3.2095788003930552039074568052616880616210. The gap is 4.1e-30 of its size. This result is probabilistic: some of the numerical facts use random numbers, and the proof shows that the chance of a false bound passing is at most 10⁻⁹.

## The claim in Lean 4

```lean
import Mathlib

namespace Problem

noncomputable section

abbrev Site (L : ℕ) := ZMod L

abbrev Config (L : ℕ) := Site L → Bool

variable (L : ℕ) [NeZero L]

/-- The operator `S(p)·S(q)`, which for `p ≠ q` is half the swap of the two spins, minus 1/4. -/
def exchange (p q : Site L) : Matrix (Config L) (Config L) ℝ :=
  Matrix.of fun s t => (if t = s ∘ Equiv.swap p q then 1 / 2 else 0) - (if t = s then 1 / 4 else 0)

def Sz (p : Site L) : Matrix (Config L) (Config L) ℝ :=
  Matrix.diagonal fun s => if s p then 1 / 2 else -1 / 2

def hamiltonian : Matrix (Config L) (Config L) ℝ :=
  ∑ x : Site L, (exchange L x (x + 1) + (7 / 20 : ℝ) • exchange L x (x + 2) - (3 / 10 : ℝ) • Sz L x)

def partition : ℝ := (NormedSpace.exp ((-8 : ℝ) • hamiltonian L)).trace

end

end Problem

noncomputable def value : ℝ :=
  Filter.limsup (fun n : ℕ => Real.log (Problem.partition (n + 1)) / ((n : ℝ) + 1)) Filter.atTop

def Lower (b : ℝ) : Prop := b ≤ value

def Upper (b : ℝ) : Prop := value ≤ b
```

## Numerical facts for the lower bound

The proof assumes some finite numerical facts, as the proposition `Facts`, with their definitions in the namespace `Numerics`. They were checked in ball arithmetic by a generated program, which isn't shown.

Some assertions are random. `Passes d` says that those hold for a draw `d` of independent uniform numbers, whose law is `Chance.law`. Of them, `Facts` says only that they hold with probability above 10⁻⁹.

## Proof for the lower bound

Comments that start with `-->` or `/->` are Lean's own output: what is new in the first goal and its hypotheses before the next tactic, apart from very long entries. In them, … is a subterm that hasn't changed since that goal or hypothesis was last shown.

```lean
section
def Facts.zeros (h : Facts) := h.1
def Facts.twist (h : Facts) := h.2.1
def Facts.series (h : Facts) := h.2.2.1
def Facts.stask (h : Facts) := h.2.2.2.1
def Facts.rows (h : Facts) := h.2.2.2.2.1
def Facts.bands (h : Facts) := h.2.2.2.2.2.1
def Facts.small (h : Facts) := h.2.2.2.2.2.2.1
def Facts.members (h : Facts) := h.2.2.2.2.2.2.2.1

-- Left out here: 32 repetitive declarations (words, pairs, deflated, …, chance).
namespace Q
noncomputable section
open Filter Topology
open scoped RealInnerProductSpace
variable {E : Type*} [SeminormedAddCommGroup E] [InnerProductSpace ℝ E]

def area (x y : E) : ℝ := ⟪x, x⟫ * ⟪y, y⟫ - ⟪x, y⟫ ^ 2

def ray (x y : E) : ℝ := ⟪x, y⟫ / ⟪x, x⟫

theorem area_comm (x y : E) : area x y = area y x := by
  simp only [area, real_inner_comm x y]; /-> ⊢ ⟪x, x⟫ * ⟪y, y⟫ - ⟪x, y⟫ ^ 2 = ⟪y, y⟫ * ⟪x, x⟫ - ⟪x, y⟫ ^ 2 -/ ring

theorem area_shear (x y : E) (m : ℝ) : area x (m • x - y) = area x y := by
  simp only [area, inner_sub_left, inner_sub_right, real_inner_smul_left, real_inner_smul_right,
    real_inner_comm x y]; /-> ⊢ ⟪x, x⟫ * (m * (m * ⟪x, x⟫) - m * ⟪x, y⟫ - (m * ⟪x, y⟫ - ⟪y, y⟫)) - (m * ⟪x, x⟫ - ⟪x, y⟫) ^ 2 = ⟪x, x⟫ * ⟪y, y⟫ - ⟪x, y⟫ ^ 2 -/ ring

theorem area_le (x y : E) : area x y ≤ (‖x‖ * ‖y‖) ^ 2 := by
  simp only [area, real_inner_self_eq_norm_sq]; /-> ⊢ ‖x‖ ^ 2 * ‖y‖ ^ 2 - ⟪x, y⟫ ^ 2 ≤ (‖x‖ * ‖y‖) ^ 2 -/ nlinarith [sq_nonneg ⟪x, y⟫]

theorem area_eq (x y : E) : area x y = (‖x‖ * ‖ray x y • x - y‖) ^ 2 := by
  have : ⟪x, ray x y • x - y⟫ = 0 := by
    by_cases h : ‖x‖ = 0
    --> h : ‖x‖ = 0
    · simpa [h] using abs_real_inner_le_norm x (ray x y • x - y)
    --> h : ¬‖x‖ = 0
    · simp only [inner_sub_right, real_inner_smul_right, ray, real_inner_self_eq_norm_sq]
      --> ⊢ ⟪x, y⟫ / ‖x‖ ^ 2 * ‖x‖ ^ 2 - ⟪x, y⟫ = 0
      field_simp; /-> ⊢ ⟪x, y⟫ * (1 - 1) = 0 -/ ring
  rw [← area_shear x y (ray x y), area, this]
  --> ⊢ ⟪x, x⟫ * ⟪ray x y • x - y, ray x y • x - y⟫ - 0 ^ 2 = (‖x‖ * ‖ray x y • x - y‖) ^ 2
  simp only [real_inner_self_eq_norm_sq]; /-> ⊢ ‖x‖ ^ 2 * ‖ray x y • x - y‖ ^ 2 - 0 ^ 2 = (‖x‖ * ‖ray x y • x - y‖) ^ 2 -/ ring

theorem area_map (A : Module.End ℝ E) (l : E) {a b : ℝ} (h : 0 ≤ b) (ha : ∀ x, ‖A x‖ ≤ a * ‖x‖)
    (hb : ∀ x, ⟪l, x⟫ = 0 → ‖A x‖ ≤ b * ‖x‖) (x y : E) : area (A x) (A y) ≤ (a * b) ^ 2 * area x y := by
  have key (x y : E) (hx : ⟪l, x⟫ = 0) : area (A x) (A y) ≤ (a * b) ^ 2 * area x y := by
    rw [← area_shear _ _ (ray x y), ← map_smul, ← map_sub, area_eq x y]
    --> ⊢ area (A x) (A (ray x y • x - y)) ≤ (a * b) ^ 2 * (‖x‖ * ‖ray x y • x - y‖) ^ 2
    grw [area_le, hb x hx, ha]
    --> ⊢ (b * ‖x‖ * (a * ‖ray x y • x - y‖)) ^ 2 ≤ (a * b) ^ 2 * (‖x‖ * ‖ray x y • x - y‖) ^ 2
    exact le_of_eq (by ring)
  by_cases hx : ⟪l, x⟫ = 0
  --> hx : ⟪l, x⟫ = 0
  · exact key x y hx
  --> hx : ¬⟪l, x⟫ = 0
  have := key ((⟪l, y⟫ / ⟪l, x⟫) • x - y) x (by simp [inner_sub_right, real_inner_smul_right, hx])
  --> this : area (A ((⟪l, y⟫ / ⟪l, x⟫) • x - y)) (A x) ≤ (a * b) ^ 2 * area ((⟪l, y⟫ / ⟪l, x⟫) • x - y) x
  rwa [area_comm _ x, area_comm, map_sub, map_smul, area_shear, area_shear] at this

theorem ray_near {x y : E} {m ρ : ℝ} (hx : 0 < ‖x‖) (h : ‖m • x - y‖ ≤ ρ * ‖x‖) : |m - ray x y| ≤ ρ := by
  have : m - ray x y = ⟪x, m • x - y⟫ / ‖x‖ ^ 2 := by
    simp only [inner_sub_right, real_inner_smul_right, ray, real_inner_self_eq_norm_sq]; /-> ⊢ m - ⟪x, y⟫ / ‖x‖ ^ 2 = (m * ‖x‖ ^ 2 - ⟪x, y⟫) / ‖x‖ ^ 2 -/ field_simp
  rw [this, abs_div, abs_sq, div_le_iff₀ (by positivity)]
  --> ⊢ |⟪x, m • x - y⟫| ≤ ρ * ‖x‖ ^ 2
  grw [abs_real_inner_le_norm, h]; /-> ⊢ ‖x‖ * (ρ * ‖x‖) ≤ ρ * ‖x‖ ^ 2 -/ linarith

structure Contracts (T : Module.End ℝ E) (l : E) : Prop where
  one : ∀ x, ‖T x‖ ≤ 2 * ‖x‖
  five : ∀ x, ‖(T ^ 5) x‖ ≤ 1.565 * ‖x‖
  plane : ∀ x, ⟪l, x⟫ = 0 → ‖(T ^ 5) x‖ ≤ 0.534 * ‖x‖

theorem Contracts.eigen {T : Module.End ℝ E} {l : E} (h : Contracts T l) (x : ℕ → E) (hx : ∀ n, x (n + 1) = T (x n))
    {m : ℝ} (hm : 1.001 ≤ m) (hr : 0 < ‖x 0‖) (he : ‖m • x 0 - x 1‖ ≤ 4e-10 * ‖x 0‖) :
    (∀ n, 0 < ‖x n‖) ∧ ∃ lam, |m - lam| ≤ 7e-6 ∧
      Tendsto (fun n => ‖lam • x n - x (n + 1)‖ / ‖x n‖) atTop (𝓝 0) := by
  have a1 (n) : area (x n) (x (n + 1)) ≤ 16 ^ n * (‖x 0‖ * (4e-10 * ‖x 0‖)) ^ 2 := by
    induction n with
    --> ⊢ area (x 0) (x (0 + 1)) ≤ 16 ^ 0 * (‖x 0‖ * (4e-10 * ‖x 0‖)) ^ 2
    | zero => rw [← area_shear _ _ m]; grw [area_le, he]; /-> ⊢ (‖x 0‖ * (4e-10 * ‖x 0‖)) ^ 2 ≤ 16 ^ 0 * (‖x 0‖ * (4e-10 * ‖x 0‖)) ^ 2 -/ simp
    | succ n ih =>
      --> ih : area (x n) (x (n + 1)) ≤ 16 ^ n * (‖x 0‖ * (4e-10 * ‖x 0‖)) ^ 2
      --> ⊢ area (x (n + 1)) (x (n + 1 + 1)) ≤ 16 ^ (n + 1) * (‖x 0‖ * (4e-10 * ‖x 0‖)) ^ 2
      have := area_map T l two_pos.le h.one (fun x _ => h.one x) (x n) (x (n + 1))
      --> this : area (T (x n)) (T (x (n + 1))) ≤ (2 * 2) ^ 2 * area (x n) (x (n + 1))
      rw [← hx, ← hx] at this; rw [pow_succ]; /-> this : area (x (n + 1)) (x (n + 1 + 1)) ≤ (2 * 2) ^ 2 * area (x n) (x (n + 1))  ⊢ area (x (n + 1)) (x (n + 1 + 1)) ≤ 16 ^ n * 16 * (‖x 0‖ * (4e-10 * ‖x 0‖)) ^ 2 -/ linarith
  have a2 (n) : area (x n) (x (n + 1)) ≤ (1.2e-7 * 0.965 ^ n * ‖x 0‖ ^ 2) ^ 2 := by
    induction n using Nat.strong_induction_on with | _ n ih
    --> ih : ∀ m < n, area (x m) (x (m + 1)) ≤ (12e-8 * 0.965 ^ m * ‖x 0‖ ^ 2) ^ 2
    by_cases hn : n < 5
    --> hn : n < 5
    · grw [a1]
      --> ⊢ 16 ^ n * (‖x 0‖ * (4e-10 * ‖x 0‖)) ^ 2 ≤ (12e-8 * 0.965 ^ n * ‖x 0‖ ^ 2) ^ 2
      have := pow_pos hr 4
      --> this : 0 < ‖x 0‖ ^ 4
      interval_cases n <;> norm_num <;> linarith
    --> hn : ¬n < 5
    obtain ⟨k, rfl⟩ : ∃ k, n = k + 5 := ⟨n - 5, by omega⟩
    --> ⊢ area (x (k + 5)) (x (k + 5 + 1)) ≤ (12e-8 * 0.965 ^ (k + 5) * ‖x 0‖ ^ 2) ^ 2
    have e (k) : x (k + 5) = (T ^ 5) (x k) := by simp [hx, pow_succ]
    rw [e (k + 1), e]
    --> ⊢ area ((T ^ 5) (x k)) ((T ^ 5) (x (k + 1))) ≤ (12e-8 * 0.965 ^ (k + 5) * ‖x 0‖ ^ 2) ^ 2
    grw [area_map _ l (by norm_num) h.five h.plane, ih k (by omega)]
    --> ⊢ (1.565 * 0.534) ^ 2 * (12e-8 * 0.965 ^ k * ‖x 0‖ ^ 2) ^ 2 ≤ (12e-8 * 0.965 ^ (k + 5) * ‖x 0‖ ^ 2) ^ 2
    rw [pow_add _ k]; /-> ⊢ (1.565 * 0.534) ^ 2 * (12e-8 * 0.965 ^ k * ‖x 0‖ ^ 2) ^ 2 ≤ (12e-8 * (0.965 ^ k * 0.965 ^ 5) * ‖x 0‖ ^ 2) ^ 2 -/ linarith [sq_nonneg (0.965 ^ k * ‖x 0‖ ^ 2)]
  set L := fun n => ray (x n) (x (n + 1))
  have res (n) (hn : ‖x 0‖ ≤ ‖x n‖) : ‖L n • x n - x (n + 1)‖ ≤ 1.2e-7 * 0.965 ^ n * ‖x n‖ := by
    have := a2 n
    --> this : area (x n) (x (n + 1)) ≤ (12e-8 * 0.965 ^ n * ‖x 0‖ ^ 2) ^ 2
    rw [area_eq, sq_le_sq₀ (by positivity) (by positivity)] at this
    --> this : ‖x n‖ * ‖ray (x n) (x (n + 1)) • x n - x (n + 1)‖ ≤ 12e-8 * 0.965 ^ n * ‖x 0‖ ^ 2
    grw [hn] at this
    --> this : ‖x n‖ * ‖ray (x n) (x (n + 1)) • x n - x (n + 1)‖ ≤ 12e-8 * 0.965 ^ n * ‖x n‖ ^ 2
    exact le_of_mul_le_mul_left (by linarith) (hr.trans_le hn)
  have near (n) (hn : ‖x 0‖ ≤ ‖x n‖) (up : ‖x n‖ ≤ ‖x (n + 1)‖) : |L n - L (n + 1)| ≤ 2.4e-7 * 0.965 ^ n := by
    refine ray_near (by linarith) ?_
    --> ⊢ ‖L n • x (n + 1) - x (n + 1 + 1)‖ ≤ 24e-8 * 0.965 ^ n * ‖x (n + 1)‖
    have := h.one (L n • x n - x (n + 1))
    --> this : ‖T (L n • x n - x (n + 1))‖ ≤ 2 * ‖L n • x n - x (n + 1)‖
    rw [map_sub, map_smul, ← hx, ← hx] at this
    --> this : ‖L n • x (n + 1) - x (n + 1 + 1)‖ ≤ 2 * ‖L n • x n - x (n + 1)‖
    grw [this, res n hn, up]; /-> ⊢ 2 * (12e-8 * 0.965 ^ n * ‖x (n + 1)‖) ≤ 24e-8 * 0.965 ^ n * ‖x (n + 1)‖ -/ linarith
  have inv (n) : ‖x 0‖ ≤ ‖x n‖ ∧ |m - L n| ≤ 7e-6 - 6.9e-6 * 0.965 ^ n := by
    induction n with
    --> ⊢ ‖x 0‖ ≤ ‖x 0‖ ∧ |m - L 0| ≤ 7e-6 - 69e-7 * 0.965 ^ 0
    | zero => exact ⟨le_rfl, (ray_near hr he).trans (by norm_num)⟩
    | succ n ih =>
      --> ih : ‖x 0‖ ≤ ‖x n‖ ∧ |m - L n| ≤ 7e-6 - 69e-7 * 0.965 ^ n
      --> ⊢ ‖x 0‖ ≤ ‖x (n + 1)‖ ∧ |m - L (n + 1)| ≤ 7e-6 - 69e-7 * 0.965 ^ (n + 1)
      have p : (0 : ℝ) < 0.965 ^ n := by positivity
      have up : ‖x n‖ ≤ ‖x (n + 1)‖ := by
        have := (norm_sub_norm_le _ _).trans (res n ih.1)
        --> this : ‖L n • x n‖ - ‖x (n + 1)‖ ≤ 12e-8 * 0.965 ^ n * ‖x n‖
        rw [norm_smul, Real.norm_eq_abs] at this
        --> this : |L n| * ‖x n‖ - ‖x (n + 1)‖ ≤ 12e-8 * 0.965 ^ n * ‖x n‖
        have b : 1 + 1.2e-7 * 0.965 ^ n ≤ |L n| := by linarith [le_abs_self (L n), le_abs_self (m - L n), ih.2]
        grw [← b] at this; /-> this : (1 + 12e-8 * 0.965 ^ n) * ‖x n‖ - ‖x (n + 1)‖ ≤ 12e-8 * 0.965 ^ n * ‖x n‖ -/ linarith
      exact ⟨ih.1.trans up, by rw [pow_succ]; /-> ⊢ |m - L (n + 1)| ≤ 7e-6 - 69e-7 * (0.965 ^ n * 0.965) -/ linarith [near n ih.1 up, abs_sub_le m (L n) (L (n + 1)), ih.2]⟩
  have pos (n) := hr.trans_le (inv n).1
  --> pos : ∀ (n : ℕ), 0 < ‖x n‖
  have hL (n) : |m - L n| ≤ 7e-6 := (inv n).2.trans (sub_le_self _ (by positivity))
  have up (n) : ‖x n‖ ≤ ‖x (n + 1)‖ := by
    have p : (0.965 : ℝ) ^ n ≤ 1 := pow_le_one₀ (by norm_num) (by norm_num)
    have := (norm_sub_norm_le _ _).trans (res n (inv n).1)
    --> this : ‖L n • x n‖ - ‖x (n + 1)‖ ≤ 12e-8 * 0.965 ^ n * ‖x n‖
    rw [norm_smul, Real.norm_eq_abs] at this
    --> this : |L n| * ‖x n‖ - ‖x (n + 1)‖ ≤ 12e-8 * 0.965 ^ n * ‖x n‖
    have b : 1 + 1.2e-7 * 0.965 ^ n ≤ |L n| := by linarith [le_abs_self (L n), le_abs_self (m - L n), hL n]
    grw [← b] at this; linarith
  obtain ⟨lam, hl⟩ := cauchySeq_tendsto_of_complete
    (cauchySeq_of_le_geometric (f := L) 0.965 2.4e-7 (by norm_num) fun n => near n (inv n).1 (up n))
  --> lam : ℝ;  hl : Tendsto L atTop (𝓝 lam)
  refine ⟨pos, lam, le_of_tendsto' (hl.const_sub m).abs hL, ?_⟩
  --> ⊢ Tendsto (fun n => ‖lam • x n - x (n + 1)‖ / ‖x n‖) atTop (𝓝 0)
  have := (hl.const_sub lam).abs.add
    ((tendsto_pow_atTop_nhds_zero_of_lt_one (r := (0.965 : ℝ)) (by norm_num) (by norm_num)).const_mul 1.2e-7)
  --> this : Tendsto (fun x => |lam - L x| + 12e-8 * 0.965 ^ x) atTop (𝓝 (|lam - lam| + 12e-8 * 0))
  simp only [sub_self, abs_zero, mul_zero, add_zero] at this
  --> this : Tendsto (fun x => |lam - L x| + 12e-8 * 0.965 ^ x) atTop (𝓝 0)
  refine squeeze_zero (fun n => by positivity) (fun n => ?_) this
  --> n : ℕ  ⊢ ‖lam • x n - x (n + 1)‖ / ‖x n‖ ≤ |lam - L n| + 12e-8 * 0.965 ^ n
  rw [div_le_iff₀ (pos n), show lam • x n - x (n + 1) = (lam - L n) • x n + (L n • x n - x (n + 1)) by module]
  --> ⊢ ‖(lam - L n) • x n + (L n • x n - x (n + 1))‖ ≤ (|lam - L n| + 12e-8 * 0.965 ^ n) * ‖x n‖
  grw [norm_add_le, res n (inv n).1]
  --> ⊢ ‖(lam - L n) • x n‖ + 12e-8 * 0.965 ^ n * ‖x n‖ ≤ (|lam - L n| + 12e-8 * 0.965 ^ n) * ‖x n‖
  rw [norm_smul, Real.norm_eq_abs]; /-> ⊢ |lam - L n| * ‖x n‖ + 12e-8 * 0.965 ^ n * ‖x n‖ ≤ (|lam - L n| + 12e-8 * 0.965 ^ n) * ‖x n‖ -/ linarith

/-- A form that is positive on a hyperplane, and has a null vector, is nonnegative. -/
theorem null_vector (A J : Module.End ℝ E) (l r : E) (u : ℕ → E) {C δ : ℝ} (hδ : 0 < δ)
    (hJ : ∀ x, ‖J x‖ = ‖x‖) (hs : ∀ x y, ⟪J x, A y⟫ = ⟪J y, A x⟫) (hr : ⟪l, r⟫ ≠ 0)
    (hB : ∀ x, ⟪l, x⟫ = 0 → δ * ‖x‖ ^ 2 ≤ C * ‖A x‖ ^ 2 - ⟪J x, A x⟫)
    (hu : ∀ n, ‖u n‖ = 1) (h0 : Tendsto (fun n => ‖A (u n)‖) atTop (𝓝 0)) :
    0 ≤ C * ‖A r‖ ^ 2 - ⟪J r, A r⟫ ∧ ∃ c > 0, ∀ᶠ n in atTop, c ≤ |⟪l, u n⟫| := by
  set B := C * ‖A r‖ ^ 2 - ⟪J r, A r⟫
  --> ⊢ 0 ≤ B ∧ ∃ c > 0, ∀ᶠ (n : ℕ) in atTop, c ≤ |⟪l, u n⟫|
  obtain ⟨b, hb⟩ : ∃ b : ℕ → ℝ, ∀ n, b n = ⟪l, u n⟫ / ⟪l, r⟫ := ⟨_, fun _ => rfl⟩
  have bd (n) : |b n| ≤ ‖l‖ / |⟪l, r⟫| := by
    rw [hb, abs_div]; grw [abs_real_inner_le_norm]; /-> ⊢ ‖l‖ * ‖u n‖ / |⟪l, r⟫| ≤ ‖l‖ / |⟪l, r⟫| -/ simp [hu]
  set w := (2 : ℝ) • J r - (2 * C) • A r
  have key (n) : δ * ‖u n - b n • r‖ ^ 2 ≤
      b n ^ 2 * B + (C * ‖A (u n)‖ ^ 2 + (‖l‖ / |⟪l, r⟫| * ‖w‖ + 1) * ‖A (u n)‖) := by
    have := real_inner_le_norm (b n • w - J (u n)) (A (u n))
    --> this : ⟪b n • w - J (u n), A (u n)⟫ ≤ ‖b n • w - J (u n)‖ * ‖A (u n)‖
    grw [norm_sub_le, hJ, hu, norm_smul, Real.norm_eq_abs, bd] at this
    --> this : ⟪b n • w - J (u n), A (u n)⟫ ≤ (‖l‖ / |⟪l, r⟫| * ‖w‖ + 1) * ‖A (u n)‖
    grw [hB _ (by simp [hb, inner_sub_right, real_inner_smul_right, hr]), ← this]
    --> ⊢ C * ‖A (u n - b n • r)‖ ^ 2 - ⟪J (u n - b n • r), A (u n - b n • r)⟫ ≤ b n ^ 2 * B + (C * ‖A (u n)‖ ^ 2 + ⟪b n • w - J (u n), A (u n)⟫)
    simp only [B, w, ← real_inner_self_eq_norm_sq, map_sub, map_smul, inner_sub_left, inner_sub_right,
      real_inner_smul_left, real_inner_smul_right, hs (u n) r, real_inner_comm (A r) (A (u n))]
    --> ⊢ C * (⟪A (u n), A (u n)⟫ - b n * ⟪A r, A (u n)⟫ - (b n * ⟪A r, A (u n)⟫ - b n * (b n * ⟪A r, A r⟫))) - (⟪J (u n), A (u n)⟫ - b n * ⟪J r, A (u n)⟫ - (b n * ⟪J r, A (u n)⟫ - b n * (b n * ⟪J r, A r⟫))) ≤ b n ^ 2 * (C * ⟪A r, A r⟫ - ⟪J r, A r⟫) + (C * ⟪A (u n), A (u n)⟫ + (b n * (2 * ⟪J r, A (u n)⟫ - 2 * C * ⟪A r, A (u n)⟫) - ⟪J (u n), A (u n)⟫))
    linarith
  have ev (ε : ℝ) (hε : 0 < ε) : ∀ᶠ n in atTop, δ * ‖u n - b n • r‖ ^ 2 ≤ b n ^ 2 * B + ε := by
    have := ((h0.pow 2).const_mul C).add (h0.const_mul (‖l‖ / |⟪l, r⟫| * ‖w‖ + 1))
    --> this : Tendsto (fun x => C * ‖A (u x)‖ ^ 2 + (‖l‖ / |⟪l, r⟫| * ‖w‖ + 1) * ‖A (u x)‖) atTop (𝓝 (C * 0 ^ 2 + (‖l‖ / |⟪l, r⟫| * ‖w‖ + 1) * 0))
    filter_upwards [this.eventually_le_const (u := ε) (by simpa)] with n hn
    --> n : ℕ;  hn : C * ‖A (u n)‖ ^ 2 + (‖l‖ / |⟪l, r⟫| * ‖w‖ + 1) * ‖A (u n)‖ ≤ ε
    linarith [key n]
  obtain ⟨c, hc, big⟩ : ∃ c > 0, ∀ᶠ n in atTop, c ≤ b n ^ 2 := by
    refine ⟨δ / 4 / (|B| + δ * ‖r‖ ^ 2 + 1), by positivity, ?_⟩
    --> ⊢ ∀ᶠ (n : ℕ) in atTop, δ / 4 / (|B| + δ * ‖r‖ ^ 2 + 1) ≤ b n ^ 2
    filter_upwards [ev (δ / 4) (by positivity)] with n hn
    --> n : ℕ;  hn : δ * ‖u n - b n • r‖ ^ 2 ≤ b n ^ 2 * B + δ / 4
    have := norm_sub_norm_le (u n) (b n • r)
    --> this : ‖u n‖ - ‖b n • r‖ ≤ ‖u n - b n • r‖
    rw [hu] at this
    --> this : 1 - ‖b n • r‖ ≤ ‖u n - b n • r‖
    have : 1 / 2 - ‖b n • r‖ ^ 2 ≤ ‖u n - b n • r‖ ^ 2 := by
      linarith [sq_nonneg (‖u n - b n • r‖ - 1 / 2), sq_nonneg (‖b n • r‖ - 1 / 2)]
    grw [← this] at hn
    --> hn : δ * (1 / 2 - ‖b n • r‖ ^ 2) ≤ b n ^ 2 * B + δ / 4
    rw [norm_smul, mul_pow, Real.norm_eq_abs, sq_abs] at hn
    --> hn : δ * (1 / 2 - b n ^ 2 * ‖r‖ ^ 2) ≤ b n ^ 2 * B + δ / 4
    rw [div_le_iff₀ (by positivity)]
    --> ⊢ δ / 4 ≤ b n ^ 2 * (|B| + δ * ‖r‖ ^ 2 + 1)
    grw [le_abs_self B] at hn
    --> hn : δ * (1 / 2 - b n ^ 2 * ‖r‖ ^ 2) ≤ b n ^ 2 * |B| + δ / 4
    linarith [sq_nonneg (b n)]
  refine ⟨?_, √c * |⟪l, r⟫|, by positivity, ?_⟩
  --> ⊢ 0 ≤ B
  · by_contra! hB
    --> hB : B < 0  ⊢ False
    obtain ⟨n, h1, h2⟩ := (big.and (ev (-B * c / 2) (by nlinarith))).exists
    --> n : ℕ;  h1 : c ≤ b n ^ 2;  h2 : δ * ‖u n - b n • r‖ ^ 2 ≤ b n ^ 2 * B + -B * c / 2
    have : 0 ≤ δ * ‖u n - b n • r‖ ^ 2 := by positivity
    clear_value B
    nlinarith
  --> ⊢ ∀ᶠ (n : ℕ) in atTop, √c * |⟪l, r⟫| ≤ |⟪l, u n⟫|
  · filter_upwards [big] with n hn
    --> n : ℕ;  hn : c ≤ b n ^ 2
    grw [hn]
    --> ⊢ √(b n ^ 2) * |⟪l, r⟫| ≤ |⟪l, u n⟫|
    rw [Real.sqrt_sq_eq_abs, ← abs_mul, hb, div_mul_cancel₀ _ hr]

theorem slope_of_bounded {f g : ℕ → ℝ} {a c : ℝ} (hf : Tendsto (fun n => f n / n) atTop (𝓝 a))
    (h : ∀ᶠ n in atTop, |g n - f n| ≤ c) : Tendsto (fun n => g n / n) atTop (𝓝 a) := by
  have : Tendsto (fun n => (g n - f n) / n) atTop (𝓝 0) := by
    refine squeeze_zero_norm' ?_ (tendsto_const_div_atTop_nhds_zero_nat c)
    --> ⊢ ∀ᶠ (n : ℕ) in atTop, ‖(g n - f n) / ↑n‖ ≤ c / ↑n
    filter_upwards [h] with n hn
    --> n : ℕ;  hn : |g n - f n| ≤ c
    simp only [norm_div, Real.norm_eq_abs, Nat.abs_cast]; /-> ⊢ |g n - f n| / ↑n ≤ c / ↑n -/ gcongr
  simpa [sub_div] using this.add hf

theorem growth {T J : Module.End ℝ E} {k l r : E} (h : Contracts T k) {m s C : ℝ} (hs : s = 1 ∨ s = -1)
    (hm : |m - 1.009625| ≤ 1e-6) (hC : 0 ≤ C ∧ C ≤ 2)
    (hJ : ∀ x, ‖J x‖ = ‖x‖) (h1 : ∀ x y, ⟪J x, y⟫ = ⟪J y, x⟫) (h2 : ∀ x y, ⟪J x, T y⟫ = ⟪J y, T x⟫)
    (hB : ∀ x, ⟪l, x⟫ = 0 → 1.2e-4 * ‖x‖ ^ 2 ≤
      C * ‖(1.009625 : ℝ) • x - T x‖ ^ 2 - s * ⟪J x, (1.009625 : ℝ) • x - T x⟫)
    (hr : ⟪l, r⟫ ≠ 0) (rough : ‖m • r - T r‖ ^ 2 + 1.6e-19 * (‖r‖ ^ 2 - 2 * ⟪J r, r⟫) < 0)
    (fine : 1.00003 * C * ‖m • r - T r‖ ^ 2 - s * ⟪J r, m • r - T r⟫ < 0) :
    ∃ lam > 0, s * lam ≤ s * m ∧
      Tendsto (fun n : ℕ => Real.log ⟪l, (T ^ n) r⟫ / n) atTop (𝓝 (Real.log lam)) := by
  have pr (x) : |⟪J x, x⟫| ≤ ‖x‖ ^ 2 := by grw [abs_real_inner_le_norm, hJ, sq]
  have r0 : 0 < ‖r‖ := (norm_nonneg r).lt_of_ne' fun h => hr (by simpa [h] using abs_real_inner_le_norm l r)
  obtain ⟨m1, m2⟩ := abs_le.1 hm
  --> m1 : -1e-6 ≤ m - 1.009625;  m2 : m - 1.009625 ≤ 1e-6
  set x := fun n => (T ^ n) r
  have hx (n) : x (n + 1) = T (x n) := by simp [x, pow_succ']
  obtain ⟨pos, lam, hl, lim⟩ := h.eigen x hx (m := m) (by linarith) r0
    ((sq_le_sq₀ (by positivity) (by positivity)).1 (by simp [x]; /-> ⊢ ‖m • r - T r‖ ^ 2 ≤ (4e-10 * ‖r‖) ^ 2 -/ linarith [le_of_abs_le (pr r)]))
  --> pos : ∀ (n : ℕ), 0 < ‖x n‖;  lam : ℝ;  hl : |m - lam| ≤ 7e-6
  --> lim : Tendsto (fun n => ‖lam • x n - x (n + 1)‖ / ‖x n‖) atTop (𝓝 0)
  obtain ⟨l1, l2⟩ := abs_le.1 hl
  --> l1 : -7e-6 ≤ m - lam;  l2 : m - lam ≤ 7e-6
  have l0 : 0 < lam := by linarith
  have ex (a b : ℝ) (x : E) : ‖a • x - T x‖ ^ 2 =
      ‖b • x - T x‖ ^ 2 + 2 * (a - b) * ⟪x, b • x - T x⟫ + (a - b) ^ 2 * ‖x‖ ^ 2 := by
    simp only [← real_inner_self_eq_norm_sq, inner_sub_left, inner_sub_right, real_inner_smul_left,
      real_inner_smul_right, real_inner_comm x (T x)]; /-> ⊢ a * (a * ⟪x, x⟫) - a * ⟪x, T x⟫ - (a * ⟪x, T x⟫ - ⟪T x, T x⟫) = b * (b * ⟪x, x⟫) - b * ⟪x, T x⟫ - (b * ⟪x, T x⟫ - ⟪T x, T x⟫) + 2 * (a - b) * (b * ⟪x, x⟫ - ⟪x, T x⟫) + (a - b) ^ 2 * ⟪x, x⟫ -/ ring
  have s1 : |s| = 1 := by rcases hs with rfl | rfl <;> simp
  obtain ⟨B, c, hc, big⟩ := null_vector (lam • 1 - T) (s • J) l r (fun n => ‖x n‖⁻¹ • x n) (C := C) (δ := 1e-5)
    (by norm_num) (by simp [norm_smul, s1, hJ])
    (fun x y => by simp [inner_sub_right, real_inner_smul_left, real_inner_smul_right, h1 x y, h2 x y]) hr
    (fun y hy => by
      --> y : E;  hy : ⟪l, y⟫ = 0  ⊢ 1e-5 * ‖y‖ ^ 2 ≤ C * ‖(lam • 1 - T) y‖ ^ 2 - ⟪(s • J) y, (lam • 1 - T) y⟫
      have d : |lam - 1.009625| ≤ 8e-6 := abs_le.2 ⟨by linarith, by linarith⟩
      have a : |(lam - 1.009625) * (s * ⟪J y, y⟫)| ≤ 8e-6 * (1 * ‖y‖ ^ 2) := by
        rw [abs_mul, abs_mul, s1]; gcongr; /-> ⊢ |⟪J y, y⟫| ≤ ‖y‖ ^ 2 -/ exact pr y
      have b : |C * ((lam - 1.009625) * ⟪y, (1.009625 : ℝ) • y - T y⟫)| ≤
          2 * (8e-6 * (‖y‖ * (1.009625 * ‖y‖ + 2 * ‖y‖))) := by
        rw [abs_mul, abs_mul, abs_of_nonneg hC.1]
        --> ⊢ C * (|lam - 1.009625| * |⟪y, 1.009625 • y - T y⟫|) ≤ 2 * (8e-6 * (‖y‖ * (1.009625 * ‖y‖ + 2 * ‖y‖)))
        grw [hC.2, d, abs_real_inner_le_norm, norm_sub_le, h.one, norm_smul]; /-> ⊢ 2 * (8e-6 * (‖y‖ * (‖1.009625‖ * ‖y‖ + 2 * ‖y‖))) ≤ 2 * (8e-6 * (‖y‖ * (1.009625 * ‖y‖ + 2 * ‖y‖))) -/ norm_num
      have := hB y hy
      --> this : 12e-5 * ‖y‖ ^ 2 ≤ C * ‖1.009625 • y - T y‖ ^ 2 - s * ⟪J y, 1.009625 • y - T y⟫
      simp only [LinearMap.sub_apply, LinearMap.smul_apply, Module.End.one_apply, ex lam 1.009625,
        real_inner_smul_left, inner_sub_right (J y), real_inner_smul_right] at this ⊢
      --> this : 12e-5 * ‖y‖ ^ 2 ≤ C * ‖1.009625 • y - T y‖ ^ 2 - s * (1.009625 * ⟪J y, y⟫ - ⟪J y, T y⟫)
      --> ⊢ 1e-5 * ‖y‖ ^ 2 ≤ C * (‖1.009625 • y - T y‖ ^ 2 + 2 * (lam - 1.009625) * ⟪y, 1.009625 • y - T y⟫ + (lam - 1.009625) ^ 2 * ‖y‖ ^ 2) - s * (lam * ⟪J y, y⟫ - ⟪J y, T y⟫)
      linarith [le_of_abs_le a, neg_le_of_abs_le b, sq_nonneg ‖y‖,
        mul_nonneg hC.1 (sq_nonneg ((lam - 1.009625) * ‖y‖))])
    (fun n => by simp [norm_smul, (pos n).ne'])
    (lim.congr fun n => by rw [map_smul, norm_smul]; /-> n : ℕ  ⊢ ‖lam • x n - x (n + 1)‖ / ‖x n‖ = ‖‖x n‖⁻¹‖ * ‖(lam • 1 - T) (x n)‖ -/ simp [hx, div_eq_inv_mul])
  --> B : 0 ≤ C * ‖(lam • 1 - T) r‖ ^ 2 - ⟪(s • J) r, (lam • 1 - T) r⟫;  c : ℝ;  hc : c > 0
  --> big : ∀ᶠ (n : ℕ) in atTop, c ≤ |⟪l, ‖x n‖⁻¹ • x n⟫|
  refine ⟨lam, l0, ?_, ?_⟩
  --> ⊢ s * lam ≤ s * m
  · by_contra! hn
    --> hn : s * m < s * lam  ⊢ False
    obtain ⟨t, t0, t1, rfl⟩ : ∃ t, 0 < t ∧ t ≤ 7e-6 ∧ lam = m + s * t :=
      ⟨s * (lam - m), by rcases hs with rfl | rfl <;> refine ⟨?_, ?_, ?_⟩ <;> linarith⟩
    have ss : s * s = 1 := by rcases hs with rfl | rfl <;> simp
    have a : ‖(m + s * t) • r - T r‖ ^ 2 ≤ 1.00003 * ‖m • r - T r‖ ^ 2 + 34001 * t * (t * ‖r‖ ^ 2) := by
      have := sq_nonneg ‖(m - 34000 * s * t) • r - T r‖
      --> this : 0 ≤ ‖(m - 34000 * s * t) • r - T r‖ ^ 2
      rw [ex _ m] at this ⊢
      --> this : 0 ≤ ‖m • r - T r‖ ^ 2 + 2 * (m - 34000 * s * t - m) * ⟪r, m • r - T r⟫ + (m - 34000 * s * t - m) ^ 2 * ‖r‖ ^ 2
      --> ⊢ ‖m • r - T r‖ ^ 2 + 2 * (m + s * t - m) * ⟪r, m • r - T r⟫ + (m + s * t - m) ^ 2 * ‖r‖ ^ 2 ≤ …
      rcases hs with rfl | rfl <;> linarith [sq_nonneg ‖m • r - T r‖]
    have b : s * ⟪J r, (m + s * t) • r - T r⟫ = s * ⟪J r, m • r - T r⟫ + t * ⟪J r, r⟫ := by
      simp only [inner_sub_right, real_inner_smul_right]; /-> ⊢ s * ((m + s * t) * ⟪J r, r⟫ - ⟪J r, T r⟫) = s * (m * ⟪J r, r⟫ - ⟪J r, T r⟫) + t * ⟪J r, r⟫ -/ linear_combination t * ⟪J r, r⟫ * ss
    simp only [LinearMap.sub_apply, LinearMap.smul_apply, Module.End.one_apply, real_inner_smul_left] at B
    --> B : 0 ≤ C * ‖(m + s * t) • r - T r‖ ^ 2 - s * ⟪J r, (m + s * t) • r - T r⟫
    have c : C * t * (t * ‖r‖ ^ 2) ≤ 2 * 7e-6 * (t * ‖r‖ ^ 2) := by gcongr; /-> ⊢ C ≤ 2 -/ exact hC.2
    have d : t * ‖r‖ ^ 2 ≤ t * (2 * ⟪J r, r⟫) := by gcongr; /-> ⊢ ‖r‖ ^ 2 ≤ 2 * ⟪J r, r⟫ -/ linarith [sq_nonneg ‖m • r - T r‖]
    linarith [mul_le_mul_of_nonneg_left a hC.1, mul_nonneg t0.le (sq_nonneg ‖r‖)]
  --> ⊢ Tendsto (fun n => Real.log ⟪l, (T ^ n) r⟫ / ↑n) atTop (𝓝 (Real.log lam))
  have ratio : Tendsto (fun n => ‖x (n + 1)‖ / ‖x n‖) atTop (𝓝 lam) := by
    refine tendsto_iff_dist_tendsto_zero.2 (squeeze_zero (fun _ => dist_nonneg) (fun n => ?_) lim)
    --> n : ℕ  ⊢ dist (‖x (n + 1)‖ / ‖x n‖) lam ≤ ‖lam • x n - x (n + 1)‖ / ‖x n‖
    grw [← abs_norm_sub_norm_le]
    --> ⊢ dist (‖x (n + 1)‖ / ‖x n‖) lam ≤ |‖lam • x n‖ - ‖x (n + 1)‖| / ‖x n‖
    rw [dist_comm, Real.dist_eq, norm_smul, Real.norm_of_nonneg l0.le, sub_div' (pos n).ne', abs_div, abs_norm]
  have := (ratio.log l0.ne').cesaro
  --> this : Tendsto (fun n => (↑n)⁻¹ * ∑ i ∈ Finset.range n, Real.log (‖x (i + 1)‖ / ‖x i‖)) atTop (𝓝 (Real.log lam))
  simp only [fun n => Real.log_div (pos (n + 1)).ne' (pos n).ne', Finset.sum_range_sub fun n => Real.log ‖x n‖,
    inv_mul_eq_div] at this
  --> this : Tendsto (fun n => (Real.log ‖x n‖ - Real.log ‖x 0‖) / ↑n) atTop (𝓝 (Real.log lam))
  refine slope_of_bounded (c := max |Real.log c| |Real.log ‖l‖| + |Real.log ‖x 0‖|) this ?_
  --> ⊢ ∀ᶠ (n : ℕ) in atTop, |Real.log ⟪l, (T ^ n) r⟫ - (Real.log ‖x n‖ - Real.log ‖x 0‖)| ≤ max |Real.log c| |Real.log ‖l‖| + |Real.log ‖x 0‖|
  filter_upwards [big] with n hn
  --> n : ℕ;  hn : c ≤ |⟪l, ‖x n‖⁻¹ • x n⟫|
  rw [real_inner_smul_right, inv_mul_eq_div] at hn
  --> hn : c ≤ |⟪l, x n⟫ / ‖x n‖|
  have up : |⟪l, x n⟫ / ‖x n‖| ≤ ‖l‖ := by
    rw [abs_div, abs_norm, div_le_iff₀ (pos n)]; /-> ⊢ |⟪l, x n⟫| ≤ ‖l‖ * ‖x n‖ -/ exact abs_real_inner_le_norm _ _
  grw [← abs_le_max_abs_abs (Real.log_le_log hc hn) (Real.log_le_log (hc.trans_le hn) up), ← abs_add_le]
  --> ⊢ |Real.log ⟪l, (T ^ n) r⟫ - (Real.log ‖x n‖ - Real.log ‖x 0‖)| ≤ |Real.log |⟪l, x n⟫ / ‖x n‖| + Real.log ‖x 0‖|
  rw [Real.log_abs, Real.log_div (fun h => by simp [h] at hn; linarith) (pos n).ne', sub_add]

end
end Q
end
section

/-! The partition function of a real symmetric matrix, and bounds on it from the spectrum. -/
namespace Q
noncomputable section
open Matrix Finset
open scoped Kronecker

abbrev Mat (ι : Type) := Matrix ι ι ℝ

variable {ι κ : Type} [Fintype ι] [DecidableEq ι] [Fintype κ] [DecidableEq κ]

def Z (A : Mat ι) : ℝ := (NormedSpace.exp ((-8 : ℝ) • A)).trace

theorem one_pair (i j : ι × κ) : (1 : Mat (ι × κ)) i j = (1 : Mat ι) i.1 j.1 * (1 : Mat κ) i.2 j.2 := by
  rw [← one_kronecker_one]; /-> ⊢ kroneckerMap (fun x1 x2 => x1 * x2) 1 1 i j = 1 i.1 j.1 * 1 i.2 j.2 -/ rfl

open scoped Matrix.Norms.Operator in
theorem Z_hom (f : Mat ι →ₐ[ℝ] Mat κ) (A : Mat ι) : Z (f A) = (f (NormedSpace.exp ((-8 : ℝ) • A))).trace := by
  rw [Z, ← map_smul]
  --> ⊢ trace (NormedSpace.exp (f (-8 • A))) = trace (f (NormedSpace.exp (-8 • A)))
  exact congrArg _ (NormedSpace.map_exp f f.toLinearMap.continuous_of_finiteDimensional _).symm

theorem Z_congr (e : ι ≃ κ) {A : Mat ι} {B : Mat κ} (h : ∀ i j, A i j = B (e i) (e j)) : Z A = Z B := by
  obtain rfl : A = (reindexAlgEquiv ℝ ℝ e.symm).toAlgHom B := by ext; /-> i✝ j✝ : ι  ⊢ A i✝ j✝ = ↑(reindexAlgEquiv ℝ ℝ e.symm) B i✝ j✝ -/ simp [h]
  --> ⊢ Z (↑(reindexAlgEquiv ℝ ℝ e.symm) B) = Z B
  rw [Z_hom]
  --> ⊢ trace (↑(reindexAlgEquiv ℝ ℝ e.symm) (NormedSpace.exp (-8 • B))) = Z B
  exact Fintype.sum_equiv e _ _ fun _ => rfl

theorem Z_conj {U V : Mat ι} (h : V * U = 1) (A : Mat ι) : Z (U * A * V) = Z A := by
  have := Matrix.exp_units_conj ⟨U, V, mul_eq_one_comm.1 h, h⟩ ((-8 : ℝ) • A)
  --> this : NormedSpace.exp (↑{ val := U, inv := V, val_inv := ⋯, inv_val := h } * -8 • A * ↑{ val := U, inv := V, val_inv := ⋯, inv_val := h }⁻¹) = ↑{ val := U, inv := V, val_inv := ⋯, inv_val := h } * NormedSpace.exp (-8 • A) * ↑{ val := U, inv := V, val_inv := ⋯, inv_val := h }⁻¹
  simp only [Units.inv_mk, Matrix.mul_smul, Matrix.smul_mul] at this
  --> this : NormedSpace.exp (-8 • (U * A * V)) = U * NormedSpace.exp (-8 • A) * V
  rw [Z, this, trace_mul_cycle, h, one_mul, Z]

theorem Z_diagonal (a : ι → ℝ) : Z (diagonal a) = ∑ i, Real.exp (-8 * a i) := by
  rw [Z, ← diagonal_smul, exp_diagonal]; /-> ⊢ (diagonal (NormedSpace.exp (-8 • a))).trace = ∑ i, Real.exp (-8 * a i) -/ simp [Real.exp_eq_exp_ℝ]

theorem Z_kron (A : Mat ι) (B : Mat κ) : Z (A ⊗ₖ 1 + 1 ⊗ₖ B) = Z A * Z B := by
  let f : Mat ι →ₐ[ℝ] Mat (ι × κ) := .ofLinearMap
    ⟨⟨(· ⊗ₖ 1), by simp [add_kronecker]⟩, by simp [smul_kronecker]⟩ (by simp) (by simp [← mul_kronecker_mul])
  let g : Mat κ →ₐ[ℝ] Mat (ι × κ) := .ofLinearMap
    ⟨⟨(1 ⊗ₖ ·), by simp [kronecker_add]⟩, by simp [kronecker_smul]⟩ (by simp) (by simp [← mul_kronecker_mul])
  have hf (A : Mat ι) : NormedSpace.exp A ⊗ₖ (1 : Mat κ) = NormedSpace.exp (A ⊗ₖ 1) :=
    open scoped Matrix.Norms.Operator in NormedSpace.map_exp f f.toLinearMap.continuous_of_finiteDimensional A
  have hg (A : Mat κ) : (1 : Mat ι) ⊗ₖ NormedSpace.exp A = NormedSpace.exp (1 ⊗ₖ A) :=
    open scoped Matrix.Norms.Operator in NormedSpace.map_exp g g.toLinearMap.continuous_of_finiteDimensional A
  rw [Z, smul_add, ← smul_kronecker, ← kronecker_smul, Matrix.exp_add_of_commute, ← hf, ← hg, ← mul_kronecker_mul,
    trace_kronecker, mul_one, one_mul, Z, Z]
  --> ⊢ Commute (kroneckerMap (fun x1 x2 => x1 * x2) (-8 • A) 1) (kroneckerMap (fun x1 x2 => x1 * x2) 1 (-8 • B))
  simp only [Commute, SemiconjBy, ← mul_kronecker_mul, mul_one, one_mul]

theorem Z_zero : Z (0 : Mat ι) = Fintype.card ι := by simp [Z]

/-- The quadratic form is at most `c`. -/
def Top (A : Mat ι) (c : ℝ) : Prop := ∀ x : ι → ℝ, ∑ i, ∑ j, x i * A i j * x j ≤ c * ∑ i, x i ^ 2

theorem Top.add {A B : Mat ι} {a b : ℝ} (hA : Top A a) (hB : Top B b) : Top (A + B) (a + b) := fun x => by
  --> ⊢ ∑ i, ∑ j, x i * (A + B) i j * x j ≤ (a + b) * ∑ i, x i ^ 2
  simpa [mul_add, add_mul, sum_add_distrib] using add_le_add (hA x) (hB x)

theorem Top.mono {A B : Mat ι} {a b : ℝ} (hA : Top A a) (e : A = B) (h : a ≤ b) : Top B b := fun x => by
  --> ⊢ ∑ i, ∑ j, x i * B i j * x j ≤ b * ∑ i, x i ^ 2
  grw [← e, hA x, h]

theorem top_const (c : ℝ) : Top (c • 1 : Mat ι) c := fun x => by
  --> ⊢ ∑ i, ∑ j, x i * (c • 1) i j * x j ≤ c * ∑ i, x i ^ 2
  simp [one_apply, mul_sum]; /-> ⊢ ∑ x_1, x x_1 * c * x x_1 ≤ ∑ i, c * x i ^ 2 -/ exact sum_le_sum fun i _ => by linarith

theorem Top.sub {A : Mat κ} {a : ℝ} (hA : Top A a) (e : ι ≃ κ) : Top (A.submatrix e e) a := fun x => by
  --> ⊢ ∑ i, ∑ j, x i * submatrix A (⇑e) (⇑e) i j * x j ≤ a * ∑ i, x i ^ 2
  simpa [← e.sum_comp] using hA (x ∘ e.symm)

theorem Top.right {A : Mat κ} {a : ℝ} (hA : Top A a) : Top ((1 : Mat ι) ⊗ₖ A) a := fun x => by
  --> ⊢ ∑ i, ∑ j, x i * kroneckerMap (fun x1 x2 => x1 * x2) 1 A i j * x j ≤ a * ∑ i, x i ^ 2
  simpa [Fintype.sum_prod_type, one_apply, mul_sum] using sum_le_sum (s := univ) fun i _ => hA fun j => x (i, j)

theorem Top.left {A : Mat ι} {a : ℝ} (hA : Top A a) : Top (A ⊗ₖ (1 : Mat κ)) a :=
  (hA.right.sub (Equiv.prodComm _ _)).mono (by ext; exact mul_comm _ _) le_rfl

/-- Gershgorin. -/
theorem top_rows {A : Mat ι} {c : ℝ} (hA : ∀ i j, A i j = A j i)
    (h : ∀ i, ∑ j, (if i = j then A i j else |A i j|) ≤ c) : Top A c := fun x => by
  --> ⊢ ∑ i, ∑ j, x i * A i j * x j ≤ c * ∑ i, x i ^ 2
  set B := fun i j => (if i = j then A i j else |A i j|) * x i ^ 2
  have this (i j) : x i * A i j * x j ≤ (B i j + B j i) / 2 := by
    by_cases e : i = j
    --> e : i = j
    · simp [B, e]; /-> ⊢ x j * A j j * x j ≤ A j j * x j ^ 2 -/ linarith
    --> e : ¬i = j
    simp only [B, e, Ne.symm e, if_false, hA j i]
    --> ⊢ x i * A i j * x j ≤ (|A i j| * x i ^ 2 + |A i j| * x j ^ 2) / 2
    nlinarith [sq_nonneg (x i + x j), sq_nonneg (x i - x j), le_abs_self (A i j), neg_abs_le (A i j)]
  grw [sum_le_sum fun i _ => sum_le_sum fun j _ => this i j]
  --> ⊢ ∑ i, ∑ i_1, (B i i_1 + B i_1 i) / 2 ≤ c * ∑ i, x i ^ 2
  simp only [← sum_div, sum_add_distrib]
  --> ⊢ (∑ x, ∑ x_1, B x x_1 + ∑ x, ∑ x_1, B x_1 x) / 2 ≤ c * ∑ i, x i ^ 2
  rw [sum_comm (f := fun i j => B j i), add_self_div_two, mul_sum]
  --> ⊢ ∑ x, ∑ x_1, B x x_1 ≤ ∑ i, c * x i ^ 2
  refine sum_le_sum fun i _ => ?_
  --> i : ι;  x✝ : i ∈ univ  ⊢ ∑ x, B i x ≤ c * x i ^ 2
  grw [← h i, sum_mul]

theorem spectral {A : Mat ι} (hA : ∀ i j, A i j = A j i) :
    ∃ (U : Mat ι) (a : ι → ℝ), Uᵀ * U = 1 ∧ A = U * diagonal a * Uᵀ := by
  have h : A.IsHermitian := by ext i j; /-> i j : ι  ⊢ Aᴴ i j = A i j -/ exact hA j i
  exact ⟨h.eigenvectorUnitary, h.eigenvalues, h.eigenvectorUnitary.2.1, h.spectral_theorem⟩

theorem Top.diag {A U : Mat ι} {c : ℝ} (h : Top A c) (hU : Uᵀ * U = 1) (k : ι) : (Uᵀ * A * U) k k ≤ c := by
  have e : ∑ i, U i k ^ 2 = 1 := by simpa [Matrix.mul_apply, sq] using congrFun₂ hU k k
  have := h (U · k)
  --> this : ∑ i, ∑ j, U i k * A i j * U j k ≤ c * ∑ i, U i k ^ 2
  rw [e, sum_comm] at this
  --> this : ∑ y, ∑ x, U x k * A x y * U y k ≤ c * 1
  simpa [Matrix.mul_apply, sum_mul] using this

theorem unconj {U : Mat ι} (hU : Uᵀ * U = 1) (A : Mat ι) : Uᵀ * (U * A * Uᵀ) * U = A := by
  simp only [← mul_assoc, hU, one_mul]; /-> ⊢ A * Uᵀ * U = A -/ rw [mul_assoc, hU, mul_one]

theorem eigenvalues {A : Mat ι} (hA : ∀ i j, A i j = A j i) {lo hi : ℝ} (h1 : Top (-A) (-lo)) (h2 : Top A hi) :
    ∃ a : ι → ℝ, (∀ i, lo ≤ a i ∧ a i ≤ hi) ∧ (∀ c : ℝ, Z (c • A) = ∑ i, Real.exp (-8 * (c * a i))) ∧
      ∀ k : ℕ, (A ^ k).trace = ∑ i, a i ^ k := by
  obtain ⟨U, a, hU, rfl⟩ := spectral hA
  --> U : Mat ι;  a : ι → ℝ;  hU : Uᵀ * U = 1
  --> hA : ∀ (i j : ι), (U * diagonal a * Uᵀ) i j = (U * diagonal a * Uᵀ) j i
  --> h1 : Top (-(U * diagonal a * Uᵀ)) (-lo);  h2 : Top (U * diagonal a * Uᵀ) hi
  --> ⊢ ∃ a_1, (∀ (i : ι), lo ≤ a_1 i ∧ a_1 i ≤ hi) ∧ (∀ (c : ℝ), Z (c • (U * diagonal a * Uᵀ)) = ∑ i, Real.exp (-8 * (c * a_1 i))) ∧ ∀ (k : ℕ), trace ((U * diagonal a * Uᵀ) ^ k) = ∑ i, a_1 i ^ k
  refine ⟨a, fun i => ⟨by simpa [unconj hU] using h1.diag hU i, by simpa [unconj hU] using h2.diag hU i⟩,
    fun c => ?_, fun k => ?_⟩
  --> c : ℝ  ⊢ Z (c • (U * diagonal a * Uᵀ)) = ∑ i, Real.exp (-8 * (c * a i))
  · rw [← Matrix.smul_mul, ← Matrix.mul_smul, Z_conj hU, ← diagonal_smul, Z_diagonal]; /-> ⊢ ∑ i, Real.exp (-8 * (c • a) i) = ∑ i, Real.exp (-8 * (c * a i)) -/ rfl
  --> k : ℕ  ⊢ trace ((U * diagonal a * Uᵀ) ^ k) = ∑ i, a i ^ k
  · have := Units.conj_pow ⟨U, Uᵀ, mul_eq_one_comm.1 hU, hU⟩ (diagonal a) k
    --> this : (↑{ val := U, inv := Uᵀ, val_inv := ⋯, inv_val := hU } * diagonal a * ↑{ val := U, inv := Uᵀ, val_inv := ⋯, inv_val := hU }⁻¹) ^ k = ↑{ val := U, inv := Uᵀ, val_inv := ⋯, inv_val := hU } * diagonal a ^ k * ↑{ val := U, inv := Uᵀ, val_inv := ⋯, inv_val := hU }⁻¹
    simp only [Units.inv_mk] at this
    --> this : (U * diagonal a * Uᵀ) ^ k = U * diagonal a ^ k * Uᵀ
    rw [this, trace_mul_cycle, hU, one_mul, diagonal_pow, trace_diagonal]; /-> ⊢ ∑ i, (a ^ k) i = ∑ i, a i ^ k -/ rfl

theorem Z_pos [Nonempty ι] {A : Mat ι} (hA : ∀ i j, A i j = A j i) : 0 < Z A := by
  obtain ⟨U, a, hU, rfl⟩ := spectral hA
  --> U : Mat ι;  a : ι → ℝ;  hU : Uᵀ * U = 1
  --> hA : ∀ (i j : ι), (U * diagonal a * Uᵀ) i j = (U * diagonal a * Uᵀ) j i
  --> ⊢ 0 < Z (U * diagonal a * Uᵀ)
  rw [Z_conj hU, Z_diagonal]; /-> ⊢ 0 < ∑ i, Real.exp (-8 * a i) -/ positivity

/-- Peierls. -/
theorem Z_le {A B : Mat ι} (hA : ∀ i j, A i j = A j i) (hB : ∀ i j, B i j = B j i) {d : ℝ} (h : Top (B - A) d) :
    Z A ≤ Real.exp (8 * d) * Z B := by
  obtain ⟨U, a, hU, rfl⟩ := spectral hA
  --> U : Mat ι;  a : ι → ℝ;  hU : Uᵀ * U = 1
  --> hA : ∀ (i j : ι), (U * diagonal a * Uᵀ) i j = (U * diagonal a * Uᵀ) j i
  --> h : Top (B - U * diagonal a * Uᵀ) d  ⊢ Z (U * diagonal a * Uᵀ) ≤ Real.exp (8 * d) * Z B
  obtain ⟨V, b, hV, e⟩ := spectral (A := Uᵀ * B * U) fun i j => by
    --> i j : ι  ⊢ (Uᵀ * B * U) i j = (Uᵀ * B * U) j i
    rw [← transpose_apply (Uᵀ * B * U) j i, transpose_mul, transpose_mul, transpose_transpose, mul_assoc,
      show Bᵀ = B from Matrix.ext fun i j => hB j i]
  --> V : Mat ι;  b : ι → ℝ;  hV : Vᵀ * V = 1;  e : Uᵀ * B * U = V * diagonal b * Vᵀ
  rw [← Z_conj (mul_eq_one_comm.1 hU) B, e, Z_conj hU, Z_conj hV, Z_diagonal, Z_diagonal]
  --> ⊢ ∑ i, Real.exp (-8 * a i) ≤ Real.exp (8 * d) * ∑ i, Real.exp (-8 * b i)
  have col (k) : ∑ i, V i k ^ 2 = 1 := by simpa [Matrix.mul_apply, sq] using congrFun₂ hV k k
  have row (k) : ∑ i, V k i ^ 2 = 1 := by simpa [Matrix.mul_apply, sq] using congrFun₂ (show V * Vᵀ = 1 from mul_eq_one_comm.1 hV) k k
  have this (i) : Real.exp (-8 * a i) ≤ Real.exp (8 * d) * ∑ j, V i j ^ 2 * Real.exp (-8 * b j) := by
    have j := convexOn_exp.map_sum_le (p := fun j => -8 * b j) (fun j _ => sq_nonneg (V i j)) (row i) (by simp)
    --> j : Real.exp (∑ i_1, V i i_1 ^ 2 • (-8 * b i_1)) ≤ ∑ i_1, V i i_1 ^ 2 • Real.exp (-8 * b i_1)
    have := h.diag hU i
    --> this : (Uᵀ * (B - U * diagonal a * Uᵀ) * U) i i ≤ d
    rw [mul_sub, sub_mul, unconj hU, e, Matrix.sub_apply, Matrix.mul_apply] at this
    --> this : ∑ j, (V * diagonal b) i j * Vᵀ j i - diagonal a i i ≤ d
    simp only [smul_eq_mul, mul_diagonal, transpose_apply, diagonal_apply_eq] at j this
    --> j : Real.exp (∑ x, V i x ^ 2 * (-8 * b x)) ≤ ∑ x, V i x ^ 2 * Real.exp (-8 * b x)
    --> this : ∑ j, V i j * b j * V i j - a i ≤ d
    have e : ∑ j, V i j ^ 2 * (-8 * b j) = -8 * ∑ j, V i j * b j * V i j := by rw [mul_sum]; congr! 1; /-> a✝ : x✝ ∈ univ  ⊢ V i x✝ ^ 2 * (-8 * b x✝) = -8 * (V i x✝ * b x✝ * V i x✝) -/ ring
    grw [← j, ← Real.exp_add]
    --> ⊢ Real.exp (-8 * a i) ≤ Real.exp (8 * d + ∑ x, V i x ^ 2 * (-8 * b x))
    exact Real.exp_le_exp.2 (by linarith)
  grw [sum_le_sum fun i _ => this i]
  --> ⊢ ∑ i, Real.exp (8 * d) * ∑ j, V i j ^ 2 * Real.exp (-8 * b j) ≤ Real.exp (8 * d) * ∑ i, Real.exp (-8 * b i)
  rw [← mul_sum, sum_comm]; /-> ⊢ Real.exp (8 * d) * ∑ y, ∑ x, V x y ^ 2 * Real.exp (-8 * b y) ≤ Real.exp (8 * d) * ∑ i, Real.exp (-8 * b i) -/ simp [← sum_mul, col]

/-- The absolute row sums are at most `c`. -/
def Row (A : Mat ι) (c : ℝ) : Prop := 0 ≤ c ∧ ∀ i, ∑ j, |A i j| ≤ c

theorem Row.top {A : Mat ι} {c : ℝ} (h : Row A c) (hA : ∀ i j, A i j = A j i) : Top A c :=
  top_rows hA fun i => (sum_le_sum fun j _ => by split <;> simp [le_abs_self]).trans (h.2 i)

theorem Row.neg {A : Mat ι} {c : ℝ} (h : Row A c) : Row (-A) c := by simpa [Row] using h

theorem Row.add {A B : Mat ι} {a b : ℝ} (hA : Row A a) (hB : Row B b) : Row (A + B) (a + b) :=
  ⟨add_nonneg hA.1 hB.1, fun i => by
    --> ⊢ ∑ j, |(A + B) i j| ≤ a + b
    grw [← hA.2 i, ← hB.2 i, ← sum_add_distrib]; /-> ⊢ ∑ j, |(A + B) i j| ≤ ∑ x, (|A i x| + |B i x|) -/ exact sum_le_sum fun _ _ => abs_add_le _ _⟩

theorem Row.sub {A B : Mat ι} {a b : ℝ} (hA : Row A a) (hB : Row B b) : Row (A - B) (a + b) := hA.add hB.neg

theorem Row.smul {A : Mat ι} {a : ℝ} (h : Row A a) (c : ℝ) : Row (c • A) (|c| * a) :=
  ⟨mul_nonneg (abs_nonneg c) h.1, fun i => by grw [← h.2 i]; /-> ⊢ ∑ j, |(c • A) i j| ≤ |c| * ∑ j, |A i j| -/ simp [mul_sum]⟩

theorem Row.sum {A : κ → Mat ι} {a : κ → ℝ} (h : ∀ k, Row (A k) (a k)) (s : Finset κ) :
    Row (∑ k ∈ s, A k) (∑ k ∈ s, a k) := by
  induction s using Finset.induction with
  --> ⊢ Row (∑ k ∈ ∅, A k) (∑ k ∈ ∅, a k)
  | empty => simp [Row]
  --> k : κ;  hk : k ∉ s;  ih : Row (∑ k ∈ s, A k) (∑ k ∈ s, a k)
  --> ⊢ Row (∑ k ∈ insert k s, A k) (∑ k ∈ insert k s, a k)
  | insert k s hk ih => simpa [hk] using (h k).add ih

theorem Row.kron {A : Mat ι} {B : Mat κ} {a b : ℝ} (hA : Row A a) (hB : Row B b) : Row (A ⊗ₖ B) (a * b) :=
  ⟨mul_nonneg hA.1 hB.1, fun i => by
    --> ⊢ ∑ j, |kroneckerMap (fun x1 x2 => x1 * x2) A B i j| ≤ a * b
    simpa [Fintype.sum_prod_type, sum_mul_sum] using mul_le_mul (hA.2 i.1) (hB.2 i.2) (by positivity) hA.1⟩

theorem Row.mono {A B : Mat ι} {a b : ℝ} (hA : Row A a) (e : A = B) (h : a ≤ b) : Row B b :=
  ⟨hA.1.trans h, fun i => e ▸ (hA.2 i).trans h⟩

theorem Row.reindex {A : Mat κ} {a : ℝ} (hA : Row A a) (e : ι ≃ κ) : Row (A.submatrix e e) a :=
  ⟨hA.1, fun i => by simpa [← e.sum_comp] using hA.2 (e i)⟩

theorem row_one : Row (1 : Mat ι) 1 := by simp [Row, one_apply, apply_ite abs]

theorem row_any (A : Mat ι) : Row A (∑ i, ∑ j, |A i j|) :=
  ⟨by positivity, fun i => single_le_sum (f := fun i => ∑ j, |A i j|) (fun _ _ => by positivity) (mem_univ i)⟩

theorem Z_near [Nonempty ι] {A B : Mat ι} (hA : ∀ i j, A i j = A j i) (hB : ∀ i j, B i j = B j i) {c d : ℝ}
    (h : Row (A - B - c • 1) d) : |Real.log (Z A) + 8 * c - Real.log (Z B)| ≤ 8 * d := by
  have s (i j) : (A - B - c • 1) i j = (A - B - c • 1) j i := by simp [hA i j, hB i j, one_apply, eq_comm]
  have a := Real.log_le_log (Z_pos hB) (Z_le hB hA (((h.top s).add (top_const c)).mono (by module) le_rfl))
  --> a : Real.log (Z B) ≤ Real.log (Real.exp (8 * (d + c)) * Z A)
  have b := Real.log_le_log (Z_pos hA) (Z_le hA hB
    (((h.neg.top fun i j => congrArg Neg.neg (s i j)).add (top_const (-c))).mono (by module) le_rfl))
  --> b : Real.log (Z A) ≤ Real.log (Real.exp (8 * (d + -c)) * Z B)
  rw [Real.log_mul (by positivity) (Z_pos ‹_›).ne', Real.log_exp] at a b
  --> a : Real.log (Z B) ≤ 8 * (d + c) + Real.log (Z A);  b : Real.log (Z A) ≤ 8 * (d + -c) + Real.log (Z B)
  exact abs_le.2 ⟨by linarith, by linarith⟩

end
end Q
end
section

/-! Reflection positivity. By Trotter's formula, the partition function of a cycle of systems is a limit of traces of
products of matrices, indexed by the histories of the couplings. -/
namespace Q
noncomputable section
open Matrix Finset Filter Topology
open scoped Kronecker

theorem euler {A : Type} [NormedRing A] [NormedAlgebra ℝ A] [CompleteSpace A] (h1 : ‖(1 : A)‖ ≤ 1) {R : ℕ → A} {a : A}
    (h : Tendsto R atTop (𝓝 a)) : Tendsto (fun n : ℕ => (1 + (n : ℝ)⁻¹ • R n) ^ n) atTop (𝓝 (NormedSpace.exp a)) := by
  let _ := NormedAlgebra.restrictScalars ℚ ℝ A
  obtain ⟨S, hS, eS⟩ : ∃ S : ℕ → A, Tendsto S atTop (𝓝 a) ∧
      ∀ n : ℕ, 0 < n → NormedSpace.exp a = (1 + (n : ℝ)⁻¹ • S n) ^ n := by
    refine ⟨fun n => (n : ℝ) • (NormedSpace.exp ((n : ℝ)⁻¹ • a) - 1), ?_, fun n hn => ?_⟩
    --> ⊢ Tendsto (fun n => ↑n • (NormedSpace.exp ((↑n)⁻¹ • a) - 1)) atTop (𝓝 a)
    · simpa [Function.comp_def] using (hasDerivAt_exp_smul_const a (0 : ℝ)).tendsto_slope_zero_right.comp
        (tendsto_inv_atTop_nhdsGT_zero.comp tendsto_natCast_atTop_atTop)
    --> n : ℕ;  hn : 0 < n
    --> ⊢ NormedSpace.exp a = (1 + (↑n)⁻¹ • (fun n => ↑n • (NormedSpace.exp ((↑n)⁻¹ • a) - 1)) n) ^ n
    · have : (n : ℝ) ≠ 0 := by positivity
      rw [inv_smul_smul₀ this, add_sub_cancel, ← NormedSpace.exp_nsmul, ← Nat.cast_smul_eq_nsmul ℝ, smul_inv_smul₀ this]
  have pw (x y : A) (m : ℝ) (hm : 1 ≤ m) (hx : ‖x‖ ≤ m) (hy : ‖y‖ ≤ m) (n : ℕ) :
      ‖x ^ n‖ ≤ m ^ n ∧ ‖x ^ n - y ^ n‖ ≤ m ^ n * (n * ‖x - y‖) := by
    induction n with
    --> ⊢ ‖x ^ 0‖ ≤ m ^ 0 ∧ ‖x ^ 0 - y ^ 0‖ ≤ m ^ 0 * (↑0 * ‖x - y‖)
    | zero => simpa
    | succ n ih =>
      --> ih : ‖x ^ n‖ ≤ m ^ n ∧ ‖x ^ n - y ^ n‖ ≤ m ^ n * (↑n * ‖x - y‖)
      --> ⊢ ‖x ^ (n + 1)‖ ≤ m ^ (n + 1) ∧ ‖x ^ (n + 1) - y ^ (n + 1)‖ ≤ m ^ (n + 1) * (↑(n + 1) * ‖x - y‖)
      refine ⟨by grw [pow_succ, norm_mul_le, ih.1, hx, pow_succ], ?_⟩
      --> ⊢ ‖x ^ (n + 1) - y ^ (n + 1)‖ ≤ m ^ (n + 1) * (↑(n + 1) * ‖x - y‖)
      rw [show x ^ (n + 1) - y ^ (n + 1) = x ^ n * (x - y) + (x ^ n - y ^ n) * y by simp [pow_succ, mul_sub, sub_mul]]
      --> ⊢ ‖x ^ n * (x - y) + (x ^ n - y ^ n) * y‖ ≤ m ^ (n + 1) * (↑(n + 1) * ‖x - y‖)
      grw [norm_add_le, norm_mul_le, norm_mul_le, ih.1, pow_le_pow_right₀ hm (n.le_add_right 1), ih.2, hy]
      --> ⊢ m ^ (n + 1) * ‖x - y‖ + m ^ n * (↑n * ‖x - y‖) * m ≤ m ^ (n + 1) * (↑(n + 1) * ‖x - y‖)
      exact le_of_eq (by push_cast; /-> ⊢ m ^ (n + 1) * ‖x - y‖ + m ^ n * (↑n * ‖x - y‖) * m = m ^ (n + 1) * ((↑n + 1) * ‖x - y‖) -/ ring)
  rw [← tendsto_sub_nhds_zero_iff]
  --> ⊢ Tendsto (fun x => (1 + (↑x)⁻¹ • R x) ^ x - NormedSpace.exp a) atTop (𝓝 0)
  refine squeeze_zero_norm' (a := fun n => Real.exp (‖a‖ + 1) * ‖R n - S n‖) ?_
    (by simpa using (h.sub hS).norm.const_mul _)
  --> ⊢ ∀ᶠ (n : ℕ) in atTop, ‖(1 + (↑n)⁻¹ • R n) ^ n - NormedSpace.exp a‖ ≤ Real.exp (‖a‖ + 1) * ‖R n - S n‖
  filter_upwards [h.norm.eventually_le_const (lt_add_one _), hS.norm.eventually_le_const (lt_add_one _),
    eventually_gt_atTop 0] with n b1 b2 hn
  --> n : ℕ;  b1 : ‖R n‖ ≤ ‖a‖ + 1;  b2 : ‖S n‖ ≤ ‖a‖ + 1;  hn : 0 < n
  have b (x : A) (hx : ‖x‖ ≤ ‖a‖ + 1) : ‖1 + (n : ℝ)⁻¹ • x‖ ≤ Real.exp ((n : ℝ)⁻¹ * (‖a‖ + 1)) := by
    grw [norm_add_le, h1, norm_smul, hx, ← Real.add_one_le_exp]; /-> ⊢ 1 + ‖(↑n)⁻¹‖ * (‖a‖ + 1) ≤ (↑n)⁻¹ * (‖a‖ + 1) + 1 -/ simp [add_comm]
  grw [eS n hn, (pw _ _ _ (Real.one_le_exp (by positivity)) (b _ b1) (b _ b2) n).2]
  --> ⊢ Real.exp ((↑n)⁻¹ * (‖a‖ + 1)) ^ n * (↑n * ‖1 + (↑n)⁻¹ • R n - (1 + (↑n)⁻¹ • S n)‖) ≤ Real.exp (‖a‖ + 1) * ‖R n - S n‖
  simp [← Real.exp_nat_mul, ← smul_sub, norm_smul, hn.ne']

variable {ι κ α : Type} [Fintype ι] [DecidableEq ι] [Fintype κ] [DecidableEq κ] [Fintype α]

def loop {n : ℕ} (P : Fin n → Mat ι) : ℝ := (List.ofFn P).prod.trace

theorem prod_kron {n : ℕ} (P : Fin n → Mat ι) (R : Fin n → Mat κ) :
    (List.ofFn fun t => P t ⊗ₖ R t).prod = (List.ofFn P).prod ⊗ₖ (List.ofFn R).prod := by
  induction n with
  --> P : Fin 0 → Mat ι;  R : Fin 0 → Mat κ
  | zero => simp
  --> ih : ∀ (P : Fin n → Mat ι) (R : Fin n → Mat κ), (List.ofFn fun t => kroneckerMap (fun x1 x2 => x1 * x2) (P t) (R t)).prod = kroneckerMap (fun x1 x2 => x1 * x2) (List.ofFn P).prod (List.ofFn R).prod
  --> P : Fin (n + 1) → Mat ι;  R : Fin (n + 1) → Mat κ
  | succ n ih => simp [ih, mul_kronecker_mul]

theorem prod_scale {n : ℕ} (c : Fin n → ℝ) (P : Fin n → Mat ι) :
    (List.ofFn fun t => c t • P t).prod = (∏ t, c t) • (List.ofFn P).prod :=
  (MultilinearMap.mkPiAlgebraFin ℝ n (Mat ι)).map_smul_univ c P

theorem prod_expand {n : ℕ} (P : Fin n → α → Mat ι) :
    (List.ofFn fun t => ∑ k, P t k).prod = ∑ w : Fin n → α, (List.ofFn fun t => P t (w t)).prod :=
  (MultilinearMap.mkPiAlgebraFin ℝ n (Mat ι)).map_sum P

def heat (K : Mat ι) : Mat ι := NormedSpace.exp ((-4⁻¹ : ℝ) • K)

theorem heat_pow (K : Mat ι) (n : ℕ) : heat K ^ n = NormedSpace.exp ((-(n / 4) : ℝ) • K) := by
  rw [heat, ← Matrix.exp_nsmul]; congr 1; /-> ⊢ n • -4⁻¹ • K = -(↑n / 4) • K -/ module

/-- The partition function, with operators inserted at 32 times. -/
def ZY (K : Mat ι) (Y : Fin 32 → Mat ι) : ℝ := loop fun τ => Y τ * heat K

theorem ZY_one (K : Mat ι) : ZY K (fun _ => 1) = Z K := by
  rw [ZY, loop, List.ofFn_const, List.prod_replicate, one_mul, heat_pow, Z]; /-> ⊢ trace (NormedSpace.exp (-(↑32 / 4) • K)) = trace (NormedSpace.exp (-8 • K)) -/ norm_num

theorem ZY_hom (f : Mat ι →ₐ[ℝ] Mat κ) (h : ∀ A, (f A).trace = A.trace) (A Y) : ZY (f A) (fun τ => f (Y τ)) = ZY A Y := by
  have e (A : Mat ι) : f (NormedSpace.exp A) = NormedSpace.exp (f A) :=
    open scoped Matrix.Norms.Operator in NormedSpace.map_exp f f.toLinearMap.continuous_of_finiteDimensional A
  simp only [ZY, loop, ← h, map_list_prod, List.map_ofFn, Function.comp_def, map_mul, heat, e, map_smul]

theorem ZY_congr (e : ι ≃ κ) {A : Mat ι} {B : Mat κ} {X Y} (h : ∀ i j, A i j = B (e i) (e j))
    (y : ∀ τ : Fin 32, (X : _ → Mat ι) τ = ((Y : _ → Mat κ) τ).submatrix e e) : ZY A X = ZY B Y :=
  (congrArg₂ ZY (Matrix.ext h) (funext y)).trans
    (ZY_hom (reindexAlgEquiv ℝ ℝ e.symm).toAlgHom (fun A => e.sum_comp A.diag) B Y)

theorem ZY_shift (K : Mat ι) (Y s) : ZY K (fun τ => Y (τ + s)) = ZY K Y := by
  have a {n} (P : Fin (n + 1) → Mat ι) : loop (fun τ => P (τ + 1)) = loop P := by
    rw [loop, loop, List.ofFn_succ', List.ofFn_succ]; /-> ⊢ trace ((List.ofFn fun i => P (i.castSucc + 1)).concat (P (Fin.last n + 1))).prod = trace (P 0 :: List.ofFn fun i => P i.succ).prod -/ simpa using trace_mul_comm _ _
  induction s using Fin.induction with
  --> ⊢ (ZY K fun τ => Y (τ + 0)) = ZY K Y
  | zero => simp
  --> s : Fin 31;  ih : (ZY K fun τ => Y (τ + s.castSucc)) = ZY K Y
  --> ⊢ (ZY K fun τ => Y (τ + s.succ)) = ZY K Y
  | succ s ih => rw [← ih, ← Fin.coeSucc_eq_succ, add_comm]; simp only [← add_assoc]; /-> ⊢ (ZY K fun τ => Y (τ + 1 + s.castSucc)) = ZY K fun τ => Y (τ + s.castSucc) -/ exact a fun τ => Y (τ + _) * _

theorem ZY_two (K X Y : Mat ι) (s d : Fin 32) : ZY K (fun τ => (if τ = s then Y else 1) * if τ = d + s then X else 1) =
    (X * heat K ^ (32 - d.1) * (Y * heat K ^ d.1)).trace := by
  rw [← ZY_shift _ _ s, trace_mul_comm]
  --> ⊢ (ZY K fun τ => (if τ + s = s then Y else 1) * if τ + s = d + s then X else 1) = (Y * heat K ^ ↑d * (X * heat K ^ (32 - ↑d))).trace
  simp only [ZY, loop, add_eq_right, add_left_inj]
  --> ⊢ trace (List.ofFn fun τ => ((if τ = 0 then Y else 1) * if τ = d then X else 1) * heat K).prod = …
  generalize heat K = E
  --> E : Mat ι  ⊢ trace (List.ofFn fun τ => … * E).prod = (Y * E ^ ↑d * (X * E ^ (32 - ↑d))).trace
  fin_cases d <;> simp [pow_succ, mul_assoc]

def path {n} (Y : Fin 32 → Mat ι) (P : Fin 32 → Fin n → Mat ι) : ℝ := loop fun τ => Y τ * (List.ofFn (P τ)).prod

theorem path_kron {n} (X : _ → Mat ι) (Y : _ → Mat κ) (P R) :
    path (fun τ => X τ ⊗ₖ Y τ) (fun τ (t : Fin n) => P τ t ⊗ₖ R τ t) = path X P * path Y R := by
  simp only [path, loop, prod_kron, ← mul_kronecker_mul, trace_kronecker]

theorem path_scale {n} (Y : _ → Mat ι) (c : _ → Fin n → ℝ) (P : _ → _ → Mat ι) :
    path Y (fun τ t => c τ t • P τ t) = (∏ τ, ∏ t, c τ t) * path Y P := by
  simp only [path, loop, prod_scale, Matrix.mul_smul, trace_smul, smul_eq_mul]

theorem trotter (Y) (P : ℝ → α → Mat ι) (R : ℝ → Mat ι) (K : Mat ι) (hR : Continuous R) (h0 : R 0 = K)
    (h : ∀ s, ∑ k, P s k = 1 - s ^ 2 • R s) :
    Tendsto (fun n : ℕ => ∑ w : Fin 32 → Fin n → α, path Y fun τ t => P √(4⁻¹ / n) (w τ t)) atTop (𝓝 (ZY K Y)) := by
  have l := ((hR.tendsto _).comp (tendsto_const_div_atTop_nhds_zero_nat (4⁻¹ : ℝ)).sqrt).const_smul (-4⁻¹ : ℝ)
  --> l : Tendsto (fun x => -4⁻¹ • (R ∘ fun x => √(4⁻¹ / ↑x)) x) atTop (𝓝 (-4⁻¹ • R √0))
  rw [Real.sqrt_zero, h0] at l
  --> l : Tendsto (fun x => -4⁻¹ • (R ∘ fun x => √(4⁻¹ / ↑x)) x) atTop (𝓝 (-4⁻¹ • K))
  have : Tendsto (fun n : ℕ => (1 + (n : ℝ)⁻¹ • (-4⁻¹ : ℝ) • R √(4⁻¹ / n)) ^ n) atTop (𝓝 (heat K)) :=
    open scoped Matrix.Norms.Operator in euler (A := Mat ι)
      (by rw [← diagonal_one, linfty_opNorm_diagonal]; exact (pi_norm_const_le _).trans (by simp)) l
  have c : Continuous fun E => loop fun τ => Y τ * E := by
    simp only [loop, List.ofFn_eq_map]; /-> ⊢ Continuous fun E => trace (List.map (fun τ => Y τ * E) (List.finRange 32)).prod -/ exact (continuous_list_prod _ fun _ _ => by fun_prop).matrix_trace
  refine ((c.tendsto _).comp this).congr fun n => ?_
  --> n : ℕ  ⊢ ((fun E => loop fun τ => Y τ * E) ∘ fun n => (1 + (↑n)⁻¹ • -4⁻¹ • R √(4⁻¹ / ↑n)) ^ n) n = …
  have : 1 + (n : ℝ)⁻¹ • (-4⁻¹ : ℝ) • R √(4⁻¹ / n) = ∑ k, P √(4⁻¹ / n) k := by
    rw [h, Real.sq_sqrt (by positivity)]; /-> ⊢ 1 + (↑n)⁻¹ • -4⁻¹ • R √(4⁻¹ / ↑n) = 1 - (4⁻¹ / ↑n) • R √(4⁻¹ / ↑n) -/ module
  simp only [Function.comp, this, ← List.prod_replicate, ← List.ofFn_const, prod_expand, Finset.mul_sum, path, loop, trace_sum]

/-- A system with operators to couple to its left and right neighbours. -/
structure Node where
  {ι : Type}
  [fin : Fintype ι]
  [dec : DecidableEq ι]
  H : Mat ι
  Y : Fin 32 → Mat ι
  B : Fin 6 → Mat ι
  C : Fin 6 → Mat ι

attribute [instance] Node.fin Node.dec

def K2 (x y : Node) : Mat (x.ι × y.ι) := x.H ⊗ₖ 1 + 1 ⊗ₖ y.H - ∑ t, (x.B t ⊗ₖ y.B t + x.C t ⊗ₖ y.C t)

def K3 (x y z : Node) (a : Mat x.ι := 1) (b : Mat y.ι := 1) (c : Mat z.ι := 1) : Mat (x.ι × y.ι × z.ι) :=
  x.H ⊗ₖ (b ⊗ₖ c) + 1 ⊗ₖ (y.H ⊗ₖ c) + 1 ⊗ₖ (1 ⊗ₖ z.H) -
    ∑ t, (x.C t ⊗ₖ (y.B t ⊗ₖ c) + a ⊗ₖ (y.C t ⊗ₖ z.C t) + x.B t ⊗ₖ (b ⊗ₖ z.B t))

def Node.step (x : Node) (s : ℝ) : Option (Fin 6) → Option (Fin 6) → Mat x.ι
  | none, none => 1 - s ^ 2 • x.H
  | some i, none => s • x.B i
  | none, some j => s • x.C j
  | some _, some _ => 0

abbrev Hist (n : ℕ) := Fin 32 → Fin n → Option (Fin 6)

def Node.feat (x : Node) (n : ℕ) (a b : Hist n) : ℝ := path x.Y fun τ t => x.step √(4⁻¹ / n) (a τ t) (b τ t)

def wt {n} (m : Fin 6 → ℝ) (a : Hist n) : ℝ := ∏ τ, ∏ t, (a τ t).elim 1 m

theorem wt_count {n} (a : Hist n) : ∃ N : Fin 6 → ℕ, ∀ m, wt m a = ∏ i, m i ^ N i := by
  refine ⟨fun i => ∑ τ, ∑ t, if a τ t = some i then 1 else 0, fun m => ?_⟩
  --> m : Fin 6 → ℝ  ⊢ wt m a = ∏ i, m i ^ (fun i => ∑ τ, ∑ t, if a τ t = some i then 1 else 0) i
  simp only [wt, ← prod_pow_eq_pow_sum, prod_comm (s := (univ : Finset (Fin 6)))]
  --> ⊢ ∏ τ, ∏ t, (a τ t).elim 1 m = ∏ x, ∏ y, ∏ x_1, m x_1 ^ if a x y = some x_1 then 1 else 0
  congr! 2 with τ _ t; /-> τ : Fin 32;  a✝¹ : τ ∈ univ;  t : Fin n;  a✝ : t ∈ univ  ⊢ (a τ t).elim 1 m = ∏ x, m x ^ if a τ t = some x then 1 else 0 -/ cases a τ t <;> simp

@[simp] theorem wt_nil {n} (m) : wt m (default : Hist n) = 1 := by simp [wt, default]

@[simp] theorem wt_one {n} (a : Hist n) : wt 1 a = 1 := (wt_count a).elim fun _ e => by simp [e]

theorem wt_zero {n} {a : Hist n} (h : a ≠ default) : wt 0 a = 0 := by
  obtain ⟨τ, t, e⟩ : ∃ τ t, a τ t ≠ none := by simpa [funext_iff, default] using h
  exact prod_eq_zero (mem_univ τ) (prod_eq_zero (mem_univ t) (by cases h : a τ t <;> simp_all))

theorem wt_inv {n} (m) (a : Hist n) : wt m⁻¹ a = (wt m a)⁻¹ := (wt_count a).elim fun _ e => by simp [e]

abbrev Node.scale (x : Node) (m q : Fin 6 → ℝ) : Node := ⟨x.H, x.Y, fun t => m t • x.B t, fun t => q t • x.C t⟩

theorem feat_scale (x : Node) (m q n a b) : (x.scale m q).feat n a b = wt m a * wt q b * x.feat n a b := by
  simp only [wt, Node.feat, ← prod_mul_distrib, ← path_scale]
  --> ⊢ (path x.Y fun τ t => (x.scale m q).step (√(4⁻¹ / ↑n)) (a τ t) (b τ t)) = path x.Y fun τ t => ((a τ t).elim 1 m * (b τ t).elim 1 q) • x.step (√(4⁻¹ / ↑n)) (a τ t) (b τ t)
  refine congrArg _ (funext₂ fun τ t => ?_)
  --> τ : Fin 32;  t : Fin n
  --> ⊢ (x.scale m q).step (√(4⁻¹ / ↑n)) (a τ t) (b τ t) = ((a τ t).elim 1 m * (b τ t).elim 1 q) • x.step (√(4⁻¹ / ↑n)) (a τ t) (b τ t)
  cases a τ t <;> cases b τ t <;> simp only [Node.step, Option.elim] <;> module

abbrev Graded (c : ι → ℤ) (d : ℤ) (A : Mat ι) : Prop := ∀ i j, A i j ≠ 0 → c i = c j + d

theorem Graded.mul {c d e} {A B : Mat ι} (a : Graded c d A) (b : Graded c e B) : Graded c (d + e) (A * B) := fun i j h => by
  --> ⊢ c i = c j + (d + e)
  obtain ⟨k, -, h⟩ := exists_ne_zero_of_sum_ne_zero (Matrix.mul_apply.symm.trans_ne h)
  --> k : ι;  h : A i k * B k j ≠ 0
  linarith [a i k (left_ne_zero_of_mul h), b k j (right_ne_zero_of_mul h)]

theorem graded_prod {c n d} {P : Fin n → Mat ι} (h : ∀ t, Graded c ((d : _ → ℤ) t) (P t)) : Graded c (∑ t, d t) (List.ofFn P).prod := by
  induction n with
  --> d : Fin 0 → ℤ;  P : Fin 0 → Mat ι;  h : ∀ (t : Fin 0), Graded c (d t) (P t)
  | zero => simp [Graded, one_apply]
  --> ih : ∀ {d : Fin n → ℤ} {P : Fin n → Mat ι}, (∀ (t : Fin n), Graded c (d t) (P t)) → Graded c (∑ t, d t) (List.ofFn P).prod
  --> d : Fin (n + 1) → ℤ;  P : Fin (n + 1) → Mat ι;  h : ∀ (t : Fin (n + 1)), Graded c (d t) (P t)
  | succ n ih => rw [Fin.sum_univ_succ, List.ofFn_succ]; /-> ⊢ Graded c (d 0 + ∑ i, d i.succ) (P 0 :: List.ofFn fun i => P i.succ).prod -/ exact (h 0).mul (ih (h ·.succ))

theorem graded_path {c n Y} {P : _ → Fin n → Mat ι} {d : _ → _ → ℤ} (y : ∀ τ, Graded c 0 ((Y : Fin 32 → _) τ)) (h : ∀ τ t, Graded c (d τ t) (P τ t))
    (z : ∑ τ, ∑ t, d τ t ≠ 0) : path Y P = 0 :=
  sum_eq_zero fun i _ => of_not_not (mt (graded_prod (fun τ => (y τ).mul (graded_prod (h τ))) i i) (by simpa))

theorem sum_arrow {β : Type} [Fintype β] {m n} (f : (Fin m → Fin n → α × β) → ℝ) :
    ∑ w, f w = ∑ a : Fin m → Fin n → α, ∑ b : Fin m → Fin n → β, f fun τ t => (a τ t, b τ t) := by
  rw [← ((Equiv.piCongrRight fun _ => .arrowProdEquivProdArrow ..).trans (.arrowProdEquivProdArrow ..)).symm.sum_comp,
    Fintype.sum_prod_type]; /-> ⊢ ∑ x, ∑ y, f (((Equiv.piCongrRight fun x => Equiv.arrowProdEquivProdArrow (Fin n) (fun i => α) fun i => β).trans (Equiv.arrowProdEquivProdArrow (Fin m) (fun a => Fin n → α) fun a => Fin n → β)).symm (x, y)) = … -/ rfl

def Z2 (x y : Node) := ZY (K2 x y) fun τ => x.Y τ ⊗ₖ y.Y τ

def Z3 (x y z : Node) := ZY (K3 x y z) fun τ => x.Y τ ⊗ₖ (y.Y τ ⊗ₖ z.Y τ)

theorem lim2 (x y : Node) : Tendsto (fun n => ∑ a, ∑ b, x.feat n a b * y.feat n a b) atTop (𝓝 (Z2 x y)) := by
  refine (trotter _ (fun s (k : _ × _) => x.step s k.1 k.2 ⊗ₖ y.step s k.1 k.2) (fun s => K2 x y - s ^ 2 • x.H ⊗ₖ y.H) _
    (by fun_prop) (by simp) fun s => ?_).congr fun n => by simp only [sum_arrow, path_kron, Node.feat]
  --> s : ℝ
  --> ⊢ ∑ k, kroneckerMap (fun x1 x2 => x1 * x2) (x.step s k.1 k.2) (y.step s k.1 k.2) = 1 - s ^ 2 • (K2 x y - s ^ 2 • kroneckerMap (fun x1 x2 => x1 * x2) x.H y.H)
  ext i j
  --> i j : x.ι × y.ι  ⊢ (∑ k, …) i j = (1 - …) i j
  simp only [Matrix.sum_apply, Fintype.sum_prod_type, Fintype.sum_option, Node.step, K2]
  simp [one_pair, Fin.sum_univ_six]; ring

theorem lim3 (x y z : Node) :
    Tendsto (fun n => ∑ a, ∑ b, ∑ c, x.feat n a b * (y.feat n b c * z.feat n a c)) atTop (𝓝 (Z3 x y z)) := by
  refine (trotter _ (fun s (k : _ × _ × _) => x.step s k.1 k.2.1 ⊗ₖ (y.step s k.2.1 k.2.2 ⊗ₖ z.step s k.1 k.2.2))
    (fun s => K3 x y z (1 - s ^ 2 • x.H) (1 - s ^ 2 • y.H) (1 - s ^ 2 • z.H)) _
    (continuous_matrix fun i j => by simp [K3, Matrix.sum_apply]; fun_prop) (by simp) fun s => ?_).congr
    fun n => by simp only [sum_arrow, path_kron, Node.feat]
  --> s : ℝ
  --> ⊢ ∑ k, kroneckerMap (fun x1 x2 => x1 * x2) (x.step s k.1 k.2.1) (kroneckerMap (fun x1 x2 => x1 * x2) (y.step s k.2.1 k.2.2) (z.step s k.1 k.2.2)) = 1 - s ^ 2 • K3 x y z (1 - s ^ 2 • x.H) (1 - s ^ 2 • y.H) (1 - s ^ 2 • z.H)
  ext i j
  --> i j : x.ι × y.ι × z.ι  ⊢ (∑ k, …) i j = (1 - …) i j
  simp only [Matrix.sum_apply, Fintype.sum_prod_type, Fintype.sum_option, Node.step, K3]
  simp [one_pair, Fin.sum_univ_six]; ring

end
end Q
end
section

/-! Segments of chain, as matrix product operators. Channel 0 is the identity, 1 the Hamiltonian, and the other six are
the components +, -, z of the two operators that couple to the right. Their formal combinations are an inner product
space, on which adding a site is the quantum transfer matrix. -/
set_option maxHeartbeats 1000000
namespace Q
noncomputable section
open Matrix Finset
open scoped Kronecker RealInnerProductSpace

def ch : Fin 6 → Fin 8 := ![2, 3, 4, 5, 6, 7]
def bar : Fin 8 → Fin 8 := ![0, 1, 3, 2, 4, 6, 5, 7]
def sg (t : Fin 8) : ℝ := if t.1 = 0 ∨ t.1 % 3 = 1 then 1 else -1
def G (t : Fin 6) : ℝ := (if t.1 < 3 then 7 / 24 else 6 / 7) * if t.1 % 3 = 2 then 2 else 1

theorem G_pos (t) : 0 < G t := by fin_cases t <;> simp [G]
@[simp] theorem ch_ne : ∀ t, ch t ≠ 0 ∧ ch t ≠ 1 := by decide
theorem sg_sq (t) : sg t * sg t = 1 := by fin_cases t <;> simp [sg]

theorem sum_ch {M : Type} [AddCommMonoid M] (f : Fin 8 → M) : ∑ t, f t = f 0 + f 1 + ∑ t, f (ch t) := by
  simp [Fin.sum_univ_eight, Fin.sum_univ_six, ch, add_assoc]

def δ {ι : Type} [DecidableEq ι] (i j : ι) : ℝ := if i = j then 1 else 0

theorem one_δ {ι : Type} [DecidableEq ι] (i j : ι) : (1 : Mat ι) i j = δ i j := one_apply

@[simp] theorem δ_self {ι : Type} [DecidableEq ι] (i : ι) : δ i i = 1 := if_pos rfl

theorem δ_pair {ι κ : Type} [DecidableEq ι] [DecidableEq κ] (i j : ι × κ) : δ i j = δ i.1 j.1 * δ i.2 j.2 := by
  simp only [δ, Prod.ext_iff, ite_and]; split <;> simp

def chg : Fin 8 → ℤ := ![0, 0, 1, -1, 0, 1, -1, 0]

abbrev Charged {ι : Type} (W : Fin 8 → Fin 8 → Mat ι) (σ : ℤ × (ι → ℤ)) : Prop := ∀ u t, Graded σ.2 (chg t - σ.1 * chg u) (W u t)

structure Seg where
  {ι : Type}
  [fin : Fintype ι]
  [dec : DecidableEq ι]
  [ne : Nonempty ι]
  W : Fin 8 → Fin 8 → Mat ι
  symm : ∀ u t i j, W u t i j = W (bar u) (bar t) j i
  par : ∃ σ, Charged W σ
  col : ∀ u, W u 0 = if u = 0 then 1 else 0
  row : ∀ t, W 1 t = if t = 1 then 1 else 0

attribute [instance] Seg.fin Seg.dec Seg.ne
attribute [simp] Seg.col Seg.row

def mpo {ι κ : Type} (x : Fin 8 → Fin 8 → Mat ι) (y : Fin 8 → Fin 8 → Mat κ) (u t : Fin 8) : Mat (ι × κ) :=
  of fun i j => ∑ v, x u v i.1 j.1 * y v t i.2 j.2

theorem Charged.comp {ι κ : Type} {x y} {a : _ × (ι → _)} {b : _ × (κ → _)} (ha : Charged x a) (hb : Charged y b) :
    Charged (mpo x y) (a.1 * b.1, fun i => b.1 * a.2 i.1 + b.2 i.2) := fun u t i j h => by
  --> ⊢ (a.1 * b.1, fun i => b.1 * a.2 i.1 + b.2 i.2).2 i = (a.1 * b.1, fun i => b.1 * a.2 i.1 + b.2 i.2).2 j + (chg t - (a.1 * b.1, fun i => b.1 * a.2 i.1 + b.2 i.2).1 * chg u)
  rw [mpo, of_apply] at h
  --> h : ∑ v, x u v i.1 j.1 * y v t i.2 j.2 ≠ 0
  obtain ⟨v, -, h⟩ := exists_ne_zero_of_sum_ne_zero h
  --> v : Fin 8;  h : x u v i.1 j.1 * y v t i.2 j.2 ≠ 0
  linear_combination b.1 * ha _ _ _ _ (left_ne_zero_of_mul h) + hb _ _ _ _ (right_ne_zero_of_mul h)

abbrev Seg.comp (x y : Seg) : Seg where
  W := mpo x.W y.W
  symm u t i j := by simp only [mpo, of_apply]; /-> ⊢ ∑ v, x.W u v i.1 j.1 * y.W v t i.2 j.2 = ∑ v, x.W (bar u) v j.1 i.1 * y.W v (bar t) j.2 i.2 -/ exact Fintype.sum_bijective bar (by decide) _ _ fun v => by rw [x.symm, y.symm]
  par := x.par.elim fun _ a => y.par.elim fun _ b => ⟨_, a.comp b⟩
  col u := by ext; /-> i✝ j✝ : x.ι × y.ι  ⊢ mpo x.W y.W u 0 i✝ j✝ = (if u = 0 then 1 else 0) i✝ j✝ -/ by_cases h : u = 0 <;> simp [mpo, sum_ch, h, one_δ, δ_pair]
  row u := by ext; /-> i✝ j✝ : x.ι × y.ι  ⊢ mpo x.W y.W 1 u i✝ j✝ = (if u = 1 then 1 else 0) i✝ j✝ -/ by_cases h : u = 1 <;> simp [mpo, sum_ch, h, one_δ, δ_pair]

/-- The spin operator `a + b S+ + c S- + d Sz`. -/
def spin (a b c d : ℝ) (i j : ℕ) : ℝ := if i = j then a + d * (i - 1 / 2) else if j = 0 then b else c

def site (u t i j : ℕ) : ℝ :=
  if 10 * u + t = 0 then spin 1 0 0 0 i j else
  if 10 * u + t = 1 then spin (2 / 5) 0 0 (-17 / 100) i j else
  if 10 * u + t = 2 then spin 0 1 0 0 i j else
  if 10 * u + t = 3 then spin 0 0 1 0 i j else
  if 10 * u + t = 4 then spin (-3 / 25) 0 0 1 i j else
  if 10 * u + t = 5 then spin 0 (1 / 2) 0 0 i j else
  if 10 * u + t = 6 then spin 0 0 (1 / 2) 0 i j else
  if 10 * u + t = 7 then spin (-7 / 250) 0 0 (1 / 2) i j else
  if 10 * u + t = 11 then spin 1 0 0 0 i j else
  if 10 * u + t = 21 then spin 0 0 (1 / 4) 0 i j else
  if 10 * u + t = 31 then spin 0 (1 / 4) 0 0 i j else
  if 10 * u + t = 41 then spin 0 0 0 (1 / 2) i j else
  if 10 * u + t = 51 then spin 0 0 (1 / 2) 0 i j else
  if 10 * u + t = 61 then spin 0 (1 / 2) 0 0 i j else
  if 10 * u + t = 71 then spin 0 0 0 1 i j else
  if 1 < u ∧ t = u + 3 then spin (7 / 20) 0 0 0 i j else 0

def mirror (u t : ℕ) : ℝ :=
  if u = t ∧ u < 2 then 1 else
  if 10 * u + t = 1 then 21 / 2500 else
  if 10 * u + t = 4 then -3 / 25 else
  if 10 * u + t = 7 then -7 / 100 else
  if 10 * u + t = 41 then 7 / 100 else
  if 10 * u + t = 71 then 3 / 25 else
  if 10 * u + t = 26 ∨ 10 * u + t = 35 ∨ 10 * u + t = 47 then -7 / 12 else
  if 10 * u + t = 62 ∨ 10 * u + t = 53 ∨ 10 * u + t = 74 then -12 / 7 else 0

abbrev sT : Seg where
  ι := Fin 2
  W u t := of fun i j => site u t i j
  symm u t := by fin_cases u <;> fin_cases t <;> simp [site, bar, spin]
  par := ⟨(1, fun i => i), fun u t => by fin_cases u <;> fin_cases t <;> simp [Graded, site, chg, spin]⟩
  col u := by fin_cases u <;> ext <;> simp [site, spin, one_apply, Fin.val_inj]
  row t := by fin_cases t <;> ext <;> simp [site, spin, one_apply, Fin.val_inj]

abbrev sJ : Seg where
  ι := Fin 1
  W u t := mirror u t • 1
  symm u t := by fin_cases u <;> fin_cases t <;> simp [mirror, bar]
  par := ⟨(-1, 0), fun u t => by fin_cases u <;> fin_cases t <;> simp [Graded, mirror, chg]⟩
  col u := by fin_cases u <;> simp [mirror]
  row t := by fin_cases t <;> simp [mirror]

abbrev sOne : Seg where
  ι := Fin 1
  W u t := if u = t then 1 else 0
  symm := by simp [Function.Injective.eq_iff (f := bar) (by decide)]
  par := ⟨(1, 0), fun u t => by by_cases h : u = t <;> simp [Graded, h]⟩
  col := by simp
  row := by simp [eq_comm]

/-- Starts afresh with the right end of `l`. -/
abbrev ket (l : Seg) : Seg where
  W u t := if u = 0 ∨ u = 1 then l.W u t else 0
  symm u t i j := by
    --> ⊢ (if u = 0 ∨ u = 1 then l.W u t else 0) i j = (if bar u = 0 ∨ bar u = 1 then l.W (bar u) (bar t) else 0) j i
    simp only [(by decide : ∀ u, bar u = 0 ∨ bar u = 1 ↔ u = 0 ∨ u = 1)]
    --> ⊢ (if u = 0 ∨ u = 1 then l.W u t else 0) i j = (if u = 0 ∨ u = 1 then l.W (bar u) (bar t) else 0) j i
    split; /-> h✝ : u = 0 ∨ u = 1  ⊢ l.W u t i j = l.W (bar u) (bar t) j i -/ exacts [l.symm .., rfl]
  par := l.par.imp fun σ h => fun u t => by beta_reduce; split; /-> h✝ : u = 0 ∨ u = 1  ⊢ Graded σ.2 (chg t - σ.1 * chg u) (l.W u t) -/ exacts [h u t, by simp [Graded]]
  col u := by fin_cases u <;> simp
  row := by simp

/-- Closes the chain with the mirror image of `l`. -/
abbrev bra (l : Seg) : Seg where
  W u t := if t = 0 then l.W u 0 else if t = 1 then Fin.cons (α := fun _ => Mat l.ι) (l.W 0 1)
    (Fin.cons 1 fun k => -G k • l.W 0 (ch k)) u else 0
  symm u t i j := by
    --> ⊢ (if t = 0 then l.W u 0 else if t = 1 then Fin.cons (l.W 0 1) (Fin.cons 1 fun k => -G k • l.W 0 (ch k)) u else 0) i j = (if bar t = 0 then l.W (bar u) 0 else if bar t = 1 then Fin.cons (l.W 0 1) (Fin.cons 1 fun k => -G k • l.W 0 (ch k)) (bar u) else 0) j i
    fin_cases t <;> try rfl
    --> ⊢ (if (fun i => i) ⟨0, ⋯⟩ = 0 then l.W u 0 else if (fun i => i) ⟨0, ⋯⟩ = 1 then … else 0) i j = (if bar ((fun i => i) ⟨0, ⋯⟩) = 0 then l.W (bar u) 0 else if bar ((fun i => i) ⟨0, ⋯⟩) = 1 then … else 0) j i
    · exact l.symm ..
    --> ⊢ (if (fun i => i) ⟨1, ⋯⟩ = 0 then l.W u 0 else if (fun i => i) ⟨1, ⋯⟩ = 1 then … else 0) i j = (if bar ((fun i => i) ⟨1, ⋯⟩) = 0 then l.W (bar u) 0 else if bar ((fun i => i) ⟨1, ⋯⟩) = 1 then … else 0) j i
    fin_cases u
    --> ⊢ (if (fun i => i) ⟨1, ⋯⟩ = 0 then l.W ((fun i => i) ⟨0, ⋯⟩) 0 else if (fun i => i) ⟨1, ⋯⟩ = 1 then Fin.cons (l.W 0 1) … ((fun i => i) ⟨0, ⋯⟩) else 0) i j = (if bar ((fun i => i) ⟨1, ⋯⟩) = 0 then l.W (bar ((fun i => i) ⟨0, ⋯⟩)) 0 else if bar ((fun i => i) ⟨1, ⋯⟩) = 1 then Fin.cons (l.W 0 1) … (bar ((fun i => i) ⟨0, ⋯⟩)) else 0) j i
    all_goals first | exact l.symm .. | exact congrArg (_ * ·) (l.symm ..) | exact congrFun₂ transpose_one j i
  par := l.par.elim fun σ h => ⟨(-1, σ.2), fun u t i j => by
    --> ⊢ (fun u t => if t = 0 then l.W u 0 else if t = 1 then Fin.cons (l.W 0 1) (Fin.cons 1 fun k => -G k • l.W 0 (ch k)) u else 0) u t i j ≠ 0 → (-1, σ.2).2 i = (-1, σ.2).2 j + (chg t - (-1, σ.2).1 * chg u)
    fin_cases t <;> try exact fun e => (e rfl).elim
    --> ⊢ … u ((fun i => i) ⟨0, ⋯⟩) i j ≠ 0 → (-1, σ.2).2 i = (-1, σ.2).2 j + (chg ((fun i => i) ⟨0, ⋯⟩) - (-1, σ.2).1 * chg u)
    · by_cases e : u = 0 <;> simp +contextual [e, one_apply, chg]
    --> ⊢ … u ((fun i => i) ⟨1, ⋯⟩) i j ≠ 0 → (-1, σ.2).2 i = (-1, σ.2).2 j + (chg ((fun i => i) ⟨1, ⋯⟩) - (-1, σ.2).1 * chg u)
    fin_cases u <;> intro e
    --> e : (fun u t => if t = 0 then l.W u 0 else if t = 1 then Fin.cons (l.W 0 1) (Fin.cons 1 fun k => -G k • l.W 0 (ch k)) u else 0) ((fun i => i) ⟨0, ⋯⟩) ((fun i => i) ⟨1, ⋯⟩) i j ≠ 0
    --> ⊢ (-1, σ.2).2 i = (-1, σ.2).2 j + (chg ((fun i => i) ⟨1, ⋯⟩) - (-1, σ.2).1 * chg ((fun i => i) ⟨0, ⋯⟩))
    · simpa [chg] using h 0 1 i j e
    --> e : (fun u t => if t = 0 then l.W u 0 else if t = 1 then Fin.cons (l.W 0 1) (Fin.cons 1 fun k => -G k • l.W 0 (ch k)) u else 0) ((fun i => i) ⟨1, ⋯⟩) ((fun i => i) ⟨1, ⋯⟩) i j ≠ 0
    --> ⊢ (-1, σ.2).2 i = (-1, σ.2).2 j + (chg ((fun i => i) ⟨1, ⋯⟩) - (-1, σ.2).1 * chg ((fun i => i) ⟨1, ⋯⟩))
    · simp [show i = j from (ite_ne_right_iff.1 e).1, chg]
    --> e : (fun u t => if t = 0 then l.W u 0 else if t = 1 then Fin.cons (l.W 0 1) (Fin.cons 1 fun k => -G k • l.W 0 (ch k)) u else 0) ((fun i => i) ⟨2, ⋯⟩) ((fun i => i) ⟨1, ⋯⟩) i j ≠ 0
    --> ⊢ (-1, σ.2).2 i = (-1, σ.2).2 j + (chg ((fun i => i) ⟨1, ⋯⟩) - (-1, σ.2).1 * chg ((fun i => i) ⟨2, ⋯⟩))
    all_goals simpa [chg, ch] using h 0 _ i j (right_ne_zero_of_mul e)⟩
  col := by simp
  row t := by fin_cases t <;> simp

theorem bra_ch (l : Seg) (k) : Fin.cons (α := fun _ => Mat l.ι) (l.W 0 1)
    (Fin.cons 1 fun k => -(G k • l.W 0 (ch k))) (ch k) = -(G k • l.W 0 (ch k)) := by fin_cases k <;> rfl

def K (x y : Seg) : Mat (x.ι × y.ι) :=
  x.W 0 1 ⊗ₖ 1 + 1 ⊗ₖ y.W 0 1 - ∑ t, G t • x.W 0 (ch t) ⊗ₖ y.W 0 (ch t)

theorem one_comm {ι : Type} [DecidableEq ι] (i j : ι) : (1 : Mat ι) i j = (1 : Mat ι) j i := congrFun₂ transpose_one j i

theorem K_symm (x y : Seg) (i j) : K x y i j = K x y j i := by
  simp [K, one_δ, Fin.sum_univ_six, x.symm _ _ i.1 j.1, y.symm _ _ i.2 j.2, one_comm i.1, one_comm i.2, bar, ch, G]; ring

/-- A segment with even operators inserted. -/
structure Ket where
  s : Seg
  Y : Fin 32 → Mat s.ι
  par : ∃ σ, Charged s.W σ ∧ ∀ τ, Graded σ.2 0 (Y τ)

abbrev Ket.comp (x : Ket) (s : Seg) : Ket where
  s := x.s.comp s
  Y τ := x.Y τ ⊗ₖ 1
  par := x.par.elim fun _ a => s.par.elim fun σ b => ⟨_, a.1.comp b, fun τ i j h => by
    --> ⊢ (x✝.1 * σ.1, fun i => σ.1 * x✝.2 i.1 + σ.2 i.2).2 i = (x✝.1 * σ.1, fun i => σ.1 * x✝.2 i.1 + σ.2 i.2).2 j + 0
    simp [a.2 τ _ _ (left_ne_zero_of_mul h), show i.2 = j.2 from (ite_ne_right_iff.1 (right_ne_zero_of_mul h)).1]⟩

def ov (x y : Ket) : ℝ := ZY (K x.s y.s) fun τ => x.Y τ ⊗ₖ y.Y τ

macro "inserts" : tactic => `(tactic| (intro τ; ext; simp [one_δ, δ_pair, mul_comm, mul_left_comm, mul_assoc]))

theorem ov_comm (x y : Ket) : ov x y = ov y x :=
  ZY_congr (Equiv.prodComm _ _) (fun ⟨_, _⟩ ⟨_, _⟩ => by simp [K, one_δ, Fin.sum_univ_six]; ring) (by inserts)

def front (m q : ℝ) (t : Fin 6) : ℝ := if t.1 < 3 then m else q

/-- The right end of a ket, with its couplings shared between two neighbours. -/
abbrev Ket.tip (π : Bool) (m q : ℝ) (x : Ket) : Node := ⟨x.s.W 0 1, x.Y,
  fun t => front m 0 t • √(G t) • x.s.W 0 (if π then bar (ch t) else ch t), fun t => front q 1 t • √(G t) • x.s.W 0 (ch t)⟩

theorem tip_merge (π m q) {e : Fin 6 → ℝ} (h : e 1 = e 0) (x y : Ket) :
    Z2 ((x.tip π m 1).scale e q) (y.tip π m 1) = Z2 ((x.tip π m 1).scale 0 (q + e * front (m ^ 2) 0)) (y.tip π m 1) := by
  refine ZY_congr (.refl _) (fun i j => ?_) fun _ => rfl
  --> i j : ((Ket.tip π m 1 x).scale e q).ι × (Ket.tip π m 1 y).ι
  --> ⊢ K2 ((Ket.tip π m 1 x).scale e q) (Ket.tip π m 1 y) i j = K2 … (Ket.tip π m 1 y) ((Equiv.refl (((Ket.tip π m 1 x).scale e q).ι × (Ket.tip π m 1 y).ι)) i) ((Equiv.refl (((Ket.tip π m 1 x).scale e q).ι × (Ket.tip π m 1 y).ι)) j)
  cases π <;> simp [K2, Fin.sum_univ_six, front, ch, bar, show G 1 = G 0 from rfl, h] <;> ring

theorem tip_eq (π) (x y : Ket) : Z2 (x.tip π 0 1) (y.tip π 0 1) = ov x y := by
  simp [Z2, ov, K2, K, front, smul_kronecker, kronecker_smul, smul_smul, (G_pos _).le]

def V := Ket →₀ ℝ
deriving AddCommGroup, Module ℝ

def coef : V ≃ₗ[ℝ] Ket →₀ ℝ := .refl _ _

def kvec (x : Ket) : V := coef.symm (.single x 1)

def vec (x : Seg) : V := kvec ⟨x, fun _ => 1, x.par.imp fun σ h => ⟨h, fun _ i j => by simpa [chg] using h 0 0 i j⟩⟩

def linear {M : Type*} [AddCommGroup M] [Module ℝ M] (f : Ket → M) : V →ₗ[ℝ] M := Finsupp.linearCombination ℝ f ∘ₗ coef.1

@[simp] theorem linear_kvec {M : Type*} [AddCommGroup M] [Module ℝ M] (f : Ket → M) (x) : linear f (kvec x) = f x := by
  simp [linear, kvec]

theorem spanned (x : V) : ∃ (s : Finset Ket) (c : Ket → ℝ), x = ∑ i ∈ s, c i • kvec i :=
  ⟨(coef x).support, coef x, coef.injective (by simp [kvec]; /-> ⊢ coef x = ∑ x_1 ∈ (coef x).support, fun₀ | x_1 => (coef x) x_1 -/ exact (Finsupp.sum_single _).symm)⟩

abbrev Form := V →ₗ[ℝ] V →ₗ[ℝ] ℝ

open Filter Topology

theorem lim_ext (F : ℕ → Form) (B : Form)
    (h : ∀ x y, Tendsto (F · (kvec x) (kvec y)) atTop (𝓝 (B (kvec x) (kvec y)))) (x y) : Tendsto (F · x y) atTop (𝓝 (B x y)) := by
  obtain ⟨s, a, rfl⟩ := spanned x
  --> s : Finset Ket;  a : Ket → ℝ
  --> ⊢ Tendsto (fun x => ((F x) (∑ i ∈ s, a i • kvec i)) y) atTop (𝓝 ((B (∑ i ∈ s, a i • kvec i)) y))
  obtain ⟨t, b, rfl⟩ := spanned y
  --> t : Finset Ket;  b : Ket → ℝ
  --> ⊢ Tendsto (fun x => ((F x) (∑ i ∈ s, a i • kvec i)) (∑ i ∈ t, b i • kvec i)) atTop (𝓝 ((B (∑ i ∈ s, a i • kvec i)) (∑ i ∈ t, b i • kvec i)))
  simpa using tendsto_finsetSum t fun j _ => (tendsto_finsetSum s fun i _ => (h i j).const_mul (a i)).const_mul (b j)

theorem form_ext (A B : Form) (h : ∀ x y, A (kvec x) (kvec y) = B (kvec x) (kvec y)) (x y) : A x y = B x y :=
  tendsto_const_nhds_iff.1 (lim_ext (fun _ => A) B (by simp [h]) x y)

def form : Form := linear fun x => linear fun y => ov x y

def Φ (π : Bool) (m q : ℝ) (n : ℕ) (a b : Hist n) : V →ₗ[ℝ] ℝ := linear fun x => (x.tip π m q).feat n a b

def pairing (π : Bool) (m q : ℝ) (n : ℕ) : Form := ∑ a, ∑ b, (Φ π m q n a b).smulRight (Φ π m q n a b)

theorem lim_form (π x y) : Tendsto (pairing π 0 1 · x y) atTop (𝓝 (form x y)) :=
  lim_ext _ _ (fun x y => by simpa [pairing, Φ, form, ← tip_eq π] using lim2 _ _) x y

abbrev core : PreInnerProductSpace.Core ℝ V where
  inner x y := form x y
  conj_inner_symm := form_ext form.flip form (by simp [form, ov_comm])
  re_inner_nonneg x := ge_of_tendsto' (lim_form false x x) fun n => by simp [pairing, ← sq]; /-> ⊢ 0 ≤ ∑ x_1, ∑ x_2, (Φ false 0 1 n x_1 x_2) x ^ 2 -/ positivity
  add_left := by simp
  smul_left := by simp

instance : SeminormedAddCommGroup V := InnerProductSpace.Core.toSeminormedAddCommGroup (c := core)
instance : InnerProductSpace ℝ V := .ofCore core

theorem inner_kvec (x y : Ket) : ⟪kvec x, kvec y⟫ = ov x y := show form (kvec x) (kvec y) = ov x y by simp [form]

theorem inner_vec (x y : Seg) : ⟪vec x, vec y⟫ = Z (K x y) := by simp [vec, inner_kvec, ov, ZY_one]

def lift (s : Seg) : Module.End ℝ V := linear fun x => kvec (x.comp s)

theorem lift_kvec (s x) : lift s (kvec x) = kvec (x.comp s) := linear_kvec ..

theorem lift_vec (s x : Seg) : lift s (vec x) = vec (x.comp s) := by simp [lift, vec, Ket.comp]

theorem extend (f g f' g' : Module.End ℝ V) (h : ∀ x y, ⟪f (kvec x), g (kvec y)⟫ = ⟪f' (kvec x), g' (kvec y)⟫) (x y : V) :
    ⟪f x, g y⟫ = ⟪f' x, g' y⟫ := form_ext (form.compl₁₂ f g) (form.compl₁₂ f' g') h x y

def T := lift sT
def J := lift sJ

theorem J_symm (x y : V) : ⟪J x, y⟫ = ⟪x, J y⟫ := by
  refine extend J 1 1 J (fun x y => ?_) x y
  --> x y : Ket  ⊢ ⟪J (kvec x), 1 (kvec y)⟫ = ⟪1 (kvec x), J (kvec y)⟫
  simp only [J, Module.End.one_apply, lift_kvec, inner_kvec]
  --> ⊢ ov (x.comp sJ) y = ov x (y.comp sJ)
  refine ZY_congr ⟨fun i => (i.1.1, i.2, i.1.2), fun i => ((i.1, i.2.2), i.2.1), fun _ => rfl, fun _ => rfl⟩
    (fun ⟨⟨_, _⟩, _⟩ ⟨⟨_, _⟩, _⟩ => ?_) (by inserts)
  --> x✝¹ x✝ : (x.s.ι × sJ.ι) × y.s.ι;  fst✝¹ : x.s.ι;  snd✝³ : sJ.ι;  snd✝² : y.s.ι;  fst✝ : x.s.ι
  --> snd✝¹ : sJ.ι;  snd✝ : y.s.ι
  --> ⊢ K (x.comp sJ).s y.s ((fst✝¹, snd✝³), snd✝²) ((fst✝, snd✝¹), snd✝) = K x.s (y.comp sJ).s ({ toFun := fun i => (i.1.1, i.2, i.1.2), invFun := fun i => ((i.1, i.2.2), i.2.1), left_inv := ⋯, right_inv := ⋯ } ((fst✝¹, snd✝³), snd✝²)) ({ toFun := fun i => (i.1.1, i.2, i.1.2), invFun := fun i => ((i.1, i.2.2), i.2.1), left_inv := ⋯, right_inv := ⋯ } ((fst✝, snd✝¹), snd✝))
  simp [K, mpo, Fin.sum_univ_six, Fin.sum_univ_eight, one_δ, δ_pair, ch, G, mirror]; ring

theorem J_iso (x y : V) : ⟪J x, J y⟫ = ⟪x, y⟫ := by
  refine extend J J 1 1 (fun x y => ?_) x y
  --> x y : Ket  ⊢ ⟪J (kvec x), J (kvec y)⟫ = ⟪1 (kvec x), 1 (kvec y)⟫
  simp only [J, Module.End.one_apply, lift_kvec, inner_kvec]
  --> ⊢ ov (x.comp sJ) (y.comp sJ) = ov x y
  refine (ZY_congr (.prodCongr (Equiv.prodUnique _ _).symm (Equiv.prodUnique _ _).symm) (fun ⟨_, _⟩ ⟨_, _⟩ => ?_) (by inserts)).symm
  --> x✝¹ x✝ : x.s.ι × y.s.ι;  fst✝¹ : x.s.ι;  snd✝¹ : y.s.ι;  fst✝ : x.s.ι;  snd✝ : y.s.ι
  --> ⊢ K x.s y.s (fst✝¹, snd✝¹) (fst✝, snd✝) = K (x.comp sJ).s (y.comp sJ).s (((Equiv.prodUnique x.s.ι sJ.ι).symm.prodCongr (Equiv.prodUnique y.s.ι sJ.ι).symm) (fst✝¹, snd✝¹)) (((Equiv.prodUnique x.s.ι sJ.ι).symm.prodCongr (Equiv.prodUnique y.s.ι sJ.ι).symm) (fst✝, snd✝))
  simp [K, mpo, Fin.sum_univ_six, Fin.sum_univ_eight, one_δ, δ_pair, ch, G, mirror]; ring

theorem T_symm (x y : V) : ⟪J (T x), y⟫ = ⟪J x, T y⟫ := by
  refine extend (J * T) 1 J T (fun x y => ?_) x y
  --> x y : Ket  ⊢ ⟪(J * T) (kvec x), 1 (kvec y)⟫ = ⟪J (kvec x), T (kvec y)⟫
  simp only [J, T, Module.End.one_apply, Module.End.mul_apply, lift_kvec, inner_kvec]
  --> ⊢ ov ((x.comp sT).comp sJ) y = ov (x.comp sJ) (y.comp sT)
  refine ZY_congr ⟨fun ⟨⟨⟨a, s⟩, u⟩, b⟩ => ((a, u), b, s), fun ⟨⟨a, u⟩, b, s⟩ => (((a, s), u), b), fun _ => rfl, fun _ => rfl⟩
    (fun ⟨⟨⟨_, s⟩, _⟩, _⟩ ⟨⟨⟨_, t⟩, _⟩, _⟩ => ?_) (by inserts)
  --> x✝¹ x✝ : ((x.comp sT).comp sJ).s.ι × y.s.ι;  fst✝¹ : x.s.ι;  s : sT.ι;  snd✝³ : sJ.ι;  snd✝² : y.s.ι
  --> fst✝ : x.s.ι;  t : sT.ι;  snd✝¹ : sJ.ι;  snd✝ : y.s.ι  ⊢ (long)
  simp [K, mpo, Fin.sum_univ_six, Fin.sum_univ_eight, one_δ, δ_pair, ch, G, mirror]
  fin_cases s <;> fin_cases t <;> simp [site, spin, show δ (0 : Fin 2) 1 = 0 from rfl, show δ (1 : Fin 2) 0 = 0 from rfl] <;> ring

theorem lift_one (x y : V) : ⟪y, lift sOne x⟫ = ⟪y, x⟫ := by
  refine extend 1 _ 1 1 (fun x y => ?_) y x
  --> x y : Ket  ⊢ ⟪1 (kvec x), (lift sOne) (kvec y)⟫ = ⟪1 (kvec x), 1 (kvec y)⟫
  simp only [Module.End.one_apply, lift_kvec, inner_kvec]
  --> ⊢ ov x (y.comp sOne) = ov x y
  refine (ZY_congr (.prodCongr (.refl _) (Equiv.prodUnique _ _).symm) (fun ⟨_, _⟩ ⟨_, _⟩ => ?_) (by inserts)).symm
  --> x✝¹ x✝ : x.s.ι × y.s.ι;  fst✝¹ : x.s.ι;  snd✝¹ : y.s.ι;  fst✝ : x.s.ι;  snd✝ : y.s.ι
  --> ⊢ K x.s y.s (fst✝¹, snd✝¹) (fst✝, snd✝) = K x.s (y.comp sOne).s (((Equiv.refl x.s.ι).prodCongr (Equiv.prodUnique y.s.ι sOne.ι).symm) (fst✝¹, snd✝¹)) (((Equiv.refl x.s.ι).prodCongr (Equiv.prodUnique y.s.ι sOne.ι).symm) (fst✝, snd✝))
  simp [K, mpo, Fin.sum_univ_six, Fin.sum_univ_eight, one_δ, δ_pair, ch]

theorem lift_comp (a b : Seg) (x y : V) : ⟪y, lift (a.comp b) x⟫ = ⟪y, lift b (lift a x)⟫ := by
  refine extend 1 _ 1 (lift b * lift a) (fun x y => ?_) y x
  --> x y : Ket  ⊢ ⟪1 (kvec x), (lift (a.comp b)) (kvec y)⟫ = ⟪1 (kvec x), (lift b * lift a) (kvec y)⟫
  simp only [Module.End.one_apply, Module.End.mul_apply, lift_kvec, inner_kvec]
  --> ⊢ ov x (y.comp (a.comp b)) = ov x ((y.comp a).comp b)
  refine (ZY_congr (.prodCongr (.refl _) (Equiv.prodAssoc _ _ _)) (fun ⟨_, i⟩ ⟨_, j⟩ => ?_) (by inserts)).symm
  --> x✝¹ x✝ : x.s.ι × (y.s.ι × a.ι) × b.ι;  fst✝¹ : x.s.ι;  i : (y.s.ι × a.ι) × b.ι;  fst✝ : x.s.ι
  --> j : (y.s.ι × a.ι) × b.ι
  --> ⊢ K x.s ((y.comp a).comp b).s (fst✝¹, i) (fst✝, j) = K x.s (y.comp (a.comp b)).s (((Equiv.refl x.s.ι).prodCongr (Equiv.prodAssoc y.s.ι a.ι b.ι)) (fst✝¹, i)) (((Equiv.refl x.s.ι).prodCongr (Equiv.prodAssoc y.s.ι a.ι b.ι)) (fst✝, j))
  have e (t) : mpo (mpo y.s.W a.W) b.W 0 t i j = mpo y.s.W (mpo a.W b.W) 0 t (i.1.1, i.1.2, i.2) (j.1.1, j.1.2, j.2) := by
    simp only [mpo, of_apply, sum_mul, mul_sum, mul_assoc]; /-> ⊢ ∑ v, ∑ x, y.s.W 0 x i.1.1 j.1.1 * (a.W x v i.1.2 j.1.2 * b.W v t i.2 j.2) = ∑ x, ∑ x_1, y.s.W 0 x i.1.1 j.1.1 * (a.W x x_1 i.1.2 j.1.2 * b.W x_1 t i.2 j.2) -/ exact sum_comm
  simp [K, Matrix.sum_apply, e, one_δ, δ_pair, mul_assoc]

/-- Translation in time. -/
def delay (d : Fin 32) : Module.End ℝ V := linear fun x => kvec ⟨x.s, fun τ => x.Y (τ + d), x.par.imp fun _ h => ⟨h.1, fun _ => h.2 _⟩⟩

theorem delay_iso (d) (x y : V) : ⟪delay d x, delay d y⟫ = ⟪x, y⟫ :=
  extend _ _ 1 1 (fun x y => by simpa [delay, inner_kvec, ov] using ZY_shift _ (fun τ => x.Y τ ⊗ₖ y.Y τ) d) x y

def still : Submodule ℝ V where
  carrier := {x | ∀ d, delay d x = x}
  add_mem' := by simp +contextual
  zero_mem' := by simp
  smul_mem' := by simp +contextual

theorem vec_still (s) : vec s ∈ still := fun _ => linear_kvec ..

theorem lift_still (s x) (h : x ∈ still) : lift s x ∈ still := fun d => by
  --> ⊢ (delay d) ((lift s) x) = (lift s) x
  conv_rhs => rw [← h d]
  --> ⊢ (delay d) ((lift s) x) = (lift s) ((delay d) x)
  obtain ⟨s, a, rfl⟩ := spanned x
  --> s : Finset Ket;  a : Ket → ℝ;  h : ∑ i ∈ s, a i • kvec i ∈ still
  --> ⊢ (delay d) ((lift s✝) (∑ i ∈ s, a i • kvec i)) = (lift s✝) ((delay d) (∑ i ∈ s, a i • kvec i))
  simp [delay, lift, Ket.comp]

end
end Q
end
section

/-! A segment that passes on no coupling is a Hilbert-Schmidt operator, whose norm is the partition function of a ring.
A segment that passes on a little is close to one that passes on none. -/
namespace Q
noncomputable section
open Matrix Finset Filter Topology
open scoped Kronecker RealInnerProductSpace

def keep (μ : ℝ) (t : Fin 6) : ℝ := 1 - μ * if t.1 < 2 then 1 else if t.1 = 2 then 15 / 8 else 0

@[simp] theorem keep_zero : keep 0 = 1 := by ext; /-> x✝ : Fin 6  ⊢ keep 0 x✝ = 1 x✝ -/ simp [keep]

def odd (t) := sg (ch t)

/-- No flux, half a turn, or a quarter of a turn. -/
def tw (f : ℕ) (t : Fin 8) : Mat (Fin (f / 2 + 1)) := of fun i j => sg t ^ f * if f < 2 ∨ chg t = 0 then δ i j else chg t * (i - j : ℝ)

theorem tw_eq (f i j) : ∃ a b c, (tw f · i j) = ![a, a, b, c, a, b, c, a] ∧ (tw f · j i) = ![a, a, c, b, a, c, b, a] := by
  refine ⟨δ i j, tw f 2 i j, tw f 3 i j, ?_, ?_⟩ <;> ext t <;> fin_cases t <;> simp [tw, chg, sg, δ, eq_comm (a := i)]

theorem tw_rev (f t i j) : tw f t (.rev i) (.rev j) = tw f t j i := by simp [tw, δ, eq_comm (a := i), Nat.cast_sub (Fin.is_le _)]

def weld (μ : ℝ) (c : Fin 8 → ℝ) (x y : Fin 8 → Fin 8 → ℝ) : ℝ := c 0 * (x 0 1 * y 0 0 + x 0 0 * y 0 1) - ∑ t,
  (G t * c (ch t) / keep μ t * (x 0 (ch t) * y 0 (ch t)) + c 0 / (G t * keep μ t) * (x (ch t) 1 * y (ch t) 1))

/-- Two segments joined at both ends. -/
def ring (μ : ℝ) (f : ℕ) (x y : Seg) : Mat (x.ι × y.ι × Fin (f / 2 + 1)) :=
  of fun i j => weld μ (tw f · i.2.2 j.2.2) (x.W · · i.1 j.1) (y.W · · i.2.1 j.2.1)

theorem ring_comm (μ f) (x y : Seg) : Z (ring μ f x y) = Z (ring μ f y x) :=
  Z_congr ⟨fun i => (i.2.1, i.1, i.2.2), fun i => (i.2.1, i.1, i.2.2), fun _ => rfl, fun _ => rfl⟩ fun _ _ => by
    --> ⊢ ring μ f x y x✝¹ x✝ = ring μ f y x ({ toFun := fun i => (i.2.1, i.1, i.2.2), invFun := fun i => (i.2.1, i.1, i.2.2), left_inv := ⋯, right_inv := ⋯ } x✝¹) ({ toFun := fun i => (i.2.1, i.1, i.2.2), invFun := fun i => (i.2.1, i.1, i.2.2), left_inv := ⋯, right_inv := ⋯ } x✝)
    simp only [ring, weld, of_apply, Equiv.coe_fn_mk, mul_comm (x.W ..), add_comm (y.W 0 1 _ _ * _)]

theorem ring_symm (μ f) (x y : Seg) (i j) : ring μ f x y i j = ring μ f x y j i := by
  obtain ⟨a, b, c, e⟩ := tw_eq f i.2.2 j.2.2
  --> a b c : ℝ
  --> e : (fun x_1 => tw f x_1 i.2.2 j.2.2) = ![a, a, b, c, a, b, c, a] ∧ (fun x_1 => tw f x_1 j.2.2 i.2.2) = ![a, a, c, b, a, c, b, a]
  simp only [ring, of_apply, e]
  --> ⊢ (weld μ ![a, a, b, c, a, b, c, a] (fun x1 x2 => x.W x1 x2 i.1 j.1) fun x1 x2 => y.W x1 x2 i.2.1 j.2.1) = weld μ ![a, a, c, b, a, c, b, a] (fun x1 x2 => x.W x1 x2 j.1 i.1) fun x1 x2 => y.W x1 x2 j.2.1 i.2.1
  simp only [weld, x.symm _ _ i.1 j.1, y.symm _ _ i.2.1 j.2.1]
  simp [Fin.sum_univ_six, bar, ch, G, keep]; ring

abbrev mid (s : Seg) : Node := ⟨s.W 0 1, fun _ => 1, fun t => √(G t) • s.W 0 (ch t), fun t => (-1 / √(G t)) • s.W (ch t) 1⟩

def flux {n} (f) (b : Hist n) := path (fun _ => 1) fun τ t => (b τ t).elim 1 (tw f ∘ ch)

def net {n} (b : Hist n) : ℤ := ∑ τ, ∑ t, (b τ t).elim 0 (chg ∘ ch)

theorem zpow_total {K ι : Type} [Field K] {z : K} (h : z ≠ 0) (s : Finset ι) (f : ι → ℤ) : z ^ ∑ i ∈ s, f i = ∏ i ∈ s, z ^ f i := by
  induction s using cons_induction <;> simp [zpow_add₀, *]

theorem wt_odd {n} (b : Hist n) : wt odd b = (-1) ^ net b := by
  simp only [net, wt, zpow_total (neg_one_lt_zero (R := ℝ)).ne]
  --> ⊢ ∏ τ, ∏ t, (b τ t).elim 1 odd = ∏ x, ∏ i, (-1) ^ (b x i).elim 0 (chg ∘ ch)
  congr! 2 with τ _ t; rcases b τ t with _ | t; simp; /-> τ : Fin 32;  a✝¹ : τ ∈ univ;  t✝ : Fin n;  a✝ : t✝ ∈ univ;  t : Fin 6  ⊢ (some t).elim 1 odd = (-1) ^ (some t).elim 0 (chg ∘ ch) -/ fin_cases t <;> simp [odd, sg, chg, ch]

theorem flux_lt {n f} (b : Hist n) (h : f < 2) : flux f b = wt odd b ^ f := by
  have e (o : Option (Fin 6)) : o.elim 1 (tw f ∘ ch) = o.elim 1 odd ^ f • (1 : Mat _) := by cases o <;> ext <;> simp [tw, h, odd, one_δ]
  --> e : ∀ (o : Option (Fin 6)), o.elim 1 (tw f ∘ ch) = o.elim 1 odd ^ f • 1
  simp only [flux, e, path_scale]
  --> ⊢ ((∏ τ, ∏ t, (b τ t).elim 1 odd ^ f) * path (fun x => 1) fun τ t => 1) = wt odd b ^ f
  simp only [path, loop, List.ofFn_const, List.prod_replicate]
  --> ⊢ (∏ τ, ∏ t, (b τ t).elim 1 odd ^ f) * trace ((1 * 1 ^ n) ^ 32) = wt odd b ^ f
  simp [wt, prod_pow, Nat.div_eq_of_lt h]

theorem flux_sum {n} (b : Hist n) : ∑ f ∈ range 3, flux f b = if net b % 4 = 0 then 4 else 0 := by
  have this (φ : ℂ →ₐ[ℝ] Mat (Fin 2)) (z : _ → Fin n → ℂ) : path (fun _ => 1) (fun τ t => φ (z τ t)) = (φ (∏ τ, ∏ t, z τ t)).trace := by
    simp only [path, loop, ← List.prod_ofFn, map_list_prod, List.map_ofFn, Function.comp_def, one_mul]
  --> this : ∀ (φ : ℂ →ₐ[ℝ] Mat (Fin 2)) (z : Fin 32 → Fin n → ℂ), (path (fun x => 1) fun τ t => φ (z τ t)) = trace (φ (∏ τ, ∏ t, z τ t))
  have e (t : Option (Fin 6)) : t.elim 1 (tw 2 ∘ ch) = Algebra.leftMulMatrix Complex.basisOneI (Complex.I ^ t.elim 0 (chg ∘ ch)) := by
    rcases t with _ | t; /-> ⊢ none.elim 1 (tw 2 ∘ ch) = (Algebra.leftMulMatrix Complex.basisOneI) (Complex.I ^ none.elim 0 (chg ∘ ch)) -/ simp
    --> t : Fin 6  ⊢ (some t).elim 1 (tw 2 ∘ ch) = … (Complex.I ^ (some t).elim 0 (chg ∘ ch))
    fin_cases t <;> simp [funext_iff, tw, sg, chg, ch, δ, Algebra.leftMulMatrix_complex]
  simp only [sum_range_succ, flux.eq_1 2, e, this, flux_lt b two_pos, flux_lt b one_lt_two, wt_odd, ← zpow_total Complex.I_ne_zero, ← net.eq_1]
  --> ⊢ ∑ f ∈ range 0, flux f b + ((-1) ^ net b) ^ 0 + ((-1) ^ net b) ^ 1 + trace ((Algebra.leftMulMatrix Complex.basisOneI) (Complex.I ^ net b)) = if net b % 4 = 0 then 4 else 0
  rw [Complex.I_zpow_eq_zpow_mod, neg_one_zpow_eq_ite]
  --> ⊢ ∑ f ∈ range 0, flux f b + (if Even (net b) then 1 else -1) ^ 0 + (if Even (net b) then 1 else -1) ^ 1 + trace (… (Complex.I ^ (net b % 4))) = if net b % 4 = 0 then 4 else 0
  obtain e | e | e | e : net b % 4 = 0 ∧ net b % 2 = 0 ∨ net b % 4 = 1 ∧ net b % 2 = 1 ∨ net b % 4 = 2 ∧ net b % 2 = 0 ∨ net b % 4 = 3 ∧ net b % 2 = 1 := by omega
  all_goals simp only [Int.even_iff, e]; norm_num [Algebra.leftMulMatrix_complex, zpow_ofNat]

theorem lim_ring (μ f x y) : Tendsto (fun n => ∑ b, ∑ c, wt (keep μ)⁻¹ b * wt (keep μ)⁻¹ c * (mid x).feat n b c * ((mid y).feat n b c * flux f b))
    atTop (𝓝 (Z (ring μ f x y))) := by
  simp only [← feat_scale]
  --> ⊢ Tendsto (fun n => ∑ x_1, ∑ x_2, ((mid x).scale (keep μ)⁻¹ (keep μ)⁻¹).feat n x_1 x_2 * ((mid y).feat n x_1 x_2 * flux f x_1)) atTop (𝓝 (Z (ring μ f x y)))
  convert lim2 _ ⟨y.W 0 1 ⊗ₖ 1, fun _ => 1 ⊗ₖ 1, fun t => (mid y).B t ⊗ₖ tw f (ch t), fun t => (mid y).C t ⊗ₖ 1⟩ using 2
  · congr! 3 with b _ c
    --> b : Hist x✝;  a✝¹ : b ∈ univ;  c : Hist x✝;  a✝ : c ∈ univ
    --> ⊢ (mid y).feat x✝ b c * flux f b = { ι := y.ι × Fin (f / 2 + 1), fin := instFintypeProd y.ι (Fin (f / 2 + 1)), dec := fun a b => instDecidableEqProd a b, H := kroneckerMap (fun x1 x2 => x1 * x2) (y.W 0 1) 1, Y := fun x => kroneckerMap (fun x1 x2 => x1 * x2) 1 1, B := fun t => kroneckerMap (fun x1 x2 => x1 * x2) ((mid y).B t) (tw f (ch t)), C := fun t => kroneckerMap (fun x1 x2 => x1 * x2) ((mid y).C t) 1 }.feat x✝ b c
    refine (path_kron ..).symm.trans (congrArg _ (funext₂ fun τ t => ?_))
    --> τ : Fin 32;  t : Fin x✝
    --> ⊢ kroneckerMap (fun x1 x2 => x1 * x2) ((mid y).step (√(4⁻¹ / ↑x✝)) (b τ t) (c τ t)) ((b τ t).elim 1 (tw f ∘ ch)) = ….step (√(4⁻¹ / ↑x✝)) (b τ t) (c τ t)
    cases b τ t <;> cases c τ t <;> ext <;> simp [Node.step, one_δ, δ_pair, sub_mul, mul_assoc]
  --> ⊢ Z (ring μ f x y) = Z2 … { ι := y.ι × Fin (f / 2 + 1), fin := instFintypeProd y.ι (Fin (f / 2 + 1)), dec := fun a b => instDecidableEqProd a b, H := kroneckerMap (fun x1 x2 => x1 * x2) (y.W 0 1) 1, Y := fun x => kroneckerMap (fun x1 x2 => x1 * x2) 1 1, B := fun t => kroneckerMap (fun x1 x2 => x1 * x2) ((mid y).B t) (tw f (ch t)), C := fun t => kroneckerMap (fun x1 x2 => x1 * x2) ((mid y).C t) 1 }
  simp only [Z2, one_kronecker_one, ZY_one]
  --> ⊢ Z (ring μ f x y) = Z (K2 … { ι := y.ι × Fin (f / 2 + 1), fin := …, dec := fun a b => instDecidableEqProd a b, H := …, Y := …, B := fun t => kroneckerMap (fun x1 x2 => x1 * x2) (√(G t) • y.W 0 (ch t)) (tw f (ch t)), C := fun t => kroneckerMap (fun x1 x2 => x1 * x2) ((-1 / √(G t)) • y.W (ch t) 1) 1 })
  refine congrArg Z (Matrix.ext fun _ _ => ?_)
  --> x✝¹ x✝ : x.ι × y.ι × Fin (f / 2 + 1)  ⊢ ring μ f x y x✝¹ x✝ = K2 … … x✝¹ x✝
  simp [K2, ring, weld, one_δ, δ_pair, Matrix.sum_apply, tw.eq_1 _ 0, chg, sg]
  refine congrArg₂ _ (by ring) (sum_congr rfl fun t _ => ?_)
  --> t : Fin 6;  x✝ : t ∈ univ  ⊢ (long)
  conv_lhs => rw [← Real.sq_sqrt (G_pos t).le]
  generalize √(G t) = g; /-> g : ℝ  ⊢ (long) -/ ring

def Leaks (m : ℝ) (s : Seg) : Prop := ∀ u t i j, s.W (ch u) (ch t) i j = if ch u = bar (ch t) then -front m 0 t ^ 2 * δ i j else 0

variable {m r κ : ℝ} {s : Seg}

theorem Z3_mid (hs : Leaks m s) (x y : Ket) :
    Z3 (y.tip false m 1) (mid s) (x.tip true (-m) 1) = ov y (x.comp s) := by
  refine ZY_congr (.prodCongr (.refl y.s.ι) (Equiv.prodComm s.ι x.s.ι)) (fun ⟨i, i', i''⟩ ⟨j, j', j''⟩ => ?_) (by inserts)
  --> x✝¹ x✝ : y.s.ι × s.ι × x.s.ι;  i : y.s.ι;  i' : s.ι;  i'' : x.s.ι;  j : y.s.ι;  j' : s.ι;  j'' : x.s.ι
  --> ⊢ K3 (Ket.tip false m 1 y) (mid s) (Ket.tip true (-m) 1 x) 1 1 1 (i, i', i'') (j, j', j'') = K y.s (x.comp s).s (((Equiv.refl y.s.ι).prodCongr (Equiv.prodComm s.ι x.s.ι)) (i, i', i'')) (((Equiv.refl y.s.ι).prodCongr (Equiv.prodComm s.ι x.s.ι)) (j, j', j''))
  have e (t) (c : ℝ) : (∑ u, if ch u = bar (ch t) then x.s.W 0 (ch u) i'' j'' * c else 0) = x.s.W 0 (bar (ch t)) i'' j'' * c := by
    fin_cases t <;> simp [Fin.sum_univ_six, ch, bar]
  simp [K3, K, mpo, sum_ch, hs _, Matrix.sum_apply, one_δ, δ_pair, -mul_neg, e, show ∀ t, front 1 1 t = 1 by simp [front]]
  rw [← sub_eq_zero]
  trans ∑ t, ((G t * -front m 0 t - √(G t) * √(G t) * front (-m) 0 t) * front m 0 t * y.s.W 0 (ch t) i j *
    x.s.W 0 (bar (ch t)) i'' j'' * δ i' j' + (G t - √(G t) * √(G t)) *
    y.s.W 0 (ch t) i j * s.W 0 (ch t) i' j' * δ i'' j'' -
    (1 - √(G t) / √(G t)) * δ i j * s.W (ch t) 1 i' j' * x.s.W 0 (ch t) i'' j'')
  · simp only [Fin.sum_univ_six]; ring
  --> ⊢ ∑ t, ((G t * -front m 0 t - √(G t) * √(G t) * front (-m) 0 t) * front m 0 t * y.s.W 0 (ch t) i j * x.s.W 0 (bar (ch t)) i'' j'' * δ i' j' + (G t - √(G t) * √(G t)) * y.s.W 0 (ch t) i j * s.W 0 (ch t) i' j' * δ i'' j'' - (1 - √(G t) / √(G t)) * δ i j * s.W (ch t) 1 i' j' * x.s.W 0 (ch t) i'' j'') = 0
  refine sum_eq_zero fun t _ => ?_
  --> t : Fin 6;  x✝ : t ∈ univ
  --> ⊢ (G t * -front m 0 t - √(G t) * √(G t) * front (-m) 0 t) * front m 0 t * y.s.W 0 (ch t) i j * x.s.W 0 (bar (ch t)) i'' j'' * δ i' j' + (G t - √(G t) * √(G t)) * y.s.W 0 (ch t) i j * s.W 0 (ch t) i' j' * δ i'' j'' - (1 - √(G t) / √(G t)) * δ i j * s.W (ch t) 1 i' j' * x.s.W 0 (ch t) i'' j'' = 0
  unfold front; /-> ⊢ (((G t * -if ↑t < 3 then m else 0) - √(G t) * √(G t) * if ↑t < 3 then -m else 0) * if ↑t < 3 then m else 0) * y.s.W 0 (ch t) i j * x.s.W 0 (bar (ch t)) i'' j'' * δ i' j' + … - … = 0 -/ split <;> simp [(G_pos t).le, (G_pos t).ne']

theorem lim_mid (hs : Leaks m s) (x y) : Tendsto (fun n =>
    ∑ a, ∑ b, ∑ c, Φ false m 1 n a b y * ((mid s).feat n b c * Φ true (-m) 1 n a c x)) atTop (𝓝 (form y (lift s x))) := by
  simpa using lim_ext (fun n => ∑ a, ∑ b, ∑ c, (Φ false m 1 n a b).smulRight ((mid s).feat n b c • Φ true (-m) 1 n a c))
    (form.compl₂ (lift s)) (fun y x => by simpa [Φ, form, lift, ← Z3_mid hs] using lim3 _ _ _) y x

theorem Φ_zero (m π n a b x) : Φ π 0 1 n a b x = wt 0 a * Φ π m 1 n a b x := by
  obtain ⟨s, c, rfl⟩ := spanned x
  --> s : Finset Ket;  c : Ket → ℝ
  --> ⊢ (Φ π 0 1 n a b) (∑ i ∈ s, c i • kvec i) = wt 0 a * (Φ π m 1 n a b) (∑ i ∈ s, c i • kvec i)
  simp only [map_sum, map_smul, mul_sum, mul_smul_comm, Φ, linear_kvec]
  --> ⊢ ∑ x ∈ s, c x • (Ket.tip π 0 1 x).feat n a b = ∑ x ∈ s, c x • (wt 0 a * (Ket.tip π m 1 x).feat n a b)
  congr! 2 with x
  --> x : Ket;  a✝ : x ∈ s  ⊢ (Ket.tip π 0 1 x).feat n a b = wt 0 a * (Ket.tip π m 1 x).feat n a b
  simpa [Node.scale, Ket.tip, show ∀ t, front 0 0 t = 0 by simp [front]] using feat_scale (x.tip π m 1) 0 1 n a b

theorem Φ_neutral {m π n a b} (x) (h : (bif π then -1 else 1) * net a + net b ≠ 0) : Φ π m 1 n a b x = 0 := by
  obtain ⟨s, c, rfl⟩ := spanned x
  --> s : Finset Ket;  c : Ket → ℝ  ⊢ (Φ π m 1 n a b) (∑ i ∈ s, c i • kvec i) = 0
  simp only [map_sum, map_smul, Φ, linear_kvec, net, mul_sum, ← sum_add_distrib] at h ⊢
  --> h : ∑ x, ∑ x_1, ((bif π then -1 else 1) * (a x x_1).elim 0 (chg ∘ ch) + (b x x_1).elim 0 (chg ∘ ch)) ≠ 0
  --> ⊢ ∑ x ∈ s, c x • (Ket.tip π m 1 x).feat n a b = 0
  refine sum_eq_zero fun x _ => x.par.elim fun σ ⟨w, y⟩ => smul_eq_zero_of_right _ (graded_path y (fun τ t i j => ?_) h)
  --> x : Ket;  x✝¹ : x ∈ s;  σ : ℤ × (x.s.ι → ℤ)
  --> x✝ : Charged x.s.W σ ∧ ∀ (τ : Fin 32), Graded σ.2 0 (x.Y τ);  w : Charged x.s.W σ
  --> y : ∀ (τ : Fin 32), Graded σ.2 0 (x.Y τ);  τ : Fin 32;  t : Fin n;  i j : (Ket.tip π m 1 x).ι
  --> ⊢ (Ket.tip π m 1 x).step (√(4⁻¹ / ↑n)) (a τ t) (b τ t) i j ≠ 0 → σ.2 i = σ.2 j + ((bif π then -1 else 1) * (a τ t).elim 0 (chg ∘ ch) + (b τ t).elim 0 (chg ∘ ch))
  have e (t) : chg (bar t) = -chg t ∧ chg 0 = 0 ∧ chg 1 = 0 := by revert t; /-> t : Fin n  ⊢ ∀ (t : Fin 8), chg (bar t) = -chg t ∧ chg 0 = 0 ∧ chg 1 = 0 -/ decide
  replace w (t) := mt (w 0 t i j)
  --> w : ∀ (t : Fin 8), ¬σ.2 i = σ.2 j + (chg t - σ.1 * chg 0) → ¬x.s.W 0 t i j ≠ 0
  contrapose
  --> ⊢ ¬… → (Ket.tip π m 1 x).step (√(4⁻¹ / ↑n)) (a τ t) (b τ t) i j = 0
  cases a τ t <;> cases b τ t <;> cases π <;> simp [e 0] at w <;> simp +contextual [Node.step, e, e 0, w, one_apply]
  --> h : ∑ x, ∑ x_1, ((bif false then -1 else 1) * (a x x_1).elim 0 (chg ∘ ch) + (b x x_1).elim 0 (chg ∘ ch)) ≠ 0
  --> i j : (Ket.tip false m 1 x).ι;  w : ∀ (t : Fin 8), ¬σ.2 i = σ.2 j + chg t → x.s.W 0 t i j = 0
  --> ⊢ ¬σ.2 i = σ.2 j → ¬i = j
  all_goals exact mt (congrArg _)

theorem Φ_even (m n a b x) : wt odd a * wt odd b * Φ false m 1 n a b x = Φ false m 1 n a b x := by
  by_cases h : net a + net b = 0 <;> simp [wt_odd, ← zpow_add₀, h, Φ_neutral]

def weigh (π : Bool) (m : ℝ) (e q : Fin 6 → ℝ) (n : ℕ) : Form := ∑ a, ∑ b, (wt e a * wt q b) • (Φ π m 1 n a b).smulRight (Φ π m 1 n a b)

def Pays (q : Fin 6 → ℝ) (m α β κ : ℝ) : Prop :=
  ∀ n (b : Hist n), α * wt (q + 1 * front m 0) b + β * wt (q + odd * front m 0) b ≤ (α + β) * wt q b + κ

theorem leak (π) {q α β} (hκ : Pays q (m ^ 2) α β κ) (x) : ∃ u : ℕ → ℝ, Tendsto u atTop (𝓝 (α * 0 + β * 0 + κ * ⟪x, x⟫)) ∧
    ∀ n, ∑ a, (1 - wt 0 a) * (α + β * wt odd a) * ∑ b, wt q b * Φ π m 1 n a b x ^ 2 ≤ u n := by
  have l (e : Fin 6 → ℝ) (h : e 1 = e 0) := lim_ext (fun n => weigh π m e q n - weigh π m 0 (q + e * front (m ^ 2) 0) n) 0 (fun x y => by
    --> e : Fin 6 → ℝ;  h : e 1 = e 0;  x y : Ket
    --> ⊢ Tendsto (fun x_1 => ((weigh π m e q x_1 - weigh π m 0 (q + e * front (m ^ 2) 0) x_1) (kvec x)) (kvec y)) atTop (𝓝 ((0 (kvec x)) (kvec y)))
    have := (tip_merge π m q h x y ▸ lim2 _ _).sub (lim2 ((x.tip π m 1).scale 0 (q + e * front (m ^ 2) 0)) (y.tip π m 1))
    --> this : Tendsto (fun x_1 => ∑ a, ∑ b, ((Ket.tip π m 1 x).scale e q).feat x_1 a b * (Ket.tip π m 1 y).feat x_1 a b - ∑ a, ∑ b, ((Ket.tip π m 1 x).scale 0 (q + e * front (m ^ 2) 0)).feat x_1 a b * (Ket.tip π m 1 y).feat x_1 a b) atTop (𝓝 (Z2 ((Ket.tip π m 1 x).scale 0 (q + e * front (m ^ 2) 0)) (Ket.tip π m 1 y) - Z2 ((Ket.tip π m 1 x).scale 0 (q + e * front (m ^ 2) 0)) (Ket.tip π m 1 y)))
    simpa [weigh, Φ, feat_scale, mul_assoc] using this) x x
  --> l : ∀ (e : Fin 6 → ℝ), e 1 = e 0 → Tendsto (fun x_1 => ((weigh π m e q x_1 - weigh π m 0 (q + e * front (m ^ 2) 0) x_1) x) x) atTop (𝓝 ((0 x) x))
  refine ⟨_, (((l 1 rfl).const_mul α).add ((l odd rfl).const_mul β)).add ((lim_form π x x).const_mul κ), fun n => ?_⟩
  --> n : ℕ
  --> ⊢ … ≤ α * ((weigh π m 1 q n - weigh π m 0 (q + 1 * front (m ^ 2) 0) n) x) x + β * ((weigh π m odd q n - weigh π m 0 (q + odd * front (m ^ 2) 0) n) x) x + κ * ((pairing π 0 1 n) x) x
  simp [weigh, pairing, mul_sum, ← sum_sub_distrib, ← sum_add_distrib, Φ_zero m]
  gcongr with a _ b
  --> a : Hist n;  a✝¹ : a ∈ univ;  b : Hist n;  a✝ : b ∈ univ  ⊢ (long)
  have := mul_le_mul_of_nonneg_right (hκ n b) (sq_nonneg (Φ π m 1 n a b x))
  --> this : (α * wt (q + 1 * front (m ^ 2) 0) b + β * wt (q + odd * front (m ^ 2) 0) b) * (Φ π m 1 n a b) x ^ 2 ≤ ((α + β) * wt q b + κ) * (Φ π m 1 n a b) x ^ 2
  --> ⊢ (long)
  by_cases e : a = default <;> simp [e, wt_zero, -Pi.default_def] at this ⊢ <;> linarith only [this]

theorem triangle {α : Type} [Fintype α] {x y w p : α → ℝ} {K : α → α → ℝ} (hw : ∀ b, 0 < w b) (hp : ∀ b, p b = 1 ∨ p b = 0 ∧ y b = 0) (r0 : 0 ≤ r)
    (h : ∑ b, ∑ c, p b * K b c ^ 2 / w b / w c ≤ r ^ 2) : 2 * ∑ b, ∑ c, y b * (K b c * x c) ≤ r * ∑ b, w b * y b ^ 2 + r * ∑ b, w b * x b ^ 2 := by
  have n (x : α → ℝ) (b) := mul_nonneg (hw b).le (sq_nonneg (x b))
  --> n : ∀ (x : α → ℝ) (b : α), 0 ≤ w b * x b ^ 2
  have m (x) := sum_nonneg (s := univ) fun b _ => n x b
  --> m : ∀ (x : α → ℝ), 0 ≤ ∑ i, w i * x i ^ 2
  refine two_mul_le_add_of_sq_le_mul (mul_nonneg r0 (m y)) (mul_nonneg r0 (m x)) ?_
  --> ⊢ (∑ b, ∑ c, y b * (K b c * x c)) ^ 2 ≤ (r * ∑ b, w b * y b ^ 2) * (r * ∑ b, w b * x b ^ 2)
  have := m x; have := m y
  --> this✝ : 0 ≤ ∑ i, w i * x i ^ 2;  this : 0 ≤ ∑ i, w i * y i ^ 2
  grw [mul_mul_mul_comm, ← sq, ← h, sum_mul_sum]
  --> ⊢ (∑ b, ∑ c, y b * (K b c * x c)) ^ 2 ≤ (∑ b, ∑ c, p b * K b c ^ 2 / w b / w c) * ∑ i, ∑ j, w i * y i ^ 2 * (w j * x j ^ 2)
  simp only [← Fintype.sum_prod_type']
  --> ⊢ (∑ x_1, y x_1.1 * (K x_1.1 x_1.2 * x x_1.2)) ^ 2 ≤ (∑ x, p x.1 * K x.1 x.2 ^ 2 / w x.1 / w x.2) * ∑ x_1, w x_1.1 * y x_1.1 ^ 2 * (w x_1.2 * x x_1.2 ^ 2)
  refine sum_sq_le_sum_mul_sum_of_sq_le_mul _ ?_ ?_ ?_ <;> intro (b, c) _ <;> have := hw b <;> have := hw c <;>
    rcases hp b with e | e <;> simp only [e] <;> first | positivity | (apply le_of_eq; field_simp; try ring)

abbrev strip (l : Seg) : Seg where
  W u t := if 1 < u.1 ∧ 1 < t.1 then 0 else l.W u t
  symm u t i j := by
    --> ⊢ (if 1 < ↑u ∧ 1 < ↑t then 0 else l.W u t) i j = (if 1 < ↑(bar u) ∧ 1 < ↑(bar t) then 0 else l.W (bar u) (bar t)) j i
    simp only [(by decide : ∀ u, 1 < (bar u).1 ↔ 1 < u.1)]
    --> ⊢ (if 1 < ↑u ∧ 1 < ↑t then 0 else l.W u t) i j = (if 1 < ↑u ∧ 1 < ↑t then 0 else l.W (bar u) (bar t)) j i
    split; /-> h✝ : 1 < ↑u ∧ 1 < ↑t  ⊢ 0 i j = 0 j i -/ exacts [rfl, l.symm ..]
  par := l.par.imp fun σ h => fun u t => by beta_reduce; split; /-> h✝ : 1 < ↑u ∧ 1 < ↑t  ⊢ Graded σ.2 (chg t - σ.1 * chg u) 0 -/ exacts [by simp [Graded], h u t]
  col := by simp
  row := by simp

theorem strip_leaks (s) : Leaks 0 (strip s) := by simp [Leaks, front, (by decide : ∀ u, 1 < (ch u).1)]

/-- What passes through has a parity, and meets only the part of the strip with that parity. -/
theorem strip_near {μ α β} (hq : ∀ t, 0 < keep μ t) (hs : Leaks m s) (hκ : Pays (keep μ) (m ^ 2) α β κ) (h : ∀ e : ℝ, e = 1 ∨ e = -1 →
    0 ≤ α + β * e ∧ (Z (ring μ 0 (strip s) (strip s)) + e * Z (ring μ 1 (strip s) (strip s))) / 2 < (α + β * e) ^ 2) (x y) :
    2 * (⟪y, lift s x⟫ - ⟪y, lift (strip s) x⟫) ≤ κ * ⟪y, y⟫ + κ * ⟪x, x⟫ := by
  obtain ⟨u, u1, u2⟩ := leak false hκ y
  --> u : ℕ → ℝ;  u1 : Tendsto u atTop (𝓝 (α * 0 + β * 0 + κ * ⟪y, y⟫))
  --> u2 : ∀ (n : ℕ), ∑ a, (1 - wt 0 a) * (α + β * wt odd a) * ∑ b, wt (keep μ) b * (Φ false m 1 n a b) y ^ 2 ≤ u n
  obtain ⟨v, v1, v2⟩ := leak true (neg_sq m ▸ hκ) x
  --> v : ℕ → ℝ;  v1 : Tendsto v atTop (𝓝 (α * 0 + β * 0 + κ * ⟪x, x⟫))
  --> v2 : ∀ (n : ℕ), ∑ a, (1 - wt 0 a) * (α + β * wt odd a) * ∑ b, wt (keep μ) b * (Φ true (-m) 1 n a b) x ^ 2 ≤ v n
  have e : mid s = mid (strip s) := by simp [mid]
  have l (e) := lim_ring μ e (strip s) (strip s)
  --> l : ∀ (e : ℕ), Tendsto (fun n => ∑ b, ∑ c, wt (keep μ)⁻¹ b * wt (keep μ)⁻¹ c * (mid (strip s)).feat n b c * ((mid (strip s)).feat n b c * flux e b)) atTop (𝓝 (Z (ring μ e (strip s) (strip s))))
  replace l (e he) := (((l 0).add ((l 1).const_mul e)).div_const 2).eventually_le_const (h e he).2
  --> l : ∀ (e : ℝ), e = 1 ∨ e = -1 → ∀ᶠ (a : ℕ) in atTop, (∑ b, ∑ c, wt (keep μ)⁻¹ b * wt (keep μ)⁻¹ c * (mid (strip s)).feat a b c * ((mid (strip s)).feat a b c * flux 0 b) + e * ∑ b, ∑ c, wt (keep μ)⁻¹ b * wt (keep μ)⁻¹ c * (mid (strip s)).feat a b c * ((mid (strip s)).feat a b c * flux 1 b)) / 2 ≤ (α + β * e) ^ 2
  simp only [mul_zero, zero_add] at u1 v1
  --> u1 : Tendsto u atTop (𝓝 (κ * ⟪y, y⟫));  v1 : Tendsto v atTop (𝓝 (κ * ⟪x, x⟫))
  refine le_of_tendsto_of_tendsto (((lim_mid hs x y).sub (lim_mid (strip_leaks s) x y)).const_mul 2) (u1.add v1) ?_
  --> ⊢ (fun x_1 => 2 * (∑ a, ∑ b, ∑ c, (Φ false m 1 x_1 a b) y * ((mid s).feat x_1 b c * (Φ true (-m) 1 x_1 a c) x) - ∑ a, ∑ b, ∑ c, (Φ false 0 1 x_1 a b) y * ((mid (strip s)).feat x_1 b c * (Φ true (-0) 1 x_1 a c) x))) ≤ᶠ[atTop] fun x => u x + v x
  filter_upwards [l 1 (.inl rfl), l _ (.inr rfl)] with n l1 l2
  --> n : ℕ
  --> l1 : (∑ b, ∑ c, wt (keep μ)⁻¹ b * wt (keep μ)⁻¹ c * (mid (strip s)).feat n b c * ((mid (strip s)).feat n b c * flux 0 b) + 1 * ∑ b, ∑ c, wt (keep μ)⁻¹ b * wt (keep μ)⁻¹ c * (mid (strip s)).feat n b c * ((mid (strip s)).feat n b c * flux 1 b)) / 2 ≤ (α + β * 1) ^ 2
  --> l2 : (∑ b, ∑ c, wt (keep μ)⁻¹ b * wt (keep μ)⁻¹ c * (mid (strip s)).feat n b c * ((mid (strip s)).feat n b c * flux 0 b) + -1 * ∑ b, ∑ c, wt (keep μ)⁻¹ b * wt (keep μ)⁻¹ c * (mid (strip s)).feat n b c * ((mid (strip s)).feat n b c * flux 1 b)) / 2 ≤ (α + β * -1) ^ 2
  --> ⊢ 2 * (∑ a, ∑ b, ∑ c, (Φ false m 1 n a b) y * ((mid s).feat n b c * (Φ true (-m) 1 n a c) x) - ∑ a, ∑ b, ∑ c, (Φ false 0 1 n a b) y * ((mid (strip s)).feat n b c * (Φ true (-0) 1 n a c) x)) ≤ u n + v n
  grw [← u2, ← v2, ← sum_sub_distrib, mul_sum, ← sum_add_distrib, e]
  --> ⊢ ∑ i, 2 * (∑ b, ∑ c, (Φ false m 1 n i b) y * ((mid (strip s)).feat n b c * (Φ true (-m) 1 n i c) x) - ∑ b, ∑ c, (Φ false 0 1 n i b) y * ((mid (strip s)).feat n b c * (Φ true (-0) 1 n i c) x)) ≤ ∑ x_1, ((1 - wt 0 x_1) * (α + β * wt odd x_1) * ∑ b, wt (keep μ) b * (Φ false m 1 n x_1 b) y ^ 2 + (1 - wt 0 x_1) * (α + β * wt odd x_1) * ∑ b, wt (keep μ) b * (Φ true (-m) 1 n x_1 b) x ^ 2)
  refine sum_le_sum fun a _ => ?_
  --> a : Hist n;  x✝ : a ∈ univ
  --> ⊢ 2 * (∑ b, ∑ c, (Φ false m 1 n a b) y * ((mid (strip s)).feat n b c * (Φ true (-m) 1 n a c) x) - ∑ b, ∑ c, (Φ false 0 1 n a b) y * ((mid (strip s)).feat n b c * (Φ true (-0) 1 n a c) x)) ≤ (1 - wt 0 a) * (α + β * wt odd a) * ∑ b, wt (keep μ) b * (Φ false m 1 n a b) y ^ 2 + (1 - wt 0 a) * (α + β * wt odd a) * ∑ b, wt (keep μ) b * (Φ true (-m) 1 n a b) x ^ 2
  simp only [neg_zero, Φ_zero m false, Φ_zero (-m) true]
  --> ⊢ 2 * (… - ∑ x_1, ∑ x_2, wt 0 a * (Φ false m 1 n a x_1) y * ((mid (strip s)).feat n x_1 x_2 * (wt 0 a * (Φ true (-m) 1 n a x_2) x))) ≤ …
  by_cases z : a = default
  --> z : a = default
  · simp [z, -Pi.default_def]
  --> z : ¬a = default
  simp only [wt_zero z, zero_mul, sum_const_zero, sub_zero, one_mul]
  --> ⊢ 2 * … ≤ (α + β * wt odd a) * … + (α + β * wt odd a) * …
  have w (b : Hist n) : 0 < wt (keep μ) b ∧ (wt odd b = 1 ∨ wt odd b = -1) := (wt_count b).elim fun _ e => by
    --> b : Hist n;  x✝ : Fin 6 → ℕ;  e : ∀ (m : Fin 6 → ℝ), wt m b = ∏ i, m i ^ x✝ i
    --> ⊢ 0 < wt (keep μ) b ∧ (wt odd b = 1 ∨ wt odd b = -1)
    simp only [e, ← mul_self_eq_one_iff, ← prod_mul_distrib, ← mul_pow, odd, sg_sq, Pi.mul_apply]
    --> ⊢ 0 < ∏ i, keep μ i ^ x✝ i ∧ ∏ x, 1 ^ x✝ x = 1
    exact ⟨prod_pos fun t _ => pow_pos (hq t) _, by simp⟩
  refine triangle (p := fun b => (1 + wt odd a * wt odd b) / 2) (w · |>.1) (fun b => ?_) (h _ (w a).2).1 ?_
  --> b : Hist n
  --> ⊢ (1 + wt odd a * wt odd b) / 2 = 1 ∨ (1 + wt odd a * wt odd b) / 2 = 0 ∧ (Φ false m 1 n a b) y = 0
  · have := Φ_even m n a b y
    --> this : wt odd a * wt odd b * (Φ false m 1 n a b) y = (Φ false m 1 n a b) y
    rcases (w a).2 with p | p <;> rcases (w b).2 with q | q <;> simp [p, q] at this ⊢ <;> linarith only [this]
  --> ⊢ ∑ b, ∑ c, (1 + wt odd a * wt odd b) / 2 * (mid (strip s)).feat n b c ^ 2 / wt (keep μ) b / wt (keep μ) c ≤ (α + β * wt odd a) ^ 2
  rcases (w a).2 with p | p <;> rw [p] <;> [refine l1.trans' ?_; refine l2.trans' ?_] <;>
    simp only [mul_sum, sum_div, ← sum_add_distrib, pow_zero, pow_one, flux_lt _ two_pos, flux_lt _ one_lt_two, wt_inv] <;> gcongr 2 <;> exact le_of_eq (by ring)

theorem mixed {β γ : Type} [Fintype β] [Fintype γ] (c : β → ℝ) (s : β → Seg) (hs : ∀ k, Leaks 0 (s k)) (u v : γ → V) :
    2 * ∑ k, c k * ∑ i, ⟪u i, lift (s k) (v i)⟫ ≤
      ∑ k, ∑ l, ∑ f ∈ range 3, c k * c l / 4 * Z (ring 0 f (s k) (s l)) + ∑ i, ∑ j, ⟪u i, u j⟫ * ⟪v i, v j⟫ := by
  have z (π n a b x) (h : a ≠ default) : Φ π 0 1 n a b x = 0 := by rw [Φ_zero 0, wt_zero h, zero_mul]
  have l1 (π x y) : Tendsto (fun n => ∑ b, Φ π 0 1 n default b x * Φ π 0 1 n default b y) atTop (𝓝 ⟪x, y⟫) :=
    (lim_form π x y).congr fun n => by simp [pairing]; /-> π : Bool;  x y : V;  n : ℕ  ⊢ ∑ x_1, ∑ x_2, (Φ π 0 1 n x_1 x_2) x * (Φ π 0 1 n x_1 x_2) y = ∑ x_1, (Φ π 0 1 n (fun a a_1 => default) x_1) x * (Φ π 0 1 n (fun a a_1 => default) x_1) y -/ exact Fintype.sum_eq_single _ (by simp +contextual [z])
  have l2 (k l f) := lim_ring 0 f (s k) (s l)
  --> l2 : ∀ (k l : β) (f : ℕ), Tendsto (fun n => ∑ b, ∑ c, wt (keep 0)⁻¹ b * wt (keep 0)⁻¹ c * (mid (s k)).feat n b c * ((mid (s l)).feat n b c * flux f b)) atTop (𝓝 (Z (ring 0 f (s k) (s l))))
  simp only [pow_zero, keep_zero, inv_one, one_mul, wt_one, zero_add] at l2
  --> l2 : ∀ (k l : β) (f : ℕ), Tendsto (fun n => ∑ x, ∑ x_1, (mid (s k)).feat n x x_1 * ((mid (s l)).feat n x x_1 * flux f x)) atTop (𝓝 (Z (ring 0 f (s k) (s l))))
  have l3 (k i) := (lim_mid (hs k) (v i) (u i)).congr fun n =>
    Fintype.sum_eq_single default (by simp +contextual [z])
  --> l3 : ∀ (k : β) (i : γ), Tendsto (fun n => ∑ b, ∑ c, (Φ false 0 1 n default b) (u i) * ((mid (s k)).feat n b c * (Φ true (-0) 1 n default c) (v i))) atTop (𝓝 ((form (u i)) ((lift (s k)) (v i))))
  refine le_of_tendsto_of_tendsto'
    (.const_mul _ (tendsto_finsetSum _ fun k _ => .const_mul _ (tendsto_finsetSum _ fun i _ => l3 k i)))
    (.add (tendsto_finsetSum _ fun k _ => tendsto_finsetSum _ fun l _ => tendsto_finsetSum _ fun f _ => .const_mul _ (l2 k l f))
      (tendsto_finsetSum _ fun i _ => tendsto_finsetSum _ fun j _ => (l1 false _ _).mul (l1 true _ _))) fun n => ?_
  --> n : ℕ  ⊢ (long)
  have this (X Y : Hist n × Hist n → ℝ) : 2 * X ⬝ᵥ Y ≤ X ⬝ᵥ X + Y ⬝ᵥ Y := by
    simp only [dotProduct, mul_sum, ← sum_add_distrib]; /-> ⊢ ∑ i, 2 * (X i * Y i) ≤ ∑ x, (X x * X x + Y x * Y x) -/ exact sum_le_sum fun i _ => by linarith [sq_nonneg (X i - Y i)]
  specialize this (∑ k, c k • fun p => (mid (s k)).feat n p.1 p.2 * if net p.1 % 4 = 0 then 1 else 0)
    (∑ i, fun p => Φ false 0 1 n default p.1 (u i) * Φ true 0 1 n default p.2 (v i))
  simp only [sum_dotProduct, smul_dotProduct] at this
  simp only [dotProduct_sum, dotProduct_smul] at this
  simp only [sum_mul_sum (ι := Hist n), neg_zero]
  simp only [dotProduct, Fintype.sum_prod_type, smul_eq_mul, mul_sum, sum_comm (s := range 3)] at this ⊢
  simp only [← mul_sum (range 3), flux_sum]
  refine le_of_eq_of_le ?_ (this.trans_eq (congrArg₂ _ ?_ ?_)) <;> refine sum_congr rfl fun _ _ => sum_congr rfl fun _ _ => sum_congr rfl fun b _ => sum_congr rfl fun _ _ => ?_
  --> x✝⁶ : β;  x✝⁵ : x✝⁶ ∈ univ;  x✝⁴ : γ;  x✝³ : x✝⁴ ∈ univ;  b : Hist n;  x✝² : b ∈ univ;  x✝¹ : Hist n
  --> x✝ : x✝¹ ∈ univ
  --> ⊢ 2 * (c x✝⁶ * ((Φ false 0 1 n default b) (u x✝⁴) * ((mid (s x✝⁶)).feat n b x✝¹ * (Φ true 0 1 n default x✝¹) (v x✝⁴)))) = 2 * (c x✝⁶ * (((mid (s x✝⁶)).feat n b x✝¹ * if net b % 4 = 0 then 1 else 0) * ((Φ false 0 1 n default b) (u x✝⁴) * (Φ true 0 1 n default x✝¹) (v x✝⁴))))
  · split; /-> h✝ : net b % 4 = 0  ⊢ … = 2 * (c x✝⁶ * ((mid (s x✝⁶)).feat n b x✝¹ * 1 * …)) -/ ring
    --> h✝ : ¬net b % 4 = 0  ⊢ … = 2 * (c x✝⁶ * ((mid (s x✝⁶)).feat n b x✝¹ * 0 * …))
    rw [Φ_neutral (π := false) _ (by rw [show net default = 0 by simp [net, default]]; omega)]; /-> ⊢ 2 * (c x✝⁶ * (0 * …)) = 2 * (c x✝⁶ * ((mid (s x✝⁶)).feat n b x✝¹ * 0 * (0 * (Φ true 0 1 n default x✝¹) (v x✝⁴)))) -/ ring
  --> x✝⁶ : β;  x✝⁵ : x✝⁶ ∈ univ;  x✝⁴ : β;  x✝³ : x✝⁴ ∈ univ;  b : Hist n;  x✝² : b ∈ univ;  x✝¹ : Hist n
  --> x✝ : x✝¹ ∈ univ
  --> ⊢ c x✝⁶ * (c x✝⁴ * (((mid (s x✝⁶)).feat n b x✝¹ * if net b % 4 = 0 then 1 else 0) * ((mid (s x✝⁴)).feat n b x✝¹ * if net b % 4 = 0 then 1 else 0))) = c x✝⁶ * c x✝⁴ / 4 * ((mid (s x✝⁶)).feat n b x✝¹ * ((mid (s x✝⁴)).feat n b x✝¹ * if net b % 4 = 0 then 4 else 0))
  · split <;> ring
  --> x✝⁶ : γ;  x✝⁵ : x✝⁶ ∈ univ;  x✝⁴ : γ;  x✝³ : x✝⁴ ∈ univ;  b : Hist n;  x✝² : b ∈ univ;  x✝¹ : Hist n
  --> x✝ : x✝¹ ∈ univ
  --> ⊢ (Φ false 0 1 n default b) (u x✝⁶) * (Φ true 0 1 n default x✝¹) (v x✝⁶) * ((Φ false 0 1 n default b) (u x✝⁴) * (Φ true 0 1 n default x✝¹) (v x✝⁴)) = (Φ false 0 1 n default b) (u x✝⁶) * (Φ false 0 1 n default b) (u x✝⁴) * ((Φ true 0 1 n default x✝¹) (v x✝⁶) * (Φ true 0 1 n default x✝¹) (v x✝⁴))
  ring

theorem deflate {γ : Type} [Fintype γ] {n} (c : ℕ → ℝ) (s : ℕ → Seg) (hs : ∀ k < n, Leaks 0 (s k)) (u v : γ → V) (h0 : 0 < r)
    (h : ∑ k ∈ range n, ∑ l ∈ range n, ∑ f ∈ range 3, c k * c l / 4 * Z (ring 0 f (s k) (s l)) -
      2 * ∑ k ∈ range n, c k * ∑ i, ⟪u i, lift (s k) (v i)⟫ + ∑ i, ∑ j, ⟪u i, u j⟫ * ⟪v i, v j⟫ ≤ r ^ 2) (x y) :
    |∑ k ∈ range n, c k * ⟪y, lift (s k) x⟫ - ∑ i, ⟪u i, y⟫ * ⟪v i, x⟫| ≤ r * ‖x‖ * ‖y‖ := by
  refine abs_le_of_sq_le_sq ?_ (by positivity)
  --> ⊢ (∑ k ∈ range n, c k * ⟪y, (lift (s k)) x⟫ - ∑ i, ⟪u i, y⟫ * ⟪v i, x⟫) ^ 2 ≤ (r * ‖x‖ * ‖y‖) ^ 2
  suffices discrim (⟪x, x⟫ * ⟪y, y⟫) (-2 * (∑ k ∈ range n, c k * ⟪y, lift (s k) x⟫ - ∑ i, ⟪u i, y⟫ * ⟪v i, x⟫)) (r ^ 2) ≤ 0 by
    --> this : discrim (⟪x, x⟫ * ⟪y, y⟫) (-2 * (∑ k ∈ range n, c k * ⟪y, (lift (s k)) x⟫ - ∑ i, ⟪u i, y⟫ * ⟪v i, x⟫)) (r ^ 2) ≤ 0
    simp only [discrim, real_inner_self_eq_norm_sq] at this; /-> this : … ^ 2 - 4 * (‖x‖ ^ 2 * ‖y‖ ^ 2) * r ^ 2 ≤ 0 -/ linarith
  refine discrim_le_zero fun t => ?_
  --> t : ℝ  ⊢ 0 ≤ ⟪x, x⟫ * ⟪y, y⟫ * (t * t) + -2 * … * t + r ^ 2
  have := mixed (β := Fin n) (c ·) (s ·) (hs _ ·.2) (Option.elim · (t • y) u) (Option.elim · x v)
  --> this : 2 * ∑ k, c ↑k * ∑ i, ⟪i.elim (t • y) u, (lift (s ↑k)) (i.elim x v)⟫ ≤ ∑ k, ∑ l, ∑ f ∈ range 3, c ↑k * c ↑l / 4 * Z (ring 0 f (s ↑k) (s ↑l)) + ∑ i, ∑ j, ⟪i.elim (t • y) u, j.elim (t • y) u⟫ * ⟪i.elim x v, j.elim x v⟫
  simp only [Fintype.sum_option, Option.elim, real_inner_smul_left, real_inner_smul_right, sum_add_distrib, mul_add, mul_assoc t,
    mul_left_comm (c _) t, ← mul_sum, sum_range, real_inner_comm _ x, real_inner_comm (u _) y] at this h ⊢
  --> this : 2 * (t * ∑ i, c ↑i * ⟪y, (lift (s ↑i)) x⟫) + 2 * ∑ x, c ↑x * ∑ x_1, ⟪u x_1, (lift (s ↑x)) (v x_1)⟫ ≤ ∑ x, ∑ x_1, c ↑x * c ↑x_1 / 4 * ∑ i, Z (ring 0 (↑i) (s ↑x) (s ↑x_1)) + (t * (t * (⟪y, y⟫ * ⟪x, x⟫)) + t * ∑ x_1, ⟪u x_1, y⟫ * ⟪v x_1, x⟫ + (t * ∑ x_1, ⟪u x_1, y⟫ * ⟪v x_1, x⟫ + ∑ x, ∑ x_1, ⟪u x, u x_1⟫ * ⟪v x, v x_1⟫))
  --> h : ∑ i, ∑ i_1, c ↑i * c ↑i_1 / 4 * ∑ i_2, Z (ring 0 (↑i_2) (s ↑i) (s ↑i_1)) - 2 * ∑ i, c ↑i * ∑ i_1, ⟪u i_1, (lift (s ↑i)) (v i_1)⟫ + ∑ i, ∑ j, ⟪u i, u j⟫ * ⟪v i, v j⟫ ≤ r ^ 2
  --> ⊢ 0 ≤ ⟪x, x⟫ * ⟪y, y⟫ * (t * t) + -2 * (∑ i, c ↑i * ⟪y, (lift (s ↑i)) x⟫ - ∑ i, ⟪u i, y⟫ * ⟪v i, x⟫) * t + r ^ 2
  linarith

end
end Q
end
section

/-! Numbering finite types, and sums in fixed point. -/
namespace Q
noncomputable section
open Finset Numerics

macro "seal_tables" : command => `(attribute [local irreducible] FIX SSEC before sfirst LOC SORT ROW WANT SLEN LIST SCOL shead tpos COEF
  advised YV fmul)

theorem ite_one {p : Prop} [Decidable p] (h : (if p then 1 else 0) = 1) : p := by simpa using h

theorem and_one {p : Prop} {_ : Decidable p} {a} (h : a * (if p then 1 else 0) = 1) : a = 1 ∧ p := by split at h <;> simp_all

theorem sum_pairs (m n : ℕ) (f : ℕ → ℕ → ℝ) :
    ∑ i ∈ range m, ∑ j ∈ range n, f i j = ∑ k ∈ range (m * n), f (k / n) (k % n) := by
  simp only [sum_range, ← Fintype.sum_prod_type']
  exact (finProdFinEquiv.symm.sum_comp _).symm

theorem div_mod {j n : ℕ} (h : j < n) (i) : (i * n + j) / n = i ∧ (i * n + j) % n = j := (Nat.div_mod_unique h.pos).2 ⟨by ring, h⟩

theorem pair_lt {i j m n : ℕ} (a : i < m) (b : j < n) : i * n + j < m * n := by nlinarith

variable {ι κ : Type} {f : ι → ℕ} {g : κ → ℕ} {m n : ℕ}

def Enum (f : ι → ℕ) (n : ℕ) : Prop := ∃ e : ι ≃ Fin n, ∀ i, f i = e i

theorem enum_fin (n) : Enum (@Fin.val n) n := ⟨.refl _, fun _ => rfl⟩

theorem Enum.lt : Enum f n → ∀ i, f i < n | ⟨_, e⟩ => by simp [e]

theorem Enum.inj : Enum f n → ∀ i j, f i = f j ↔ i = j | ⟨_, e⟩ => by simp [e, Fin.val_inj]

theorem Enum.comp (p : κ ≃ ι) : Enum f n → Enum (fun i => f (p i)) n | ⟨a, e⟩ => ⟨p.trans a, fun _ => e _⟩

theorem Enum.prod : Enum f m → Enum g n → Enum (fun p : ι × κ => f p.1 * n + g p.2) (m * n)
  | ⟨a, x⟩, ⟨b, y⟩ => ⟨(a.prodCongr b).trans finProdFinEquiv, fun _ => by simp [x, y]; /-> ⊢ ↑(a x✝.1) * n + ↑(b x✝.2) = ↑(b x✝.2) + n * ↑(a x✝.1) -/ ring⟩

theorem Enum.sum [Fintype ι] (F : ℕ → ℝ) : Enum f n → ∑ i ∈ range n, F i = ∑ i, F (f i)
  | ⟨a, e⟩ => by simp [e, sum_range, ← a.sum_comp]

theorem sum_near {s : Finset ι} {a b e : ι → ℝ} (h : ∀ i ∈ s, |a i - b i| ≤ e i) : |∑ i ∈ s, a i - ∑ i ∈ s, b i| ≤ ∑ i ∈ s, e i :=
  dist_sum_sum_le_of_le (E := ℝ) s h

theorem range_near {a b : ℕ → ℝ} {e} (h : ∀ i < n, |a i - b i| ≤ e) : |∑ i ∈ range n, a i - ∑ i ∈ range n, b i| ≤ n * e :=
  (sum_near fun i hi => h i (mem_range.1 hi)).trans (by simp)

theorem fv_le {v} (h : v ≤ 2 ^ 59) : |fv v| ≤ 1 := by
  rify at h; rw [fv, abs_le]; /-> h : ↑v ≤ 2 ^ 59  ⊢ -1 ≤ ↑v / 288230376151711744 - 1 ∧ ↑v / 288230376151711744 - 1 ≤ 1 -/ constructor <;> linarith [v.cast_nonneg (α := ℝ)]

theorem cast_div (a b : ℕ) (h : 0 < b := by decide) : (a : ℝ) = b * (a / b : ℕ) + (a % b : ℕ) ∧ (0 : ℝ) ≤ (a % b : ℕ) ∧ (a % b : ℕ) < (b : ℝ) := by
  norm_cast; /-> ⊢ a = b * (a / b) + a % b ∧ 0 ≤ a % b ∧ a % b < b -/ simp [Nat.div_add_mod, Nat.mod_lt, h]

theorem fmul_near {c v} (hc : c ≤ 2 ^ 64) (hv : v ≤ 2 ^ 59) : |fmul c v / 144115188075855872 - 1 - fc c * fv v| ≤ (3 / 144115188075855872 : ℝ) := by
  have p : |fc c * fv v| ≤ 1 := by
    rify at hc; grw [abs_mul, fv_le hv, mul_one, fc, abs_le]; /-> hc : ↑c ≤ 2 ^ 64  ⊢ -1 ≤ ↑c / 9223372036854775808 - 1 ∧ ↑c / 9223372036854775808 - 1 ≤ 1 -/ constructor <;> linarith [c.cast_nonneg (α := ℝ)]
  obtain ⟨a, a0, a1⟩ := cast_div c 4294967296
  --> a : ↑c = ↑4294967296 * ↑(c / 4294967296) + ↑(c % 4294967296);  a0 : 0 ≤ ↑(c % 4294967296)
  --> a1 : ↑(c % 4294967296) < ↑4294967296
  obtain ⟨b, b0, b1⟩ := cast_div v 4294967296
  --> b : ↑v = ↑4294967296 * ↑(v / 4294967296) + ↑(v % 4294967296);  b0 : 0 ≤ ↑(v % 4294967296)
  --> b1 : ↑(v % 4294967296) < ↑4294967296
  have s (a b : ℕ) : ((a - b : ℕ) : ℝ) = if b ≤ (a : ℝ) then (a - b : ℝ) else 0 := by split <;> simp_all; /-> hc : c ≤ 18446744073709551616;  hv : v ≤ 576460752303423488;  p : |fc c| * |fv v| ≤ 1;  a : ↑c = 4294967296 * ↑(c / 4294967296) + ↑(c % 4294967296);  a1 : c % 4294967296 < 4294967296;  b : ↑v = 4294967296 * ↑(v / 4294967296) + ↑(v % 4294967296);  b1 : v % 4294967296 < 4294967296;  h✝ : a✝ < b✝  ⊢ a✝ - b✝ = 0 -/ omega
  rw [fmul, s, Nat.cast_add, Nat.cast_add, Nat.cast_sub (by omega)]
  have := And.intro (And.intro (cast_div c 64) (cast_div v 2))
    (And.intro (cast_div (c / 4294967296 * (v % 4294967296)) 4294967296) (cast_div (c % 4294967296 * (v / 4294967296)) 4294967296))
  push_cast [fc, fv, abs_le] at *
  --> hc : c ≤ 18446744073709551616;  hv : v ≤ 576460752303423488
  --> a : ↑c = 4294967296 * ↑(c / 4294967296) + ↑(c % 4294967296);  a1 : ↑(c % 4294967296) < 4294967296
  --> b : ↑v = 4294967296 * ↑(v / 4294967296) + ↑(v % 4294967296);  b1 : ↑(v % 4294967296) < 4294967296
  --> p : -1 ≤ (↑c / 9223372036854775808 - 1) * (↑v / 288230376151711744 - 1) ∧ (↑c / 9223372036854775808 - 1) * (↑v / 288230376151711744 - 1) ≤ 1
  --> ⊢ (long)
  split <;> constructor <;> linarith [congrArg₂ (· * ·) a b, mul_nonneg a0 b0, mul_lt_mul'' a1 b1 a0 b0]

theorem fmul_div {u v} (hu : u ≤ 2 ^ 59) (hv : v ≤ 2 ^ 59) (d : ℕ) (h : 0 < d := by decide) :
    |(fmul (32 * u) v / d : ℕ) * (d / 144115188075855872 : ℝ) - 1 - fv u * fv v| ≤ (d + 3 : ℝ) / 144115188075855872 := by
  have := abs_le.1 (fmul_near (c := 32 * u) (by omega) hv)
  --> this : -(3 / 144115188075855872) ≤ ↑(fmul (32 * u) v) / 144115188075855872 - 1 - fc (32 * u) * fv v ∧ ↑(fmul (32 * u) v) / 144115188075855872 - 1 - fc (32 * u) * fv v ≤ 3 / 144115188075855872
  rw [show fc (32 * u) = fv u by simp [fc, fv]; ring] at this
  --> this : -(3 / 144115188075855872) ≤ … - fv u * fv v ∧ … - fv u * fv v ≤ 3 / 144115188075855872
  rw [abs_le]; /-> ⊢ -((↑d + 3) / 144115188075855872) ≤ … ∧ ↑(fmul (32 * u) v / d) * (↑d / 144115188075855872) - 1 - fv u * fv v ≤ (↑d + 3) / 144115188075855872 -/ constructor <;> linarith [cast_div (fmul (32 * u) v) d h]

def chain (g : ℕ → ℕ → ℕ) (n j : ℕ) : ℕ → ℕ
  | 0 => 100
  | l + 1 => if n = j then 100 else g j (chain g n (j + 1) l)

theorem chain_eq {g} (S : ℕ → ℕ) (hg : ∀ j r, S j + g j r = S (j + 1) + r) (n j l) (h : j ≤ n) : S j + chain g n j l = S (min n (j + l)) + 100 := by
  fun_induction chain with
  --> ⊢ S j + 100 = S (min n (j + 0)) + 100
  | case1 j => simp [h]
  --> h : n ≤ n  ⊢ S n + 100 = S (min n (n + l✝.succ)) + 100
  | case2 => simp
  --> e : ¬n = j;  ih : j + 1 ≤ n → S (j + 1) + chain g n (j + 1) l = S (min n (j + 1 + l)) + 100
  --> ⊢ S j + g j (chain g n (j + 1) l) = S (min n (j + l.succ)) + 100
  | case3 j l e ih => rw [hg, ih (by omega), Nat.succ_add_eq_add_succ]

theorem chunks (s n) {F : ℕ → ℕ → ℕ} {f : ℕ → ℕ} (e : ∀ k j, F k j = f ((s + 1) * k + j)) :
    ∑ k ∈ range ((n + s) / (s + 1)), (chain (F k · + ·) (n - (s + 1) * k) 0 (s + 1) - 100) = ∑ i ∈ range n, f i := by
  refine (sum_range_induction _ (fun k => ∑ i ∈ range (min n ((s + 1) * k)), f i) (by simp) _ fun k hk => ?_).trans ?_
  --> k : ℕ;  hk : k < (n + s) / (s + 1)
  --> ⊢ ∑ i ∈ range (min n ((s + 1) * (k + 1))), f i = ∑ i ∈ range (min n ((s + 1) * k)), f i + …
  · have c := chain_eq (g := (F k · + ·)) (∑ j ∈ range ·, F k j) (by simp [sum_range_succ, add_assoc]) (n - (s + 1) * k) 0 (s + 1) (by simp)
    --> c : ∑ j ∈ range 0, F k j + chain (fun x1 x2 => F k x1 + x2) (n - (s + 1) * k) 0 (s + 1) = ∑ j ∈ range (min (n - (s + 1) * k) (0 + (s + 1))), F k j + 100
    rw [sum_range_zero, zero_add, zero_add] at c
    --> c : … = ∑ j ∈ range (min (n - (s + 1) * k) (s + 1)), F k j + 100
    rw [Nat.lt_div_iff_mul_lt (by simp), mul_comm] at hk
    --> hk : (s + 1) * k < n + s - (s + 1 - 1)
    rw [c, show min n ((s + 1) * (k + 1)) = (s + 1) * k + min (n - (s + 1) * k) (s + 1) by rw [mul_add]; omega, sum_range_add, min_eq_right (a := n) (by omega)]
    --> ⊢ ∑ x ∈ range ((s + 1) * k), f x + ∑ x ∈ range (min (n - (s + 1) * k) (s + 1)), f ((s + 1) * k + x) = ∑ i ∈ range ((s + 1) * k), f i + (∑ j ∈ range (min (n - (s + 1) * k) (s + 1)), F k j + 100 - 100)
    simp [e]
  --> ⊢ ∑ i ∈ range (min n ((s + 1) * ((n + s) / (s + 1)))), f i = ∑ i ∈ range n, f i
  have := Nat.lt_mul_div_succ (n + s) s.add_one_pos
  --> this : n + s < (s + 1) * ((n + s) / (s + 1) + 1)
  rw [min_eq_left (by linarith)]

/-- Removes the padding of kernel.py, and unrolls chains. -/
macro "unpad" l:(Lean.Parser.Tactic.location)? : tactic =>
  `(tactic| simp only [↓same, gt_iff_lt, lt_irrefl, false_and, and_false, ↓reduceIte, Nat.reduceAdd, chain, fmul] $(l)?)

theorem guarded (f : ℕ → ℕ) (i p z : ℕ) : (if p < i - 1 then if p < i then f p else z else 18446744073709552115) = if p < i - 1 then f p else 18446744073709552115 :=
  ite_congr rfl (fun _ => if_pos (by omega)) fun _ => rfl

def fsum (n : ℕ) (c v : ℕ → ℕ) : ℕ := ∑ k ∈ range n, fmul (c k) (v k) + 144115188075855872 - n * 144115188075855872

theorem fsum_near {c v : ℕ → ℕ} (p : 0 < 2 * fsum n c v) (h : ∀ k < n, c k ≤ 2 ^ 64 ∧ v k ≤ 2 ^ 59) :
    |fv (2 * fsum n c v) - ∑ k ∈ range n, fc (c k) * fv (v k)| ≤ n * (3 / 144115188075855872 : ℝ) := by
  refine le_of_eq_of_le ?_ (range_near fun k hk => (h k hk).elim fmul_near)
  --> ⊢ … = |∑ i ∈ range n, (↑(fmul (c i) (v i)) / 144115188075855872 - 1) - ∑ i ∈ range n, fc (c i) * fv (v i)|
  rw [fsum] at p ⊢
  --> p : 0 < 2 * (∑ k ∈ range n, fmul (c k) (v k) + 144115188075855872 - n * 144115188075855872)
  --> ⊢ |fv (2 * (∑ k ∈ range n, fmul (c k) (v k) + 144115188075855872 - n * 144115188075855872)) - ∑ k ∈ range n, fc (c k) * fv (v k)| = …
  rw [fv, Nat.cast_mul, Nat.cast_sub (by omega)]
  --> ⊢ |↑2 * (↑(∑ k ∈ range n, fmul (c k) (v k) + 144115188075855872) - ↑(n * 144115188075855872)) / 288230376151711744 - 1 - ∑ k ∈ range n, fc (c k) * fv (v k)| = …
  congr 2; simp [← sum_div]; /-> ⊢ 2 * (∑ x ∈ range n, ↑(fmul (c x) (v x)) + 144115188075855872 - ↑n * 144115188075855872) / 288230376151711744 - 1 = (∑ i ∈ range n, ↑(fmul (c i) (v i))) / 144115188075855872 - ↑n -/ ring

end
end Q
end
section

/-! The words of numerics.py, as segments. -/
namespace Q
noncomputable section
open Matrix Finset Numerics
open scoped RealInnerProductSpace

theorem nbar_eq : ∀ t : Fin 8, nbar t = bar t := by decide
theorem nsg_eq (t : Fin 8) : nsg t = sg t := rfl
theorem nG_eq (t : Fin 6) : nG t = G t := rfl
theorem ch_val : ∀ t : Fin 6, (ch t).1 = t + 2 := by decide
theorem bar_bar : ∀ t, bar (bar t) = t := by decide
theorem sg_bar (t) : sg (bar t) = sg t := by fin_cases t <;> rfl

theorem nket_eq (a) (u t : Fin 8) (i j) :
    nket a u t i j = if u = 1 ∨ t = 0 then δ u t * δ i j else if u = 0 then nbath a t i j else 0 := by
  simp only [nket, dl, δ, Fin.ext_iff]; /-> ⊢ (if ↑u = 1 ∨ ↑t = 0 then (if ↑u = ↑t then 1 else 0) * if i = j then 1 else 0 else if ↑u = 0 then nbath a (↑t) i j else 0) = if ↑u = ↑1 ∨ ↑t = ↑0 then (if ↑u = ↑t then 1 else 0) * if i = j then 1 else 0 else if ↑u = ↑0 then nbath a (↑t) i j else 0 -/ rfl

theorem bath_par (a) : Charged (fun u t => of fun i j : Fin (chi a + 1) => nket a u t i j) (1, fun i => charge a i) := fun u t i j => by
  --> ⊢ (fun u t => of fun i j => nket a ↑u ↑t ↑i ↑j) u t i j ≠ 0 → (1, fun i => ↑(charge a ↑i)).2 i = (1, fun i => ↑(charge a ↑i)).2 j + (chg t - (1, fun i => ↑(charge a ↑i)).1 * chg u)
  have : chg t = (t.1 % 3 / 2 : ℕ) - (nbar t % 3 / 2 : ℕ) := by revert t; /-> ⊢ ∀ (t : Fin 8), chg t = ↑(↑t % 3 / 2) - ↑(nbar ↑t % 3 / 2) -/ decide
  simp only [of_apply, nket_eq]
  --> ⊢ (if u = 1 ∨ t = 0 then δ u t * δ ↑i ↑j else if u = 0 then nbath a ↑t ↑i ↑j else 0) ≠ 0 → ↑(charge a ↑i) = ↑(charge a ↑j) + (chg t - 1 * chg u)
  split_ifs with _ h
  --> _ : u = 1 ∨ t = 0  ⊢ δ u t * δ ↑i ↑j ≠ 0 → ↑(charge a ↑i) = ↑(charge a ↑j) + (chg t - 1 * chg u)
  · simp +contextual [δ]
  --> _ : ¬(u = 1 ∨ t = 0);  h : u = 0
  --> ⊢ nbath a ↑t ↑i ↑j ≠ 0 → ↑(charge a ↑i) = ↑(charge a ↑j) + (chg t - 1 * chg u)
  · simp [h, nbath, dl, show chg 0 = 0 from rfl]; /-> ⊢ charge a ↑i + nbar ↑t % 3 / 2 = charge a ↑j + ↑t % 3 / 2 → ¬raw a ↑t ↑i ↑j + raw a (nbar ↑t) ↑j ↑i = 0 → ¬denom a = 0 → ↑(charge a ↑i) = ↑(charge a ↑j) + chg t -/ omega
  --> _ : ¬(u = 1 ∨ t = 0);  h : ¬u = 0  ⊢ 0 ≠ 0 → ↑(charge a ↑i) = ↑(charge a ↑j) + (chg t - 1 * chg u)
  simp

abbrev bath (a : ℕ) : Seg where
  ι := Fin (chi a + 1)
  W u t := of fun i j => nket a u t i j
  symm u t i j := by
    --> ⊢ of (fun i j => nket a ↑u ↑t ↑i ↑j) i j = of (fun i j => nket a ↑(bar u) ↑(bar t) ↑i ↑j) j i
    have e : ∀ u t, (bar u = 0 ↔ u = 0) ∧ (bar u = 1 ↔ u = 1) ∧ (bar t = 0 ↔ t = 0) ∧ (bar u = bar t ↔ u = t) := by decide
    simp only [of_apply, nket_eq, e u t, δ, eq_comm (a := i.1), nbath, nbar_eq, nsg_eq, sg_bar, bar_bar, add_comm (raw a t ..),
      dl, eq_comm (a := charge a i + _)]
  par := ⟨_, bath_par a⟩
  col u := by ext; rw [of_apply, nket_eq]; /-> i✝ j✝ : Fin (chi a + 1)  ⊢ (if u = 1 ∨ 0 = 0 then δ u 0 * δ ↑i✝ ↑j✝ else if u = 0 then nbath a ↑0 ↑i✝ ↑j✝ else 0) = (if u = 0 then 1 else 0) i✝ j✝ -/ by_cases h : u = 0 <;> simp [h, δ, one_apply, Fin.val_inj]
  row t := by ext; rw [of_apply, nket_eq]; /-> i✝ j✝ : Fin (chi a + 1)  ⊢ (if 1 = 1 ∨ t = 0 then δ 1 t * δ ↑i✝ ↑j✝ else if 1 = 0 then nbath a ↑t ↑i✝ ↑j✝ else 0) = (if t = 1 then 1 else 0) i✝ j✝ -/ by_cases h : t = 1 <;> simp [h, δ, one_apply, Fin.val_inj, eq_comm (b := t)]

def rest (w : ℕ) := min (w - 1) ((w - 1) / (2 - w % 2))

def word (w : ℕ) : Seg := if w = 0 then sOne else (if w % 2 = 1 then sJ else sT).comp (word (rest w))
decreasing_by unfold rest; /-> ⊢ min (w - 1) ((w - 1) / (2 - w % 2)) < w -/ omega

def piece (w : ℕ) : Seg := if w = 124 then strip (word w) else word w

abbrev Listed (w : ℕ) : Prop := w < 62 ∨ w = 94 ∨ w = 124

theorem piece_eq {w} (h : w < 62) : piece w = word w := if_neg (by omega)

theorem adj_adj : ∀ w < 126, wkey 0 (wkey 0 w) = w ∧ (w < 62 → wkey 0 w < 62) := by decide +kernel

def Rep (x : Seg) (n : ℕ) (f : ℕ → ℕ → ℕ → ℕ → ℝ) : Prop := ∃ e : x.ι ≃ Fin n, ∀ u t i j, x.W u t i j = f u t (e i) (e j)

theorem pair_equiv {ι κ : Type} {m n : ℕ} (e : ι ≃ Fin m) (f : κ ≃ Fin n) :
    ∃ g : ι × κ ≃ Fin (m * n), ∀ i, g i / n = e i.1 ∧ g i % n = f i.2 :=
  ⟨(e.prodCongr f).trans finProdFinEquiv, fun i => (Nat.div_mod_unique (f i.2).pos).2 ⟨rfl, (f i.2).2⟩⟩

theorem rep_letter (w) : Rep (if w % 2 = 1 then sJ else sT) (ldim (1 + w % 2)) (nletter (1 + w % 2)) := by
  rcases w.mod_two_eq_zero_or_one with e | e <;> rw [e]
  --> e : w % 2 = 0  ⊢ Rep (if 0 = 1 then sJ else sT) (ldim (1 + 0)) (nletter (1 + 0))
  · exact ⟨.refl _, fun _ _ _ _ => rfl⟩
  --> e : w % 2 = 1  ⊢ Rep (if 1 = 1 then sJ else sT) (ldim (1 + 1)) (nletter (1 + 1))
  · rw [if_pos rfl]; /-> ⊢ Rep sJ (ldim (1 + 1)) (nletter (1 + 1)) -/ exact ⟨.refl _, fun u t i j => by simp [Subsingleton.elim (α := Fin 1) i j]; /-> u t : Fin 8;  i j : sJ.ι  ⊢ mirror ↑u ↑t = nletter 2 ↑u ↑t ↑((Equiv.refl (Fin 1)) j) ↑((Equiv.refl (Fin 1)) j) -/ rfl⟩

theorem rep_word {w} (l : Listed w) : Rep (word w) (wdim w) (wmpo w) := by
  fun_induction word with
  | case1 =>
    --> l : Listed 0  ⊢ Rep sOne (wdim 0) (wmpo 0)
    have : wdim 0 = 1 := by rw [wdim]; /-> ⊢ (if 0 = 0 then 1 else ldim (1 + 0 % 2) * wdim (min (0 - 1) ((0 - 1) / (2 - 0 % 2)))) = 1 -/ rfl
    rw [this]
    --> ⊢ Rep sOne 1 (wmpo 0)
    refine ⟨.refl _, fun u t i j => ?_⟩
    --> u t : Fin 8;  i j : sOne.ι
    --> ⊢ sOne.W u t i j = wmpo 0 ↑u ↑t ↑((Equiv.refl sOne.ι) i) ↑((Equiv.refl sOne.ι) j)
    obtain rfl := Subsingleton.elim (α := Fin 1) j i
    --> ⊢ sOne.W u t j j = wmpo 0 ↑u ↑t ↑((Equiv.refl sOne.ι) j) ↑((Equiv.refl sOne.ι) j)
    rw [wmpo]; by_cases h : u = t <;> simp [this, h, dl, Fin.val_inj]
  | case2 w h ih =>
    --> h : ¬w = 0;  ih : Listed (rest w) → Rep (word (rest w)) (wdim (rest w)) (wmpo (rest w))
    --> ⊢ Rep ((if w % 2 = 1 then sJ else sT).comp (word (rest w))) (wdim w) (wmpo w)
    obtain ⟨f, hf⟩ := ih (by unfold rest Listed at *; rcases w.mod_two_eq_zero_or_one with e | e <;> simp [e] <;> omega)
    --> f : (word (rest w)).ι ≃ Fin (wdim (rest w))
    --> hf : ∀ (u t : Fin 8) (i j : (word (rest w)).ι), (word (rest w)).W u t i j = wmpo (rest w) ↑u ↑t ↑(f i) ↑(f j)
    obtain ⟨e, he⟩ := rep_letter w
    --> e : (if w % 2 = 1 then sJ else sT).ι ≃ Fin (ldim (1 + w % 2))
    --> he : ∀ (u t : Fin 8) (i j : (if w % 2 = 1 then sJ else sT).ι), (if w % 2 = 1 then sJ else sT).W u t i j = nletter (1 + w % 2) ↑u ↑t ↑(e i) ↑(e j)
    have := pair_equiv e f
    --> this : ∃ g, ∀ (i : (if w % 2 = 1 then sJ else sT).ι × (word (rest w)).ι), ↑(g i) / wdim (rest w) = ↑(e i.1) ∧ ↑(g i) % wdim (rest w) = ↑(f i.2)
    rw [← show wdim w = _ * wdim (rest w) from (wdim.eq_1 w).trans (if_neg h)] at this
    refine this.imp fun g hg u t i j => ?_
    --> g : ((if w % 2 = 1 then sJ else sT).comp (word (rest w))).ι ≃ Fin (wdim w)
    --> hg : ∀ (i : (if w % 2 = 1 then sJ else sT).ι × (word (rest w)).ι), ↑(g i) / wdim (rest w) = ↑(e i.1) ∧ ↑(g i) % wdim (rest w) = ↑(f i.2)
    --> u t : Fin 8;  i j : ((if w % 2 = 1 then sJ else sT).comp (word (rest w))).ι
    --> ⊢ ((if w % 2 = 1 then sJ else sT).comp (word (rest w))).W u t i j = wmpo w ↑u ↑t ↑(g i) ↑(g j)
    conv_rhs => rw [wmpo, if_neg (by unfold Listed at l; omega), if_neg h, sum_pairs, sum_range]
    --> ⊢ … = ∑ i_1, nletter (1 + w % 2) (↑u) (4 * (↑i_1 / 4) + ↑i_1 % 4) (↑(g i) / wdim (min (w - 1) ((w - 1) / (2 - w % 2)))) (↑(g j) / wdim (min (w - 1) ((w - 1) / (2 - w % 2)))) * wmpo (min (w - 1) ((w - 1) / (2 - w % 2))) (4 * (↑i_1 / 4) + ↑i_1 % 4) (↑t) (↑(g i) % wdim (min (w - 1) ((w - 1) / (2 - w % 2)))) (↑(g j) % wdim (min (w - 1) ((w - 1) / (2 - w % 2))))
    simp only [mpo, of_apply, he, hf, ← rest.eq_1, hg, Nat.div_add_mod]

theorem rep_piece {w} (l : Listed w) : Rep (piece w) (odim w) (nobj w) := by
  obtain ⟨b, c⟩ : w < 126 ∧ w ≠ 125 := by unfold Listed at l; /-> l : w < 62 ∨ w = 94 ∨ w = 124 -/ omega
  rw [piece, odim, if_pos b, if_neg c]
  --> ⊢ Rep (if w = 124 then strip (word w) else word w) (wdim w) (nobj w)
  split <;> rename_i e <;> refine (rep_word l).imp fun f hf u t i j => ?_ <;> rw [nobj, if_neg b.not_ge, if_neg c, ← hf] <;> simp only [e, true_and, false_and, if_false]
  --> e : w = 124;  f : (strip (word w)).ι ≃ Fin (wdim w)
  --> hf : ∀ (u t : Fin 8) (i j : (word w).ι), (word w).W u t i j = wmpo w ↑u ↑t ↑(f i) ↑(f j);  u t : Fin 8
  --> i j : (strip (word w)).ι
  --> ⊢ (if 1 < ↑u ∧ 1 < ↑t then 0 else (word w).W u t) i j = if 1 < ↑u ∧ 1 < ↑t then 0 else (word w).W u t i j
  split <;> rfl

/-- How much of each coupling passes through a word. -/
def pass (w : ℕ) (u t : Fin 6) : ℚ := if w = 0 then (if u = t then 1 else 0) else
  if w % 2 = 1 then (if u < 3 then -7 / 12 else -12 / 7) * pass (rest w) (![4, 3, 5, 1, 0, 2] u) t else
  if u < 3 then 7 / 20 * pass (rest w) (u + 3) t else 0
termination_by w
decreasing_by all_goals unfold rest; omega

theorem word_pass (w) (u t : Fin 6) : ∀ i j, (word w).W (ch u) (ch t) i j = pass w u t * δ i j := by
  fun_induction word w generalizing u with
  --> ⊢ ∀ (i j : sOne.ι), sOne.W (ch u) (ch t) i j = ↑(pass 0 u t) * δ i j
  | case1 => rw [pass]; /-> ⊢ ∀ (i j : sOne.ι), sOne.W (ch u) (ch t) i j = ↑(if 0 = 0 then if u = t then 1 else 0 else if 0 % 2 = 1 then (if u < 3 then -7 / 12 else -12 / 7) * pass (rest 0) (![4, 3, 5, 1, 0, 2] u) t else if u < 3 then 7 / 20 * pass (rest 0) (u + 3) t else 0) * δ i j -/ by_cases h : u = t <;> simp [h, one_δ, Fin.ext_iff (a := ch u), ch_val, Fin.val_inj]
  | case2 w h ih =>
    --> h : ¬w = 0
    --> ih : ∀ (u : Fin 6) (i j : (word (rest w)).ι), (word (rest w)).W (ch u) (ch t) i j = ↑(pass (rest w) u t) * δ i j
    --> ⊢ ∀ (i j : ((if w % 2 = 1 then sJ else sT).comp (word (rest w))).ι), ((if w % 2 = 1 then sJ else sT).comp (word (rest w))).W (ch u) (ch t) i j = ↑(pass w u t) * δ i j
    rw [pass, if_neg h]
    --> ⊢ ∀ (i j : …), … = ↑(if w % 2 = 1 then (if u < 3 then -7 / 12 else -12 / 7) * pass (rest w) (![4, 3, 5, 1, 0, 2] u) t else if u < 3 then 7 / 20 * pass (rest w) (u + 3) t else 0) * δ i j
    generalize e : ite (w % 2 = 1) sJ sT = x
    --> x : Seg;  e : (if w % 2 = 1 then sJ else sT) = x
    --> ⊢ ∀ (i j : (x.comp (word (rest w))).ι), (x.comp (word (rest w))).W (ch u) (ch t) i j = …
    simp [mpo, sum_ch, ih, δ_pair]
    --> ⊢ ∀ (a : x.ι) (b : (word (rest w)).ι) (a_1 : x.ι) (b_1 : (word (rest w)).ι), ∑ x_1, x.W (ch u) (ch x_1) a a_1 * (↑(pass (rest w) x_1 t) * δ b b_1) = ↑(if w % 2 = 1 then if u < 3 then -7 / 12 * … else -12 / 7 * pass (rest w) (![4, 3, 5, 1, 0, 2] u) t else …) * (δ a a_1 * δ b b_1)
    split_ifs at e with h <;> subst e
    --> h : w % 2 = 1
    --> ⊢ ∀ (a : sJ.ι) (b : (word (rest w)).ι) (a_1 : sJ.ι) (b_1 : (word (rest w)).ι), ∑ x, sJ.W (ch u) (ch x) a a_1 * (↑(pass (rest w) x t) * δ b b_1) = …
    · fin_cases u <;> simp [h, Fin.sum_univ_six, ch, mirror, mul_assoc]
    --> h : ¬w % 2 = 1
    --> ⊢ ∀ (a : sT.ι) (b : (word (rest w)).ι) (a_1 : sT.ι) (b_1 : (word (rest w)).ι), ∑ x, sT.W (ch u) (ch x) a a_1 * (↑(pass (rest w) x t) * δ b b_1) = …
    · fin_cases u <;> simp [h, Fin.sum_univ_six, ch, site, spin, δ]

abbrev Tight (w : ℕ) : Prop := w = 124 ∨ w = 94 ∨ w < 62 ∧ doubled w = 1

theorem Tight.listed {w} (h : Tight w) : Listed w := by tauto

theorem piece_leaks {w} (h : Tight w) : Leaks 0 (piece w) := by
  rw [Tight] at h; rw [piece]; split
  --> h : w = 124 ∨ w = 94 ∨ w < 62 ∧ doubled w = 1;  h✝ : w = 124  ⊢ Leaks 0 (strip (word w))
  · exact strip_leaks _
  --> h : w = 124 ∨ w = 94 ∨ w < 62 ∧ doubled w = 1;  h✝ : ¬w = 124  ⊢ Leaks 0 (word w)
  have : ∀ w < 95, w = 94 ∨ w < 62 ∧ doubled w = 1 → pass w = 0 := by decide +kernel
  simp [Leaks, word_pass, this w (by omega) (by omega), front]

theorem fifth_leaks : Leaks √0.07776 (word 124) := by
  have : ∀ u t, pass 124 u t = if ch u = bar (ch t) ∧ t.1 < 3 then -243 / 3125 else 0 := by decide +kernel
  intro u t i j
  --> u t : Fin 6;  i j : (word 124).ι
  --> ⊢ (word 124).W (ch u) (ch t) i j = if ch u = bar (ch t) then -front (√7776e-5) 0 t ^ 2 * δ i j else 0
  rw [word_pass, this, front, ite_and, ite_pow, Real.sq_sqrt (by norm_num)]; /-> ⊢ ↑(if ch u = bar (ch t) then if ↑t < 3 then -243 / 3125 else 0 else 0) * δ i j = if ch u = bar (ch t) then (-if ↑t < 3 then 7776e-5 else 0 ^ 2) * δ i j else 0 -/ split_ifs <;> norm_num

/-- The adjoint of the action of a word. -/
def co (w : ℕ) : Module.End ℝ V := if w = 0 then 1 else (if w % 2 = 1 then J else J * T * J) * co (rest w)
decreasing_by unfold rest; omega

@[simp] theorem co_zero (x) : co 0 x = x := by rw [co]; /-> ⊢ (if 0 = 0 then 1 else (if 0 % 2 = 1 then J else J * T * J) * co (rest 0)) x = x -/ rfl
theorem co_odd {w} (h : w % 2 = 1) (x) : co w x = J (co (w - 1) x) := by rw [co, if_neg (by omega)]; /-> ⊢ ((if w % 2 = 1 then J else J * T * J) * co (rest w)) x = J ((co (w - 1)) x) -/ simp [h, rest]
theorem co_even (w x) : co (2 * w + 2) x = J (T (J (co w x))) := by rw [co]; simp [rest]; congr 5; /-> ⊢ min (2 * w + 1) ((2 * w + 1) / 2) = w -/ omega
theorem co_one (x) : co 1 x = J x := by simp [co_odd]

theorem J_J (x y : V) : ⟪x, J (J y)⟫ = ⟪x, y⟫ := by rw [← J_symm, J_iso]
theorem T_adj (x y : V) : ⟪J (T (J x)), y⟫ = ⟪x, T y⟫ := by rw [T_symm, J_symm, J_iso]

theorem co_still (w) {x} (h : x ∈ still) : co w x ∈ still := by
  fun_induction co
  --> ⊢ 1 x ∈ still
  · exact h
  --> h✝ : ¬x✝ = 0;  ih1✝ : (co (rest x✝)) x ∈ still
  --> ⊢ ((if x✝ % 2 = 1 then J else J * T * J) * co (rest x✝)) x ∈ still
  split <;> repeat first | assumption | apply lift_still

theorem lift_word (w) (x y : V) : ⟪y, lift (word w) x⟫ = ⟪co w y, x⟫ := by
  fun_induction word w generalizing x with
  --> ⊢ ⟪y, (lift sOne) x⟫ = ⟪(co 0) y, x⟫
  | case1 => simp [lift_one]
  --> h : ¬w = 0;  ih : ∀ (x : V), ⟪y, (lift (word (rest w))) x⟫ = ⟪(co (rest w)) y, x⟫
  --> ⊢ ⟪y, (lift ((if w % 2 = 1 then sJ else sT).comp (word (rest w)))) x⟫ = ⟪(co w) y, x⟫
  | case2 w h ih => rw [lift_comp, ih, co.eq_1 w, if_neg h]; split; /-> h✝ : w % 2 = 1  ⊢ ⟪(co (rest w)) y, (lift sJ) x⟫ = ⟪(J * co (rest w)) y, x⟫ -/ exacts [(J_symm ..).symm, (T_adj ..).symm]

theorem co_flip (v) (x y : V) : ⟪co (wflip v) x, y⟫ = ⟪co v x, J y⟫ := by
  rw [wflip]; by_cases e : v % 2 = 1
  --> e : v % 2 = 1  ⊢ ⟪(co (v + 1 - 2 * (v % 2))) x, y⟫ = ⟪(co v) x, J y⟫
  · simp [co_odd e, J_iso, e]
  --> e : ¬v % 2 = 1  ⊢ ⟪(co (v + 1 - 2 * (v % 2))) x, y⟫ = ⟪(co v) x, J y⟫
  · rw [co_odd (by omega), J_symm]; congr 3; /-> ⊢ v + 1 - 2 * (v % 2) - 1 = v -/ omega

theorem co_step (v) (x y : V) : ⟪co (2 * wflip v + 2) x, y⟫ = ⟪J (T (co v x)), y⟫ := by rw [co_even, T_adj, co_flip, T_symm, J_symm]

theorem co_key (v w) (x y : V) : ⟪co (wkey v w) x, y⟫ = ⟪co v x, co w y⟫ := by
  fun_induction wkey with
  --> ⊢ ⟪(co v✝) x, y⟫ = ⟪(co v✝) x, (co 0) y⟫
  | case1 => simp
  --> h✝ : ¬w = 0;  e : w % 2 = 1
  --> ih : ⟪(co (wkey (wflip v) (w - 1))) x, y⟫ = ⟪(co (wflip v)) x, (co (w - 1)) y⟫
  --> ⊢ ⟪(co (wkey (wflip v) (w - 1))) x, y⟫ = ⟪(co v) x, (co w) y⟫
  | case2 v w _ e ih => rw [ih, co_flip, co_odd e]
  | case3 v w _ e ih =>
    --> h✝ : ¬w = 0;  e : ¬w % 2 = 1
    --> ih : ⟪(co (wkey (2 * wflip v + 3) (w / 2 - 1))) x, y⟫ = ⟪(co (2 * wflip v + 3)) x, (co (w / 2 - 1)) y⟫
    --> ⊢ ⟪(co (wkey (2 * wflip v + 3) (w / 2 - 1))) x, y⟫ = ⟪(co v) x, (co w) y⟫
    conv_rhs => rw [show w = 2 * (w / 2 - 1) + 2 by omega, co_even, real_inner_comm, T_adj, real_inner_comm]
    --> ⊢ ⟪(co (wkey (2 * wflip v + 3) (w / 2 - 1))) x, y⟫ = ⟪T ((co v) x), (co (w / 2 - 1)) y⟫
    rw [ih, co_odd (by omega), J_symm]; /-> ⊢ ⟪(co (2 * wflip v + 3 - 1)) x, J ((co (w / 2 - 1)) y)⟫ = ⟪T ((co v) x), (co (w / 2 - 1)) y⟫ -/ exact (co_step ..).trans (J_iso ..)

theorem co_framed (i w j) (x y : V) : ⟪co (framed i w j) x, y⟫ = ⟪co w (co (i % 2) x), co (j % 2) y⟫ := by
  rw [framed, co_key, real_inner_comm, co_key, real_inner_comm]

def slice (x : Seg) (i j : x.ι) : Mat (Fin 8) := of (x.W · · i j)

def Jm : Mat (Fin 8) := of fun u t => mirror u t

def Frames (A B : Mat (Fin 8)) (x y : Seg) : Prop := ∃ e : x.ι ≃ y.ι, ∀ i j, slice y (e i) (e j) = A * slice x i j * B

theorem slice_comp (x y : Seg) (i j) : slice (x.comp y) i j = slice x i.1 j.1 * slice y i.2 j.2 := rfl
theorem slice_J (i j) : slice sJ i j = Jm := by ext; /-> i✝ j✝ : Fin 8  ⊢ slice sJ i j i✝ j✝ = Jm i✝ j✝ -/ simp [slice, Jm, Subsingleton.elim (α := Fin 1) i j]
theorem slice_one (i j) : slice sOne i j = 1 := by refine Matrix.ext fun u t => ?_; /-> u t : Fin 8  ⊢ slice sOne i j u t = 1 u t -/ by_cases h : u = t <;> simp [slice, h, one_apply, show i = j from Subsingleton.elim (α := Fin 1) i j]
theorem Jm_sq : Jm * Jm = 1 := by
  refine Matrix.ext fun u t => ?_; simp only [Jm, Matrix.mul_apply, Fin.sum_univ_eight, of_apply, one_apply]
  --> u t : Fin 8
  --> ⊢ mirror ↑u ↑0 * mirror ↑0 ↑t + mirror ↑u ↑1 * mirror ↑1 ↑t + mirror ↑u ↑2 * mirror ↑2 ↑t + mirror ↑u ↑3 * mirror ↑3 ↑t + mirror ↑u ↑4 * mirror ↑4 ↑t + mirror ↑u ↑5 * mirror ↑5 ↑t + mirror ↑u ↑6 * mirror ↑6 ↑t + mirror ↑u ↑7 * mirror ↑7 ↑t = if u = t then 1 else 0
  fin_cases u <;> fin_cases t <;> simp [mirror] <;> norm_num

theorem frames_flip (v) : Frames Jm 1 (word v) (word (wflip v)) := by
  obtain ⟨v, rfl | rfl⟩ := v.even_or_odd' <;> simp [wflip] <;> rw [word.eq_1 (_ + 1)] <;> simp [rest]
  --> ⊢ Frames Jm 1 (word (2 * v)) (sJ.comp (word (2 * v)))
  · exact ⟨(Equiv.uniqueProd _ _).symm, by simp [slice_comp, slice_J]⟩
  --> ⊢ Frames Jm 1 (sJ.comp (word (2 * v))) (word (2 * v))
  · exact ⟨.uniqueProd _ _, by simp [slice_comp, slice_J, ← mul_assoc, Jm_sq]⟩

theorem frames_back {v} (h : v < 62) : Frames 1 Jm (word v) (word (framed 1 v 0)) := by
  have e : ∀ v < 62, if v < 2 then framed 1 v 0 = 1 - v else
    framed 1 v 0 ≠ 0 ∧ framed 1 v 0 % 2 = v % 2 ∧ rest (framed 1 v 0) = framed 1 (rest v) 0 ∧ rest v < v := by decide +kernel
  induction v using Nat.strong_induction_on with | _ v ih
  --> ih : ∀ m < v, m < 62 → Frames 1 Jm (word m) (word (framed 1 m 0))
  specialize e v h
  --> e : if v < 2 then framed 1 v 0 = 1 - v else framed 1 v 0 ≠ 0 ∧ framed 1 v 0 % 2 = v % 2 ∧ rest (framed 1 v 0) = framed 1 (rest v) 0 ∧ rest v < v
  split at e
  --> h✝ : v < 2;  e : framed 1 v 0 = 1 - v
  · have a : word 0 = sOne := by rw [word]; /-> ⊢ (if 0 = 0 then sOne else (if 0 % 2 = 1 then sJ else sT).comp (word (rest 0))) = sOne -/ rfl
    have b : word 1 = sJ.comp sOne := by rw [word, ← a]; /-> ⊢ (if 1 = 0 then word 0 else (if 1 % 2 = 1 then sJ else sT).comp (word (rest 1))) = sJ.comp (word 0) -/ rfl
    interval_cases v <;> simp [e, a, b] <;> exact ⟨by first | exact .uniqueProd _ _ | exact (Equiv.uniqueProd _ _).symm, by
      simp [slice_comp, slice_J, slice_one, Jm_sq]⟩
  --> h✝ : ¬v < 2
  --> e : framed 1 v 0 ≠ 0 ∧ framed 1 v 0 % 2 = v % 2 ∧ rest (framed 1 v 0) = framed 1 (rest v) 0 ∧ rest v < v
  obtain ⟨f, hf⟩ := ih _ e.2.2.2 (by omega)
  --> f : (word (rest v)).ι ≃ (word (framed 1 (rest v) 0)).ι
  --> hf : ∀ (i j : (word (rest v)).ι), slice (word (framed 1 (rest v) 0)) (f i) (f j) = 1 * slice (word (rest v)) i j * Jm
  rw [word, word.eq_1 (framed ..), if_neg (by omega), if_neg e.1, e.2.1, e.2.2.1]
  --> ⊢ Frames 1 Jm ((if v % 2 = 1 then sJ else sT).comp (word (rest v))) ((if v % 2 = 1 then sJ else sT).comp (word (framed 1 (rest v) 0)))
  exact ⟨.prodCongr (.refl _) f, by simp [slice_comp, hf, mul_assoc]⟩

theorem Frames.ring {A B x y x' y'} (h : A = Jm ∧ B = 1 ∨ A = 1 ∧ B = Jm) (f) (hx : Leaks 0 x) (hy : Leaks 0 y) :
    Frames A B x x' → Frames A B y y' → Z (ring 0 f x y) = Z (ring 0 f x' y') := by
  intro ⟨a, ha⟩ ⟨b, hb⟩
  --> a : x.ι ≃ x'.ι;  ha : ∀ (i j : x.ι), slice x' (a i) (a j) = A * slice x i j * B;  b : y.ι ≃ y'.ι
  --> hb : ∀ (i j : y.ι), slice y' (b i) (b j) = A * slice y i j * B
  simp [Leaks, Fin.forall_fin_succ, ch, front] at hx hy
  obtain ⟨rfl, rfl⟩ | ⟨rfl, rfl⟩ := h <;> [refine Z_congr (a.prodCongr (b.prodCongr (.refl _))) ?_; refine Z_congr (a.prodCongr (b.prodCongr Fin.revPerm)) ?_]
  --> ha : ∀ (i j : x.ι), slice x' (a i) (a j) = Jm * slice x i j * 1
  --> hb : ∀ (i j : y.ι), slice y' (b i) (b j) = Jm * slice y i j * 1
  --> ⊢ ∀ (i j : x.ι × y.ι × Fin (f / 2 + 1)), Q.ring 0 f x y i j = Q.ring 0 f x' y' ((a.prodCongr (b.prodCongr (Equiv.refl (Fin (f / 2 + 1))))) i) ((a.prodCongr (b.prodCongr (Equiv.refl (Fin (f / 2 + 1))))) j)
  all_goals
    intro i j
    replace ha (u t) : x'.W u t (a i.1) (a j.1) = _ := congrFun₂ (ha ..) u t
    replace hb (u t) : y'.W u t (b i.2.1) (b j.2.1) = _ := congrFun₂ (hb ..) u t
    obtain ⟨_, _, _, e⟩ := tw_eq f i.2.2 j.2.2
    simp [Q.ring, tw_rev, e, ha, hb]
    simp [weld, Matrix.mul_apply, slice, Jm, Fin.sum_univ_six, Fin.sum_univ_eight, ch, G, mirror, hx, hy]; ring

theorem ring_framed {v w i j} (f) (hv : v < 62 ∧ doubled v = 1) (hw : w < 62 ∧ doubled w = 1) (hi : i < 2) (hj : j < 2) : framed i v j < 62 ∧ framed i w j < 62 ∧
    Z (ring 0 f (word v) (word w)) = Z (ring 0 f (word (framed i v j)) (word (framed i w j))) := by
  have e : ∀ v < 62, framed 0 v 0 = v ∧ framed 0 v 1 = wflip v ∧ framed 1 v 1 = framed 1 (wflip v) 0 ∧ wflip v < 62 ∧ framed 1 v 0 < 62 ∧
    doubled (wflip v) = doubled v := by decide +kernel
  have l {v} (hv : v < 62 ∧ doubled v = 1) := piece_eq hv.1 ▸ piece_leaks (.inr (.inr hv))
  --> l : ∀ {v : ℕ}, v < 62 ∧ doubled v = 1 → Leaks 0 (word v)
  have a := (frames_flip v).ring (by simp) f (l hv) (l hw) (frames_flip w)
  --> a : Z (ring 0 f (word v) (word w)) = Z (ring 0 f (word (wflip v)) (word (wflip w)))
  have b {v w} (hv : v < 62 ∧ _) (hw : w < 62 ∧ _) := (frames_back hv.1).ring (by simp) f (l hv) (l hw) (frames_back hw.1)
  --> b : ∀ {v w : ℕ}, v < 62 ∧ doubled v = 1 → w < 62 ∧ doubled w = 1 → Z (ring 0 f (word v) (word w)) = Z (ring 0 f (word (framed 1 v 0)) (word (framed 1 w 0)))
  obtain ⟨z, hz⟩ : ∃ z : ℕ → ℕ → ℝ, ∀ v w, Z (ring 0 f (word v) (word w)) = z v w := ⟨_, fun _ _ => rfl⟩
  simp only [hz] at a b ⊢
  --> a : z v w = z (wflip v) (wflip w)
  --> b : ∀ {v w : ℕ}, v < 62 ∧ doubled v = 1 → w < 62 ∧ doubled w = 1 → z v w = z (framed 1 v 0) (framed 1 w 0)
  --> ⊢ framed i v j < 62 ∧ framed i w j < 62 ∧ z v w = z (framed i v j) (framed i w j)
  interval_cases i <;> interval_cases j <;> simp [e, hv, hw, ← a, ← b]

end
end Q
end
section

/-! The Chebyshev recursion with rounding errors gives the exponential of a symmetric matrix, provided that it stays bounded. -/
namespace Q
noncomputable section
open Matrix Finset Numerics

def tn (a : ℝ) : ℕ → ℝ
  | 0 => 1
  | 1 => a
  | k + 2 => 2 * a * tn a (k + 1) - tn a k

def slip {R : Type} [Ring R] (a : R) (s : ℕ → R) : ℕ → R
  | 0 => s 1 - a * s 0
  | k + 1 => s (k + 2) - a * s (k + 1) - a * s (k + 1) + s k

theorem tn_growth (a : ℝ) : ∃ g ≥ 1, (∀ k, |tn a k| ≤ g ^ k ∧ g ^ k ≤ 2 * |tn a k| + 1) ∧
    (∀ j, (2 * a) ^ j = ∑ i ∈ range (j + 1), j.choose i * tn a (j - 2 * i + (2 * i - j))) ∧
    ∀ s k, |s k - tn a k * s 0| ≤ ∑ l ∈ range k, g ^ l * ∑ j ∈ range (l + 1), |slip a s j| := by
  obtain ⟨z, w, p, e, w1⟩ : ∃ z w : ℂ, z * w = 1 ∧ a = (z + w) / 2 ∧ ‖w‖ ≤ 1 := by
    obtain ⟨b, hb⟩ := IsAlgClosed.exists_eq_mul_self (a * a - 1 : ℂ)
    --> b : ℂ;  hb : ↑a * ↑a - 1 = b * b
    have p : (a + b) * (a - b) = 1 := by linear_combination hb
    by_cases h : ‖a - b‖ ≤ 1
    --> h : ‖↑a - b‖ ≤ 1
    · exact ⟨_, _, p, by ring, h⟩
    --> h : ¬‖↑a - b‖ ≤ 1
    · exact ⟨_, _, mul_comm (a + b) _ ▸ p, by ring, by have := congrArg norm p; simp at this; /-> this : ‖↑a + b‖ * ‖↑a - b‖ = 1  ⊢ ‖↑a + b‖ ≤ 1 -/ nlinarith⟩
  have z1 : 1 ≤ ‖z‖ := by have := congrArg norm p; simp at this; /-> this : ‖z‖ * ‖w‖ = 1 -/ nlinarith [norm_nonneg z]
  have t (k) : tn a k = (z ^ k + w ^ k) / 2 := by
    fun_induction tn <;> simp [*]
    --> ih2✝ : ↑(tn a (k✝ + 1)) = (z ^ (k✝ + 1) + w ^ (k✝ + 1)) / 2
    --> ih1✝ : ↑(tn a k✝) = (z ^ k✝ + w ^ k✝) / 2
    --> ⊢ 2 * ((z + w) / 2) * ((z ^ (k✝ + 1) + w ^ (k✝ + 1)) / 2) - (z ^ k✝ + w ^ k✝) / 2 = (z ^ (k✝ + 1 + 1) + w ^ (k✝ + 1 + 1)) / 2
    rename_i k _ _; /-> ih2✝ : ↑(tn a (k + 1)) = (z ^ (k + 1) + w ^ (k + 1)) / 2;  ih1✝ : ↑(tn a k) = (z ^ k + w ^ k) / 2  ⊢ 2 * ((z + w) / 2) * ((z ^ (k + 1) + w ^ (k + 1)) / 2) - (z ^ k + w ^ k) / 2 = (z ^ (k + 1 + 1) + w ^ (k + 1 + 1)) / 2 -/ linear_combination (z ^ k + w ^ k) / 2 * p
  have n (x : ℝ) : |x| = ‖(x : ℂ)‖ := by simp
  refine ⟨‖z‖, z1, fun k => ?_, fun j => ?_, fun s => ?_⟩
  --> k : ℕ  ⊢ |tn a k| ≤ ‖z‖ ^ k ∧ ‖z‖ ^ k ≤ 2 * |tn a k| + 1
  · have a := norm_add_le (z ^ k) (w ^ k)
    --> e : ↑a✝ = (z + w) / 2;  t : ∀ (k : ℕ), ↑(tn a✝ k) = (z ^ k + w ^ k) / 2
    --> a : ‖z ^ k + w ^ k‖ ≤ ‖z ^ k‖ + ‖w ^ k‖  ⊢ |tn a✝ k| ≤ ‖z‖ ^ k ∧ ‖z‖ ^ k ≤ 2 * |tn a✝ k| + 1
    have b := norm_le_add_norm_add (z ^ k) (w ^ k)
    --> b : ‖z ^ k‖ ≤ ‖z ^ k + w ^ k‖ + ‖w ^ k‖
    rw [n, t]; simp at a b ⊢
    --> a : ‖z ^ k + w ^ k‖ ≤ ‖z‖ ^ k + ‖w‖ ^ k;  b : ‖z‖ ^ k ≤ ‖z ^ k + w ^ k‖ + ‖w‖ ^ k
    --> ⊢ ‖z ^ k + w ^ k‖ / 2 ≤ ‖z‖ ^ k ∧ ‖z‖ ^ k ≤ 2 * (‖z ^ k + w ^ k‖ / 2) + 1
    constructor <;> linarith [pow_le_one₀ (n := k) (norm_nonneg w) w1, one_le_pow₀ (n := k) z1]
  --> j : ℕ  ⊢ (2 * a) ^ j = ∑ i ∈ range (j + 1), ↑(j.choose i) * tn a (j - 2 * i + (2 * i - j))
  · have this (z w : ℂ) (p : z * w = 1) (i l) : z ^ i * w ^ l + w ^ i * z ^ l = z ^ (l - i + (i - l)) + w ^ (l - i + (i - l)) := by
      have q (k : ℕ) : z ^ k * w ^ k = 1 := by simp [← mul_pow, p]
      rcases le_total i l with h | h <;> obtain ⟨d, rfl⟩ := Nat.exists_eq_add_of_le h <;> simp
      --> d : ℕ;  h : i ≤ i + d  ⊢ z ^ i * w ^ (i + d) + w ^ i * z ^ (i + d) = z ^ d + w ^ d
      exacts [by linear_combination (z ^ d + w ^ d) * q i, by linear_combination (z ^ d + w ^ d) * q l]
    apply Complex.ofReal_injective; push_cast
    --> ⊢ (2 * ↑a) ^ j = ∑ x ∈ range (j + 1), ↑(j.choose x) * ↑(tn a (j - 2 * x + (2 * x - j)))
    rw [show (2 * a : ℂ) ^ j = ((z + w) ^ j + (w + z) ^ j) / 2 by rw [e]; ring_nf, add_pow, add_pow, ← sum_add_distrib, sum_div]
    --> ⊢ ∑ i ∈ range (j + 1), (z ^ i * w ^ (j - i) * ↑(j.choose i) + w ^ i * z ^ (j - i) * ↑(j.choose i)) / 2 = …
    refine sum_congr rfl fun i hi => ?_
    --> i : ℕ;  hi : i ∈ range (j + 1)  ⊢ … = ↑(j.choose i) * ↑(tn a (j - 2 * i + (2 * i - j)))
    rw [← add_mul, this z w p, t, show j - i - i + (i - (j - i)) = j - 2 * i + (2 * i - j) by simp at hi; omega]; /-> ⊢ (z ^ (j - 2 * i + (2 * i - j)) + w ^ (j - 2 * i + (2 * i - j))) * ↑(j.choose i) / 2 = ↑(j.choose i) * ((z ^ (j - 2 * i + (2 * i - j)) + w ^ (j - 2 * i + (2 * i - j))) / 2) -/ ring
  --> s : ℕ → ℝ
  --> ⊢ ∀ (k : ℕ), |s k - tn a k * s 0| ≤ ∑ l ∈ range k, ‖z‖ ^ l * ∑ j ∈ range (l + 1), |slip a s j|
  let f (k) : ℂ := (s k - tn a k * s 0 : ℝ)
  have d (k) : ‖f (k + 1) - w * f k‖ ≤ ‖z‖ ^ k * ∑ j ∈ range (k + 1), |slip a s j| := by
    induction k with
    --> ⊢ ‖f (0 + 1) - w * f 0‖ ≤ ‖z‖ ^ 0 * ∑ j ∈ range (0 + 1), |slip a s j|
    | zero => simp [f, tn, slip, n, -Complex.norm_real]
    | succ k ih =>
      --> ih : ‖f (k + 1) - w * f k‖ ≤ ‖z‖ ^ k * ∑ j ∈ range (k + 1), |slip a s j|
      --> ⊢ ‖f (k + 1 + 1) - w * f (k + 1)‖ ≤ ‖z‖ ^ (k + 1) * ∑ j ∈ range (k + 1 + 1), |slip a s j|
      rw [show f (k + 2) - w * f (k + 1) = z * (f (k + 1) - w * f k) + slip a s (k + 1) by
        simp [f, tn, slip, e]; linear_combination (s k - tn a k * s 0) * p, sum_range_succ _ (k + 1)]
      --> ⊢ ‖z * (f (k + 1) - w * f k) + ↑(slip a s (k + 1))‖ ≤ ‖z‖ ^ (k + 1) * (∑ x ∈ range (k + 1), |slip a s x| + |slip a s (k + 1)|)
      grw [norm_add_le, norm_mul, ih, ← n, mul_add, ← mul_assoc, ← pow_succ']
      --> ⊢ ‖z‖ ^ (k + 1) * ∑ j ∈ range (k + 1), |slip a s j| + |slip a s (k + 1)| ≤ ‖z‖ ^ (k + 1) * ∑ x ∈ range (k + 1), |slip a s x| + ‖z‖ ^ (k + 1) * |slip a s (k + 1)|
      gcongr; /-> ⊢ |slip a s (k + 1)| ≤ ‖z‖ ^ (k + 1) * |slip a s (k + 1)| -/ exact le_mul_of_one_le_left (abs_nonneg _) (one_le_pow₀ z1)
  intro k
  --> k : ℕ
  induction k with
  --> ⊢ |s 0 - tn a 0 * s 0| ≤ ∑ l ∈ range 0, ‖z‖ ^ l * ∑ j ∈ range (l + 1), |slip a s j|
  | zero => simp [tn]
  | succ k ih =>
    --> ih : |s k - tn a k * s 0| ≤ ∑ l ∈ range k, ‖z‖ ^ l * ∑ j ∈ range (l + 1), |slip a s j|
    --> ⊢ |s (k + 1) - tn a (k + 1) * s 0| ≤ ∑ l ∈ range (k + 1), ‖z‖ ^ l * ∑ j ∈ range (l + 1), |slip a s j|
    grw [sum_range_succ, ← ih, ← d, n, n, norm_le_norm_add_norm_sub' (f (k + 1)) (w * f k), norm_mul, w1, one_mul]

variable (h : Facts) {p d n : ℕ} {η : ℝ} (hp : p < NQ) (hd : d < SQ p 3) (η0 : 0 ≤ η)
  (hn : (SQ p 1 : ℝ) ^ 2 * (n * η) ≤ 1 / 4 ∧ 4 * n + 2 ≤ SG p 0 ^ SQ p 1)
include h hp hd η0 hn

theorem scalar_exp {a : ℝ} (v : ℕ → ℝ) (v0 : v 0 = 1) (v1 : |v (SQ p 1)| ≤ n * 1) (v2 : ∀ k < SQ p 1, |slip a v k| ≤ n * η) (s : ℕ → ℝ) :
    |∑ m ∈ range (sdeg p d), scoef p d m * s m - Real.exp (-srate p d) * Real.exp (srate p d * a) * s 0| ≤
      SG p 1 * |s 0| + ∑ m ∈ range (sdeg p d), |scoef p d m| * ∑ l ∈ range m, SG p 0 ^ l * ∑ j ∈ range (l + 1), |slip a s j| := by
  obtain ⟨g, g1, g2, g3, g4⟩ := tn_growth a
  --> g : ℝ;  g1 : g ≥ 1;  g2 : ∀ (k : ℕ), |tn a k| ≤ g ^ k ∧ g ^ k ≤ 2 * |tn a k| + 1
  --> g3 : ∀ (j : ℕ), (2 * a) ^ j = ∑ i ∈ range (j + 1), ↑(j.choose i) * tn a (j - 2 * i + (2 * i - j))
  --> g4 : ∀ (s : ℕ → ℝ) (k : ℕ), |s k - tn a k * s 0| ≤ ∑ l ∈ range k, g ^ l * ∑ j ∈ range (l + 1), |slip a s j|
  obtain ⟨-, D0, D1, γ, c⟩ := h.series p hp
  --> D0 : 0 < SQ p 1;  D1 : SQ p 1 < NX;  γ : 1 ≤ SG p 0
  --> c : ∀ d < SQ p 3, srate p d * SG p 0 / ↑(NX + 1) ≤ 1 / 2 ∧ ∑ m ∈ range NX, |bessel p d m - if m < sdeg p d then scoef p d m else 0| * SG p 0 ^ m + Real.exp (-srate p d) * ((srate p d * SG p 0) ^ NX / ↑NX.factorial * 2) ≤ SG p 1 ∧ ∑ m ∈ range (sdeg p d), |scoef p d m| * ∑ l ∈ range m, SG p 0 ^ l * ↑(l + 1) ≤ SG p 2
  obtain ⟨c1, c2, -⟩ := c d hd
  --> c1 : srate p d * SG p 0 / ↑(NX + 1) ≤ 1 / 2
  --> c2 : ∑ m ∈ range NX, |bessel p d m - if m < sdeg p d then scoef p d m else 0| * SG p 0 ^ m + Real.exp (-srate p d) * ((srate p d * SG p 0) ^ NX / ↑NX.factorial * 2) ≤ SG p 1
  have gγ : g ≤ SG p 0 := by
    refine le_of_pow_le_pow_left₀ D0.ne' (by positivity) ?_
    --> ⊢ g ^ SQ p 1 ≤ SG p 0 ^ SQ p 1
    have : _ ≤ ∑ l ∈ range (SQ p 1), g ^ SQ p 1 * ∑ j ∈ range (SQ p 1), n * η := (g4 v (SQ p 1)).trans (by
      --> ⊢ ∑ l ∈ range (SQ p 1), g ^ l * ∑ j ∈ range (l + 1), |slip a v j| ≤ ∑ l ∈ range (SQ p 1), g ^ SQ p 1 * ∑ j ∈ range (SQ p 1), ↑n * η
      gcongr ∑ _ ∈ _, g ^ ?_ * ?_ with l hl <;> rw [mem_range] at hl
      --> l : ℕ;  hl : l < SQ p 1  ⊢ l ≤ SQ p 1
      · exact hl.le
      --> l : ℕ;  hl : l < SQ p 1  ⊢ ∑ j ∈ range (l + 1), |slip a v j| ≤ ∑ j ∈ range (SQ p 1), ↑n * η
      · exact (sum_le_sum fun j hj => v2 j (by simp at hj; omega)).trans (by gcongr; /-> ⊢ l + 1 ≤ SQ p 1 -/ exact hl))
    --> this : |v (SQ p 1) - tn a (SQ p 1) * v 0| ≤ ∑ l ∈ range (SQ p 1), g ^ SQ p 1 * ∑ j ∈ range (SQ p 1), ↑n * η
    simp [v0] at this
    --> this : |v (SQ p 1) - tn a (SQ p 1)| ≤ ↑(SQ p 1) * (g ^ SQ p 1 * (↑(SQ p 1) * (↑n * η)))
    linarith [abs_sub_abs_le_abs_sub (tn a (SQ p 1)) (v (SQ p 1)), abs_sub_comm (tn a (SQ p 1)) (v (SQ p 1)), (g2 (SQ p 1)).2,
      mul_le_mul_of_nonneg_left hn.1 (by positivity : 0 ≤ g ^ SQ p 1)]
  have r0 : 0 ≤ srate p d := by unfold srate; /-> ⊢ 0 ≤ ↑(SQ p 0 * (SQ p 2 + d)) / 16 -/ positivity
  have y : |srate p d * a| ≤ srate p d * SG p 0 := by grw [abs_mul, abs_of_nonneg r0, show |a| ≤ _ from (g2 1).1, pow_one, gγ]
  have e := Complex.exp_bound' (x := (srate p d * a : ℝ)) (n := NX) (by grw [Complex.norm_real, Real.norm_eq_abs, y]; /-> ⊢ srate p d * SG p 0 / ↑NX.succ ≤ 1 / 2 -/ simpa using c1)
  --> e : ‖Complex.exp ↑(srate p d * a) - ∑ m ∈ range NX, ↑(srate p d * a) ^ m / ↑m.factorial‖ ≤ ‖↑(srate p d * a)‖ ^ NX / ↑NX.factorial * 2
  simp only [← Complex.ofReal_exp, ← Complex.ofReal_pow, ← Complex.ofReal_natCast, ← Complex.ofReal_div,
    ← Complex.ofReal_sum, ← Complex.ofReal_sub, Complex.norm_real, Real.norm_eq_abs] at e
  --> e : |Real.exp (srate p d * a) - ∑ i ∈ range NX, (srate p d * a) ^ i / ↑i.factorial| ≤ |srate p d * a| ^ NX / ↑NX.factorial * 2
  have b : ∑ m ∈ range NX, bessel p d m * tn a m = Real.exp (-srate p d) * ∑ j ∈ range NX, (srate p d * a) ^ j / j.factorial := by
    simp only [bessel, sum_mul, mul_sum, mul_assoc]
    --> ⊢ ∑ m ∈ range NX, ∑ x ∈ range NX, taylor p d x * (cheb x m * tn a m) = ∑ i ∈ range NX, Real.exp (-srate p d) * ((srate p d * a) ^ i / ↑i.factorial)
    rw [sum_comm]
    --> ⊢ ∑ y ∈ range NX, ∑ x ∈ range NX, taylor p d y * (cheb y x * tn a x) = …
    refine sum_congr rfl fun j hj => ?_
    --> j : ℕ;  hj : j ∈ range NX
    --> ⊢ ∑ x ∈ range NX, taylor p d j * (cheb j x * tn a x) = Real.exp (-srate p d) * ((srate p d * a) ^ j / ↑j.factorial)
    simp only [← mul_sum, cheb, div_mul_eq_mul_div, ← sum_div, sum_mul]
    --> ⊢ taylor p d j * ((∑ i ∈ range NX, ∑ i_1 ∈ range (j + 1), (if j - 2 * i_1 + (2 * i_1 - j) = i then ↑(j.choose i_1) else 0) * tn a i) / 2 ^ j) = …
    rw [sum_comm, sum_congr rfl fun i hi => ?_, ← g3, taylor, if_pos hd]
    --> ⊢ Real.exp (-srate p d) * (srate p d ^ j / ↑j.factorial) * ((2 * a) ^ j / 2 ^ j) = …
    · rw [mul_pow, mul_pow]; /-> ⊢ … * (2 ^ j * a ^ j / 2 ^ j) = Real.exp (-srate p d) * (srate p d ^ j * a ^ j / ↑j.factorial) -/ field_simp
    --> i : ℕ;  hi : i ∈ range (j + 1)
    --> ⊢ ∑ x ∈ range NX, (if j - 2 * i + (2 * i - j) = x then ↑(j.choose i) else 0) * tn a x = ↑(j.choose i) * tn a (j - 2 * i + (2 * i - j))
    · simp at hi hj ⊢; /-> hi : i ≤ j;  hj : j < NX  ⊢ NX ≤ j - 2 * i + (2 * i - j) → j.choose i = 0 ∨ tn a (j - 2 * i + (2 * i - j)) = 0 -/ omega
  have : |∑ m ∈ range (sdeg p d), scoef p d m * tn a m - Real.exp (-srate p d) * Real.exp (srate p d * a)| ≤ SG p 1 := by
    grw [← c2, ← y, ← e, abs_sub_comm, abs_sub_le _ (∑ m ∈ range NX, bessel p d m * tn a m), add_comm]
    --> ⊢ |∑ m ∈ range NX, bessel p d m * tn a m - …| + |… - ∑ m ∈ range NX, bessel p d m * tn a m| ≤ ∑ m ∈ range NX, |bessel p d m - if m < sdeg p d then scoef p d m else 0| * SG p 0 ^ m + Real.exp (-srate p d) * |Real.exp (srate p d * a) - ∑ i ∈ range NX, (srate p d * a) ^ i / ↑i.factorial|
    refine add_le_add ?_ (by simp [b, ← mul_sub])
    --> ⊢ |∑ m ∈ range NX, bessel p d m * tn a m - ∑ m ∈ range (sdeg p d), scoef p d m * tn a m| ≤ ∑ m ∈ range NX, |bessel p d m - if m < sdeg p d then scoef p d m else 0| * SG p 0 ^ m
    rw [show range (sdeg p d) = {m ∈ range NX | m < sdeg p d} by ext; simp [sdeg]; omega, sum_filter, ← sum_sub_distrib]
    --> ⊢ |∑ x ∈ range NX, (bessel p d x * tn a x - if x < sdeg p d then scoef p d x * tn a x else 0)| ≤ …
    refine (abs_sum_le_sum_abs ..).trans (sum_le_sum fun m _ => ?_)
    --> m : ℕ;  x✝ : m ∈ range NX
    --> ⊢ |bessel p d m * tn a m - if m < sdeg p d then scoef p d m * tn a m else 0| ≤ …
    grw [← gγ, ← (g2 m).1, ← abs_mul]; /-> ⊢ … ≤ |(bessel p d m - …) * tn a m| -/ simp [sub_mul]
  grw [← this, abs_sub_le _ ((∑ m ∈ range (sdeg p d), scoef p d m * tn a m) * s 0), ← sub_mul, abs_mul, add_comm,
    sum_mul, ← sum_sub_distrib, abs_sum_le_sum_abs]
  --> ⊢ |∑ m ∈ range (sdeg p d), scoef p d m * tn a m - …| * |s 0| + ∑ i ∈ range (sdeg p d), |scoef p d i * s i - scoef p d i * tn a i * s 0| ≤ |∑ m ∈ range (sdeg p d), scoef p d m * tn a m - Real.exp (-srate p d) * Real.exp (srate p d * a)| * |s 0| + …
  gcongr with m
  --> m : ℕ;  a✝ : m ∈ range (sdeg p d)  ⊢ |scoef p d m * s m - scoef p d m * tn a m * s 0| ≤ …
  grw [mul_assoc, ← mul_sub, abs_mul, g4]; /-> ⊢ |scoef p d m| * ∑ l ∈ range m, g ^ l * ∑ j ∈ range (l + 1), |slip a s j| ≤ … -/ gcongr

omit h hp hd η0 hn

def flat : Mat (Fin n) →ₗ[ℝ] EuclideanSpace ℝ (Fin n × Fin n) := ⟨⟨fun A => .toLp 2 fun p => A p.1 p.2, fun _ _ => rfl⟩, fun _ _ => rfl⟩

theorem flat_sq (A : Mat (Fin n)) : ‖flat A‖ ^ 2 = ∑ i, ∑ j, |A i j| ^ 2 := by
  rw [EuclideanSpace.norm_sq_eq, Fintype.sum_prod_type]; /-> ⊢ ∑ x, ∑ y, ‖(flat A).ofLp (x, y)‖ ^ 2 = ∑ i, ∑ j, |A i j| ^ 2 -/ rfl

theorem flat_mono {A B : Mat (Fin n)} (h : ∀ i j, |A i j| ≤ B i j) : ‖flat A‖ ≤ ‖flat B‖ := by
  rw [← sq_le_sq₀ (by simp) (by simp), flat_sq, flat_sq]; gcongr 3; /-> i : Fin n;  a✝¹ : i ∈ univ;  j : Fin n;  a✝ : j ∈ univ  ⊢ |A i j| ≤ |B i j| -/ exact (h ..).trans (le_abs_self _)

theorem flat_le {A : Mat (Fin n)} (η0 : 0 ≤ η) (h : ∀ i j, |A i j| ≤ η) : ‖flat A‖ ≤ n * η := by
  rw [← sq_le_sq₀ (by simp) (by positivity), flat_sq, show (n * η) ^ 2 = ∑ _ : Fin n, ∑ _ : Fin n, η ^ 2 by simp; /-> ⊢ (↑n * η) ^ 2 = ↑n * (↑n * η ^ 2) -/ ring]
  --> ⊢ ∑ i, ∑ j, |A i j| ^ 2 ≤ ∑ x, ∑ x, η ^ 2
  gcongr; /-> i : Fin n;  a✝¹ : i ∈ univ;  j : Fin n;  a✝ : j ∈ univ  ⊢ |A i j| ≤ η -/ apply h

include h hp hd η0 hn in
theorem matrix_exp {A : Mat (Fin n)} (hA : ∀ i j, A i j = A j i) (V : ℕ → Mat (Fin n)) (v0 : V 0 = 1)
    (v1 : ∀ i j, |V (SQ p 1) i j| ≤ 1) (v2 : ∀ k < SQ p 1, ∀ i j, |slip A V k i j| ≤ η) :
    ‖flat (∑ m ∈ range (sdeg p d), scoef p d m • V m - NormedSpace.exp (srate p d • (A - 1)))‖ ≤ SG p 1 * √n + SG p 2 * (n * η) := by
  obtain ⟨U, a, hU, e⟩ := spectral hA
  --> U : Mat (Fin n);  a : Fin n → ℝ;  hU : Uᵀ * U = 1;  e : A = U * diagonal a * Uᵀ
  obtain ⟨-, -, -, γ, c⟩ := h.series p hp
  --> γ : 1 ≤ SG p 0
  --> c : ∀ d < SQ p 3, srate p d * SG p 0 / ↑(NX + 1) ≤ 1 / 2 ∧ ∑ m ∈ range NX, |bessel p d m - if m < sdeg p d then scoef p d m else 0| * SG p 0 ^ m + Real.exp (-srate p d) * ((srate p d * SG p 0) ^ NX / ↑NX.factorial * 2) ≤ SG p 1 ∧ ∑ m ∈ range (sdeg p d), |scoef p d m| * ∑ l ∈ range m, SG p 0 ^ l * ↑(l + 1) ≤ SG p 2
  obtain ⟨-, c2, c3⟩ := c d hd
  --> c2 : ∑ m ∈ range NX, |bessel p d m - if m < sdeg p d then scoef p d m else 0| * SG p 0 ^ m + Real.exp (-srate p d) * ((srate p d * SG p 0) ^ NX / ↑NX.factorial * 2) ≤ SG p 1
  --> c3 : ∑ m ∈ range (sdeg p d), |scoef p d m| * ∑ l ∈ range m, SG p 0 ^ l * ↑(l + 1) ≤ SG p 2
  have hV := mul_eq_one_comm.1 hU
  --> hV : U * Uᵀ = 1
  have iso (B : Mat (Fin n)) : ‖flat (of fun i j => |(Uᵀ * B) i j|)‖ = ‖flat B‖ := by
    have this (B : Mat (Fin n)) : ∑ i, ∑ j, |B i j| ^ 2 = (Bᵀ * B).trace := by rw [sum_comm]; /-> ⊢ ∑ y, ∑ x, |B x y| ^ 2 = (Bᵀ * B).trace -/ simp [trace, Matrix.mul_apply, sq]
    rw [← sq_eq_sq₀ (by simp) (by simp)]
    --> ⊢ ‖flat (of fun i j => |(Uᵀ * B) i j|)‖ ^ 2 = ‖flat B‖ ^ 2
    simp only [flat_sq, of_apply, abs_abs, this, transpose_mul, transpose_transpose, ← mul_assoc]; /-> ⊢ (Bᵀ * U * Uᵀ * B).trace = (Bᵀ * B).trace -/ rw [mul_assoc _ U, hV, mul_one]
  have eig (B : Mat (Fin n)) (i j) : (Uᵀ * (A * B)) i j = a i * (Uᵀ * B) i j := by simp [e, ← mul_assoc, hU]; /-> ⊢ (diagonal a * Uᵀ * B) i j = a i * (Uᵀ * B) i j -/ simp [mul_assoc]
  have sl (f : Mat (Fin n) →+ ℝ) (a) (e : ∀ B, f (A * B) = a * f B) (k) : slip a (fun k => f (V k)) k = f (slip A V k) := by
    cases k <;> simp [slip, e]
  have q (B : Mat (Fin n)) (c) (b : ∀ i j, |B i j| ≤ c) (u) : |(Uᵀ * (B * U)) u u| ≤ n * c := by
    have e : ∑ i, U i u ^ 2 = 1 := by simpa [Matrix.mul_apply, sq] using congrFun₂ hU u u
    rw [show n * c = ∑ i, ∑ j, c * ((U i u ^ 2 + U j u ^ 2) / 2) by simp [← mul_sum, ← sum_div, sum_add_distrib, e]; /-> ⊢ ↑n * c = c * ↑n -/ ring]
    --> ⊢ |(Uᵀ * (B * U)) u u| ≤ ∑ i, ∑ j, c * ((U i u ^ 2 + U j u ^ 2) / 2)
    simp only [Matrix.mul_apply, mul_sum, transpose_apply]
    --> ⊢ |∑ j, ∑ i, U j u * (B j i * U i u)| ≤ ∑ i, ∑ j, c * ((U i u ^ 2 + U j u ^ 2) / 2)
    refine (abs_sum_le_sum_abs ..).trans (sum_le_sum fun i _ => (abs_sum_le_sum_abs ..).trans (sum_le_sum fun j _ => ?_))
    --> i : Fin n;  x✝¹ : i ∈ univ;  j : Fin n;  x✝ : j ∈ univ
    --> ⊢ |U i u * (B i j * U j u)| ≤ c * ((U i u ^ 2 + U j u ^ 2) / 2)
    rw [mul_left_comm, abs_mul]
    --> ⊢ |B i j| * |U i u * U j u| ≤ c * ((U i u ^ 2 + U j u ^ 2) / 2)
    exact mul_le_mul (b ..) (abs_le.2 ⟨by linarith [sq_nonneg (U i u + U j u)], by linarith [sq_nonneg (U i u - U j u)]⟩)
      (abs_nonneg _) ((abs_nonneg _).trans (b u u))
  have ex : Uᵀ * NormedSpace.exp (srate p d • (A - 1)) = (diagonal fun i => Real.exp (-srate p d) * Real.exp (srate p d * a i)) * Uᵀ := by
    have := Matrix.exp_units_conj ⟨U, Uᵀ, hV, hU⟩ (srate p d • (diagonal a - 1))
    --> this : NormedSpace.exp (↑{ val := U, inv := Uᵀ, val_inv := hV, inv_val := hU } * srate p d • (diagonal a - 1) * ↑{ val := U, inv := Uᵀ, val_inv := hV, inv_val := hU }⁻¹) = ↑{ val := U, inv := Uᵀ, val_inv := hV, inv_val := hU } * NormedSpace.exp (srate p d • (diagonal a - 1)) * ↑{ val := U, inv := Uᵀ, val_inv := hV, inv_val := hU }⁻¹
    simp [mul_sub, sub_mul, hV] at this
    --> this : NormedSpace.exp (srate p d • (U * diagonal a * Uᵀ - 1)) = U * … * Uᵀ
    rw [e, this, ← diagonal_one, diagonal_sub, ← diagonal_smul, exp_diagonal, ← mul_assoc, ← mul_assoc, hU, one_mul]
    --> ⊢ diagonal (NormedSpace.exp (srate p d • fun i => a i - 1)) * Uᵀ = …
    congr 2; ext; simp [← Real.exp_eq_exp_ℝ, ← Real.exp_add]; /-> x✝ : Fin n  ⊢ srate p d * (a x✝ - 1) = -srate p d + srate p d * a x✝ -/ ring
  rw [← iso]
  --> ⊢ ‖flat (of fun i j => |(Uᵀ * …) i j|)‖ ≤ SG p 1 * √↑n + SG p 2 * (↑n * η)
  refine (flat_mono (B := SG p 1 • of (fun i j => |(Uᵀ * V 0) i j|) + ∑ m ∈ range (sdeg p d), |scoef p d m| •
    ∑ l ∈ range m, SG p 0 ^ l • ∑ k ∈ range (l + 1), of fun i j => |(Uᵀ * slip A V k) i j|) fun i j => ?_).trans ?_
  --> i j : Fin n
  --> ⊢ |of (fun i j => …) i j| ≤ ((SG p 1 • of fun i j => |(Uᵀ * V 0) i j|) + ∑ m ∈ range (sdeg p d), |scoef p d m| • ∑ l ∈ range m, SG p 0 ^ l • ∑ k ∈ range (l + 1), of fun i j => |(Uᵀ * slip A V k) i j|) i j
  · have := scalar_exp h hp hd η0 hn (a := a i) (fun k => (Uᵀ * (V k * U)) i i) (by simp [v0, hU]) (q _ _ v1 i)
      (fun k hk => (congrArg _ (sl (.mk' (fun B => (Uᵀ * (B * U)) i i) (by simp [add_mul, mul_add])) _
        (by simp [mul_assoc, eig]) k)).trans_le (q _ _ (v2 k hk) i)) fun k => (Uᵀ * V k) i j
    --> this : |∑ m ∈ range (sdeg p d), scoef p d m * (Uᵀ * V m) i j - Real.exp (-srate p d) * Real.exp (srate p d * a i) * (Uᵀ * V 0) i j| ≤ SG p 1 * |(Uᵀ * V 0) i j| + ∑ m ∈ range (sdeg p d), |scoef p d m| * ∑ l ∈ range m, SG p 0 ^ l * ∑ j_1 ∈ range (l + 1), |slip (a i) (fun k => (Uᵀ * V k) i j) j_1|
    have s := sl (.mk' (fun B => (Uᵀ * B) i j) (by simp [mul_add])) _ fun B => eig B i j
    --> s : ∀ (k : ℕ), slip (a i) (fun k => (AddMonoidHom.mk' (fun B => (Uᵀ * B) i j) ⋯) (V k)) k = (AddMonoidHom.mk' (fun B => (Uᵀ * B) i j) ⋯) (slip A V k)
    simp only [AddMonoidHom.mk'_apply] at s
    --> s : ∀ (k : ℕ), slip (a i) (fun k => (Uᵀ * V k) i j) k = (Uᵀ * slip A V k) i j
    rw [mul_sub, ex, mul_sum]; /-> ⊢ |of (fun i j => |(∑ i ∈ range (sdeg p d), Uᵀ * scoef p d i • V i - (diagonal fun i => Real.exp (-srate p d) * Real.exp (srate p d * a i)) * Uᵀ) i j|) i j| ≤ … -/ simpa [Matrix.sum_apply, s, v0] using this
  --> ⊢ ‖flat ((SG p 1 • of fun i j => |(Uᵀ * V 0) i j|) + ∑ m ∈ range (sdeg p d), |scoef p d m| • ∑ l ∈ range m, SG p 0 ^ l • ∑ k ∈ range (l + 1), of fun i j => |(Uᵀ * slip A V k) i j|)‖ ≤ SG p 1 * √↑n + SG p 2 * (↑n * η)
  simp only [map_add, map_smul, map_sum]
  --> ⊢ ‖SG p 1 • flat (of fun i j => |(Uᵀ * V 0) i j|) + ∑ x ∈ range (sdeg p d), |scoef p d x| • ∑ x ∈ range x, SG p 0 ^ x • ∑ x ∈ range (x + 1), flat (of fun i j => |(Uᵀ * slip A V x) i j|)‖ ≤ SG p 1 * √↑n + SG p 2 * (↑n * η)
  grw [norm_add_le, ← c3, sum_mul, norm_smul, iso, Real.norm_of_nonneg (c2.trans' (by unfold srate; /-> ⊢ 0 ≤ ∑ m ∈ range NX, |bessel p d m - if m < sdeg p d then scoef p d m else 0| * SG p 0 ^ m + Real.exp (-(↑(SQ p 0 * (SQ p 2 + d)) / 16)) * ((↑(SQ p 0 * (SQ p 2 + d)) / 16 * SG p 0) ^ NX / ↑NX.factorial * 2) -/ positivity))]
  --> ⊢ SG p 1 * ‖flat (V 0)‖ + ‖…‖ ≤ SG p 1 * √↑n + ∑ i ∈ range (sdeg p d), (|scoef p d i| * ∑ l ∈ range i, SG p 0 ^ l * ↑(l + 1)) * (↑n * η)
  gcongr
  --> ⊢ 0 ≤ SG p 1
  · exact c2.trans' (by unfold srate; positivity)
  --> ⊢ ‖flat (V 0)‖ ≤ √↑n
  · exact Real.le_sqrt_of_sq_le (by simp [flat_sq, v0, one_apply])
  --> ⊢ ‖∑ x ∈ range (sdeg p d), |scoef p d x| • ∑ x ∈ range x, SG p 0 ^ x • ∑ x ∈ range (x + 1), flat (of fun i j => |(Uᵀ * slip A V x) i j|)‖ ≤ ∑ i ∈ range (sdeg p d), (|scoef p d i| * ∑ l ∈ range i, SG p 0 ^ l * ↑(l + 1)) * (↑n * η)
  refine norm_sum_le_of_le _ fun m hm => ?_
  --> m : ℕ;  hm : m ∈ range (sdeg p d)
  --> ⊢ ‖|scoef p d m| • ∑ x ∈ range m, …‖ ≤ (|scoef p d m| * ∑ l ∈ range m, SG p 0 ^ l * ↑(l + 1)) * (↑n * η)
  rw [norm_smul_of_nonneg (abs_nonneg _), mul_assoc, sum_mul]; gcongr
  --> ⊢ ‖…‖ ≤ ∑ i ∈ range m, SG p 0 ^ i * ↑(i + 1) * (↑n * η)
  refine norm_sum_le_of_le _ fun l hl => ?_
  --> l : ℕ;  hl : l ∈ range m  ⊢ ‖SG p 0 ^ l • ∑ x ∈ range (l + 1), …‖ ≤ SG p 0 ^ l * ↑(l + 1) * (↑n * η)
  rw [norm_smul_of_nonneg (by positivity), mul_assoc]; gcongr
  --> ⊢ ‖∑ x ∈ range (l + 1), flat (of fun i j => |(Uᵀ * slip A V x) i j|)‖ ≤ ↑(l + 1) * (↑n * η)
  exact (norm_sum_le_of_le _ fun k hk => (iso _).trans_le (flat_le η0 (v2 k (by simp [sdeg] at hm hl hk; omega)))).trans (by simp)

end
end Q
end
section

/-! The tables of a small task hold the exponentials of its matrix. -/
namespace Q
noncomputable section
open Matrix Finset Numerics
seal_tables

def sU (t : ℕ) := small.U (ST t 6) (shead t)

def sH (t x : ℕ) : ℕ :=
  let n := SQ (ST t 4) 3
  if tpos t (x / n) = x / n then
    2 * fsum (sdeg (ST t 4) (x % n)) (fun k => COEF ((ST t 4 * 33 + x % n) * 128 + k)) (fun k => sU t (ST t 6 * k + x / n)) else 0

def sE (t x : ℕ) : ℕ := sH t (SQ (ST t 4) 3 * tpos t (x % ST t 6) + x / ST t 6)

def sline (t d x j e y l : ℕ) : ℕ :=
  let u := want t (ssec t x) j
  let v := want t (ssec t y) l
  let w := if u / 512 / 512 = v / 512 / 512 then u / 512 % 512 else 0
  (∑ r ∈ range w, fmul (32 * sE t (ST t 6 * d + ROW (ST t 5 + x) + u % 512 + r)) (sE t (ST t 6 * e + ROW (ST t 5 + y) + v % 512 + r)) / 16 +
    (512 - w) * 9007199254740992) / 2048

def sdot (t d i j e k l : ℕ) : ℝ :=
  (∑ x ∈ range (high t), sline t d (i * high t + x) j e (k * high t + x) l : ℕ) / 4398046511104 - (512 * high t : ℕ)

def used (t i k j l : ℕ) := UNIT (ST t 1) i k * UNIT (ST t 3) j l

def sX (t i k j l d : ℕ) : ℝ := if used t i k j l = 0 then 0 else sscale t * sdot t (32 - d) i l d k j

def sel (t i k j l d : ℕ) : ℝ := if d < 17 then sX t i k j l d else sX t k i l j (32 - d)

def sblock (g a b : ℕ) (f : ℕ → ℕ → ℝ) : ℝ :=
  ∑ k ∈ range (DF g 1), ∑ l ∈ range (DF g 1), if MB g k 0 + 252 = a ∧ MB g l 0 + 252 = b then f k l else 0

abbrev Advised (t i k j l : ℕ) : Prop :=
    |∑ d ∈ range 32, sel t i k j l d - 32 * fv (advised t i k j l 32)| + ∑ d ∈ range 32, serr t (32 - d) d ≤ 32 * SR t 1 ∧
    (ST t 14 = 1 ∨ ∀ d < 32, |sel t i k j l d - fv (advised t i k j l d)| + serr t (32 - d) d ≤ SR t 2)

structure Checked (t : ℕ) : Prop where
  U : ∀ x < ST t 6 * (SQ (ST t 4) 1 + 1), 0 < sU t x ∧ sU t x ≤ 576460752303423488
  E : ∀ x < ST t 6 * SQ (ST t 4) 3, 0 < sE t x ∧ sE t x ≤ 576460752303423488
  norm : ∀ d < SQ (ST t 4) 3, ∀ i < sleft t, ∀ j < sdim t 3, sdot t d i j d i j + high t / 2199023255552 ≤ SR t (4 + d) ^ 2
  ring : ST t 0 = 0 ∨ |sscale t * ∑ j ∈ range (sdim t 3), sdot t 0 0 j 0 0 j - SR t 3| + sdim t 3 * serr t 0 0 ≤ SR t 2
  advice : ST t 10 = 0 ∨ ∀ i < sleft t, ∀ k < sleft t, ∀ j < sdim t 3, ∀ l < sdim t 3, used t i k j l = 0 ∨
    (if Advised t i k j l then 1 else 0) = 1
  claim : ST t 0 ≠ 0 ∨ ∀ g < 5, ∀ a < 2, ∀ b < 2, |sblock g (2 * ST t 1 + a) (2 * ST t 3 + b)
    (fun k l => ∑ d ∈ range 32, yr g k l d * sel t (MB g k 1) (MB g k 2) (MB g l 1) (MB g l 2) d) - claim t g a b 0| +
    sblock g (2 * ST t 1 + a) (2 * ST t 3 + b) (fun k l => ∑ d ∈ range 32, |yr g k l d| * serr t (32 - d) d) ≤ claim t g a b 1

def entry' (t : ℕ) (f : ℕ → ℕ) (k x y : ℕ) : ℝ := if ssec t y = ssec t x then fv (f (ST t 6 * k + spos t x y)) else 0

def square (t : ℕ) (f : ℕ → ℕ → ℝ) : Mat (Fin (scells t)) := of fun x y => f x y

def triple (k : ℕ) (a b c : ℕ → ℕ → ℝ) (u v : ℕ) : ℝ := kco k u v * a (lu k u) (lv k u v) * b u v * c 0 (ru k u v)

variable (h : Facts) {t x y : ℕ} (ht : t < NS) (hx : x < scells t) (hy : y < scells t)
include h ht

theorem checked : Checked t := by
  have a := h.small t ht
  --> a : small t = 1
  unfold small at a
  extract_lets -underBinder p z m n hi HEAD TPOS H E inside line at a
  --> p z m n hi : ℕ;  HEAD TPOS H E inside : ℕ → ℕ;  line : ℕ → ℕ → ℕ → ℕ → ℕ → ℕ → ℕ
  --> dot✝ : ℕ → ℕ → ℕ → ℕ → ℕ → ℕ → ℝ;  used✝ : ℕ → ℕ → ℕ → ℕ → ℕ;  X✝ el✝ : ℕ → ℕ → ℕ → ℕ → ℕ → ℝ
  --> agrees✝ : ℕ → ℕ → ℕ → ℕ → ℕ;  block✝ : ℕ → ℕ → ℕ → ℕ → ℝ
  have e : H = sH t := funext fun x => by
    --> x : ℕ  ⊢ H x = sH t x
    rw [sH, fsum, ← chunks 19 _ (f := fun k => fmul (COEF ((p * 33 + x % n) * 128 + k)) (sU t (m * k + x / n)))
      (F := fun k j => fmul (COEF ((p * 33 + x % n) * 128 + 20 * k + j)) (sU t (x / n + 20 * k * m + j * m)))
      fun k j => congrArg₂ _ (congrArg _ (add_assoc ..)) (congrArg _ (by ring))]
    unfold H; unpad; rfl
  replace e : E = sE t := funext fun _ => congrFun e _
  have l : line = sline t := by
    funext d x j c y l
    --> d x j c y l : ℕ  ⊢ line d x j c y l = sline t d x j c y l
    rw [sline, ← e]
    rw [← chunks 15 _ (f := fun r => fmul (32 * E (m * d + ROW (z + x) + want t (ssec t x) j % 512 + r)) (E (m * c + ROW (z + y) + want t (ssec t y) l % 512 + r)) / 16)
      (F := fun k r => fmul (32 * E (m * d + ROW (z + x) + want t (ssec t x) j % 512 + 16 * k + r))
      (E (m * c + ROW (z + y) + want t (ssec t y) l % 512 + 16 * k + r)) / 16) fun _ _ => by simp only [add_assoc _ (16 * _)]]
    unfold line; unpad; rfl
  clear_value line E
  subst e l
  obtain ⟨a, e⟩ := and_one a
  --> e : Numerics.ST t 0 ≠ 0 ∨ ∀ g < 5, ∀ a < 2, ∀ b < 2, |block✝ g a b 0 - claim t g a b 0| + block✝ g a b 1 ≤ claim t g a b 1
  obtain ⟨a, d⟩ := and_one a
  --> a : (((if (∀ x < m * (SQ p 1 + 1), inside (small.U m HEAD x) = 1) ∧ ∀ x < m * n, inside (sE t x) = 1 then 1 else 0) * if ∀ d < n, ∀ i < sleft t, ∀ j < sdim t 3, dot✝ d i j d i j + ↑(high t) / 2199023255552 ≤ SR t (4 + d) ^ 2 then 1 else 0) * if Numerics.ST t 0 = 0 ∨ |sscale t * ∑ j ∈ range (sdim t 3), dot✝ 0 0 j 0 0 j - SR t 3| + ↑(sdim t 3) * serr t 0 0 ≤ SR t 2 then 1 else 0) = 1
  --> d : Numerics.ST t 10 = 0 ∨ ∀ i < sleft t, ∀ k < sleft t, ∀ j < sdim t 3, ∀ l < sdim t 3, used✝ i k j l = 0 ∨ agrees✝ i k j l = 1
  obtain ⟨a, c⟩ := and_one a
  --> a : ((if (∀ x < m * (SQ p 1 + 1), inside (small.U m HEAD x) = 1) ∧ ∀ x < m * n, inside (sE t x) = 1 then 1 else 0) * if ∀ d < n, ∀ i < sleft t, ∀ j < sdim t 3, dot✝ d i j d i j + ↑(high t) / 2199023255552 ≤ SR t (4 + d) ^ 2 then 1 else 0) = 1
  --> c : Numerics.ST t 0 = 0 ∨ |sscale t * ∑ j ∈ range (sdim t 3), dot✝ 0 0 j 0 0 j - SR t 3| + ↑(sdim t 3) * serr t 0 0 ≤ SR t 2
  obtain ⟨a, b⟩ := and_one a
  --> a : (if (∀ x < m * (SQ p 1 + 1), inside (small.U m HEAD x) = 1) ∧ ∀ x < m * n, inside (sE t x) = 1 then 1 else 0) = 1
  --> b : ∀ d < n, ∀ i < sleft t, ∀ j < sdim t 3, dot✝ d i j d i j + ↑(high t) / 2199023255552 ≤ SR t (4 + d) ^ 2
  exact ⟨fun x hx => ite_one ((ite_one a).1 x hx), fun x hx => ite_one ((ite_one a).2 x hx), b, c, d, e⟩

def row_a := ite_one (and_one (and_one (and_one (h.rows t ht x hx)).1).1).1
def row_b := (and_one (and_one (and_one (h.rows t ht x hx)).1).1).2
def row_c (s : ssec t y = ssec t x) := ite_one (((row_a h ht hx).2.2.2 y hy).neg_resolve_left s)

include hx

omit h ht hx in
theorem sU_eq (x) : sU t x = let m := ST t 6; let h := shead t (x % m); let c k := LIST (h / 68719476736 * 64 + k)
    let s := if x < m then 0 else fsum (h % 128) c fun k => let p := x - x % m - m + h / 65536 % 1048576 + c k % 512 * (h / 128 % 512); if p < x - 1 then sU t p else 18446744073709552115
    if x < m then (if x = ROW (h / 68719476736) + LOC (h / 68719476736) then 576460752303423488 else 288230376151711744) else
    if x - m < m then 2 * s else 4 * s - if x - m - m < x then sU t (x - m - m) else 0 := by
  dsimp only
  rw [fsum, ← chunks 23 _ fun _ _ => rfl]
  refine (small.U.eq_1 ..).trans ?_
  unpad; simp only [guarded, ← add_assoc (_ * 64), sU]

omit h ht in
theorem digits_lt : x / sdim t 3 / sdim t 2 < sdim t 1 ∧ x / sdim t 3 % sdim t 2 < sdim t 2 ∧ x % sdim t 3 < sdim t 3 :=
  let p : Fin (_ * _ * _) := ⟨x, hx⟩
  ⟨p.divNat.divNat.2, p.divNat.modNat.2, p.modNat.2⟩

theorem row_sum (f : ℕ → ℝ) :
    ∑ y ∈ range (scells t), smap t x y * f y = ∑ i ∈ range (slen t x), smap t x (scol t x i) * f (scol t x i) := by
  rw [← sum_fiberwise_of_maps_to' (fun i hi => mem_range.2 (row_b h ht hx i (mem_range.1 hi)).1) fun y => smap t x y * f y]
  --> ⊢ … = ∑ j ∈ range (scells t), ∑ i ∈ range (slen t x) with scol t x i = j, smap t x j * f j
  refine sum_congr rfl fun y hy => ?_
  --> y : ℕ;  hy : y ∈ range (scells t)
  --> ⊢ smap t x y * f y = ∑ i ∈ range (slen t x) with scol t x i = y, smap t x y * f y
  rw [sum_const, card_filter]
  --> ⊢ smap t x y * f y = (∑ i ∈ range (slen t x), if scol t x i = y then 1 else 0) • (smap t x y * f y)
  change _ = hits (ST t 5 + x) y • _
  --> ⊢ smap t x y * f y = hits (Numerics.ST t 5 + x) y • (smap t x y * f y)
  by_cases z : hits (ST t 5 + x) y = 0
  swap
  --> z : ¬hits (Numerics.ST t 5 + x) y = 0
  · obtain ⟨i, hi, e⟩ := exists_ne_zero_of_sum_ne_zero z
    --> i : ℕ;  hi : i ∈ range (SLEN (Numerics.ST t 5 + x))
    --> e : (if SCOL (Numerics.ST t 5 + x) i = y then 1 else 0) ≠ 0
    obtain rfl : scol t x i = y := (ite_ne_right_iff.1 e).1
    --> ⊢ smap t x (scol t x i) * f (scol t x i) = hits (Numerics.ST t 5 + x) (scol t x i) • (smap t x (scol t x i) * f (scol t x i))
    rw [(row_b h ht hx i (mem_range.1 hi)).2.1, one_smul]
  --> z : hits (Numerics.ST t 5 + x) y = 0
  suffices smat t x y = 0 by simp [smap, this, show x ≠ y from fun e => (row_a h ht hx).2.1 (e ▸ z)]
  obtain ⟨y1, y2, y3⟩ := digits_lt (mem_range.1 hy)
  --> y1 : y / sdim t 3 / sdim t 2 < sdim t 1;  y2 : y / sdim t 3 % sdim t 2 < sdim t 2
  --> y3 : y % sdim t 3 < sdim t 3
  refine sum_eq_zero fun c hc => if_pos (((and_one (and_one (h.rows t ht x hx)).1).2 _ y2 c (mem_range.1 hc)).imp_right fun a =>
    Nat.min_eq_zero_iff.2 ((ite_one a _ y1).imp_right fun a => (a _ y3).resolve_right ?_))
  --> c : ℕ;  hc : c ∈ range 64
  --> a✝ : (fun q c => if ∀ i < sdim t 1, fixed (Numerics.ST t 1) (lu (Numerics.ST t 0) (c / 8)) (lv (Numerics.ST t 0) (c / 8) (c % 8)) (x / sdim t 3 / sdim t 2) i = 0 ∨ ∀ j < sdim t 3, fixed (Numerics.ST t 3) 0 (ru (Numerics.ST t 0) (c / 8) (c % 8)) (x % sdim t 3) j = 0 ∨ hits (Numerics.ST t 5 + x) ((i * sdim t 2 + q) * sdim t 3 + j) ≠ 0 then 1 else 0) (y / sdim t 3 % sdim t 2) c = 1
  --> a : ∀ j < sdim t 3, fixed (Numerics.ST t 3) 0 (ru (Numerics.ST t 0) (c / 8) (c % 8)) (x % sdim t 3) j = 0 ∨ hits (Numerics.ST t 5 + x) ((y / sdim t 3 / sdim t 2 * sdim t 2 + y / sdim t 3 % sdim t 2) * sdim t 3 + j) ≠ 0
  --> ⊢ ¬hits (Numerics.ST t 5 + x) ((y / sdim t 3 / sdim t 2 * sdim t 2 + y / sdim t 3 % sdim t 2) * sdim t 3 + y % sdim t 3) ≠ 0
  simpa [Nat.div_add_mod']

include hy

theorem smat_eq : smat t x y = ∑ u : Fin 8, ∑ v : Fin 8, triple (ST t 0)
    (nobj (ST t 1) · · (x / sdim t 3 / sdim t 2) (y / sdim t 3 / sdim t 2))
    (nobj (ST t 2) · · (x / sdim t 3 % sdim t 2) (y / sdim t 3 % sdim t 2)) (nobj (ST t 3) · · (x % sdim t 3) (y % sdim t 3)) u v := by
  have z (k) {i j} (hi : i < sdim t (k + 1)) (hj : j < sdim t (k + 1)) {u v} (e : fixed (ST t (k + 1)) u v i j = 0)
      (b : k < 3 ∧ u < 8 ∧ v < 8) : nobj (ST t (k + 1)) u v i j = 0 := by
    obtain ⟨c, d⟩ := (h.stask t ht).2.1 k b.1
    --> c : Numerics.ST t (k + 1) < 126 + SZ 5;  d : sdim t (k + 1) ≤ 32
    exact (h.zeros _ c u b.2.1 v b.2.2 i (lt_min hi (by omega)) j (lt_min hj (by omega))).neg_resolve_left e
  obtain ⟨x1, x2, x3⟩ := digits_lt hx
  --> x1 : x / sdim t 3 / sdim t 2 < sdim t 1;  x2 : x / sdim t 3 % sdim t 2 < sdim t 2
  --> x3 : x % sdim t 3 < sdim t 3
  obtain ⟨y1, y2, y3⟩ := digits_lt hy
  --> y1 : y / sdim t 3 / sdim t 2 < sdim t 1;  y2 : y / sdim t 3 % sdim t 2 < sdim t 2
  --> y3 : y % sdim t 3 < sdim t 3
  rw [smat, ((enum_fin 8).prod (enum_fin 8)).sum, Fintype.sum_prod_type]
  refine sum_congr rfl fun u _ => sum_congr rfl fun v _ => ?_
  --> u : Fin 8;  x✝¹ : u ∈ univ;  v : Fin 8;  x✝ : v ∈ univ  ⊢ (long)
  simp only [div_mod v.2, triple, live, ite_eq_right_iff, Nat.min_eq_zero_iff]
  rintro (e | e | e)
  --> e : Numerics.ST t 0 = 0 ∨ ↑u * 8 + ↑v < 8 ∨ 15 < ↑u * 8 + ↑v ∧ ↑v = 1 → fixed (Numerics.ST t 2) (↑u) (↑v) (x / sdim t 3 % sdim t 2) (y / sdim t 3 % sdim t 2) = 0
  --> ⊢ 0 = kco (Numerics.ST t 0) ↑u ↑v * nobj (Numerics.ST t 1) (lu (Numerics.ST t 0) ↑u) (lv (Numerics.ST t 0) ↑u ↑v) (x / sdim t 3 / sdim t 2) (y / sdim t 3 / sdim t 2) * nobj (Numerics.ST t 2) (↑u) (↑v) (x / sdim t 3 % sdim t 2) (y / sdim t 3 % sdim t 2) * nobj (Numerics.ST t 3) 0 (ru (Numerics.ST t 0) ↑u ↑v) (x % sdim t 3) (y % sdim t 3)
  · rcases imp_iff_not_or.1 e with e | e
    --> e : ¬(Numerics.ST t 0 = 0 ∨ ↑u * 8 + ↑v < 8 ∨ 15 < ↑u * 8 + ↑v ∧ ↑v = 1)
    · rw [kco, if_neg (by omega), if_neg (by omega)]; /-> ⊢ 0 = 0 * … * … * … -/ simp
    --> e : fixed (Numerics.ST t 2) (↑u) (↑v) (x / sdim t 3 % sdim t 2) (y / sdim t 3 % sdim t 2) = 0
    · simp [z 1 x2 y2 e]
  --> e : fixed (Numerics.ST t 1) (lu (Numerics.ST t 0) ↑u) (lv (Numerics.ST t 0) ↑u ↑v) (x / sdim t 3 / sdim t 2) (y / sdim t 3 / sdim t 2) = 0
  --> ⊢ 0 = kco (Numerics.ST t 0) ↑u ↑v * nobj (Numerics.ST t 1) (lu (Numerics.ST t 0) ↑u) (lv (Numerics.ST t 0) ↑u ↑v) (x / sdim t 3 / sdim t 2) (y / sdim t 3 / sdim t 2) * nobj (Numerics.ST t 2) (↑u) (↑v) (x / sdim t 3 % sdim t 2) (y / sdim t 3 % sdim t 2) * nobj (Numerics.ST t 3) 0 (ru (Numerics.ST t 0) ↑u ↑v) (x % sdim t 3) (y % sdim t 3)
  · rw [z 0 x1 y1 e (by unfold lu lv; split_ifs <;> omega)]; /-> ⊢ 0 = kco (Numerics.ST t 0) ↑u ↑v * 0 * … * … -/ simp
  --> e : fixed (Numerics.ST t 3) 0 (ru (Numerics.ST t 0) ↑u ↑v) (x % sdim t 3) (y % sdim t 3) = 0
  --> ⊢ 0 = kco (Numerics.ST t 0) ↑u ↑v * nobj (Numerics.ST t 1) (lu (Numerics.ST t 0) ↑u) (lv (Numerics.ST t 0) ↑u ↑v) (x / sdim t 3 / sdim t 2) (y / sdim t 3 / sdim t 2) * nobj (Numerics.ST t 2) (↑u) (↑v) (x / sdim t 3 % sdim t 2) (y / sdim t 3 % sdim t 2) * nobj (Numerics.ST t 3) 0 (ru (Numerics.ST t 0) ↑u ↑v) (x % sdim t 3) (y % sdim t 3)
  · rw [z 2 x3 y3 e (by unfold ru; split_ifs <;> omega)]; /-> ⊢ 0 = kco (Numerics.ST t 0) ↑u ↑v * nobj (Numerics.ST t 1) (lu (Numerics.ST t 0) ↑u) (lv (Numerics.ST t 0) ↑u ↑v) (x / sdim t 3 / sdim t 2) (y / sdim t 3 / sdim t 2) * nobj (Numerics.ST t 2) (↑u) (↑v) (x / sdim t 3 % sdim t 2) (y / sdim t 3 % sdim t 2) * 0 -/ simp

theorem pos_lt (s : ssec t y = ssec t x) {k n} (hk : k < n) : ST t 6 * k + spos t x y < ST t 6 * n := by
  simpa only [mul_comm] using pair_lt hk (row_c h ht hx hy s).1

theorem sU_zero : entry' t (sU t) 0 x y = dl x y := by
  rw [entry', dl]; split <;> rename_i s
  swap; /-> s : ¬ssec t y = ssec t x  ⊢ 0 = if x = y then 1 else 0 -/ exact (if_neg fun e => s (by rw [e])).symm
  --> s : ssec t y = ssec t x  ⊢ fv (sU t (Numerics.ST t 6 * 0 + spos t x y)) = if x = y then 1 else 0
  obtain ⟨a, -, -, b, -, -, c⟩ := row_c h ht hx hy s
  --> a : spos t x y < Numerics.ST t 6;  b : shead t (spos t x y) / 68719476736 = Numerics.ST t 5 + x
  --> c : (x = y ∨ loc t x ≠ loc t y) ∧ (spos t x y + 1 < Numerics.ST t 6 ∨ 0 < sfirst t (ssec t x) + loc t y)
  rw [mul_zero, zero_add, sU_eq]
  simp only [if_pos a, Nat.mod_eq_of_lt a, b]
  --> ⊢ fv (if spos t x y = ROW (Numerics.ST t 5 + x) + LOC (Numerics.ST t 5 + x) then 576460752303423488 else 288230376151711744) = if x = y then 1 else 0
  simp only [spos, ← loc.eq_1, add_right_inj, show loc t y = loc t x ↔ x = y from ⟨by omega, by simp +contextual⟩]
  --> ⊢ fv (if x = y then 576460752303423488 else 288230376151711744) = if x = y then 1 else 0
  split <;> norm_num [fv]

theorem sU_step {k} (hk : k < SQ (ST t 4) 1) :
    |slip (square t (smap t)) (fun k => square t (entry' t (sU t) k)) k ⟨x, hx⟩ ⟨y, hy⟩| ≤ SR t 0 := by
  have m := (sum_range _).symm.trans (row_sum h ht hx (entry' t (sU t) k · y))
  --> m : ∑ i, smap t x ↑i * entry' t (sU t) k (↑i) y = ∑ i ∈ range (slen t x), smap t x (scol t x i) * entry' t (sU t) k (scol t x i) y
  have r := row_b h ht hx
  --> r : ∀ i < slen t x, scol t x i < scells t ∧ hits (Numerics.ST t 5 + x) (scol t x i) = 1 ∧ ssec t (scol t x i) = ssec t x ∧ loc t (scol t x i) = slist t x i % 512 ∧ slist t x i / 2 < 9223372036854775808
  have η := (h.stask t ht).2.2.1
  --> η : 0 ≤ SR t 0
  by_cases s : ssec t y = ssec t x
  swap
  --> s : ¬ssec t y = ssec t x
  · rw [sum_eq_zero (s := range _) (by simp +contextual [entry', r, s])] at m
    --> m : ∑ i, smap t x ↑i * entry' t (sU t) k (↑i) y = 0
    cases k <;> simp [slip, square, Matrix.mul_apply, m] <;> simpa [entry', s]
  --> s : ssec t y = ssec t x
  have s' (i hi) := s.trans (r i hi).2.2.1.symm
  --> s' : ∀ i < slen t x, ssec t y = ssec t (scol t x i)
  obtain ⟨a, a1, a2, a3, a4, -⟩ := row_c h ht hx hy s
  --> a : spos t x y < Numerics.ST t 6;  a1 : shead t (spos t x y) % 128 = slen t x
  --> a2 : shead t (spos t x y) / 128 % 512 = before t (ssec t x) 16
  --> a3 : shead t (spos t x y) / 68719476736 = Numerics.ST t 5 + x
  --> a4 : shead t (spos t x y) / 65536 % 1048576 = sfirst t (ssec t x) + loc t y
  let S := fsum (slen t x) (slist t x) fun i => sU t (ST t 6 * k + spos t (scol t x i) y)
  have e : sU t (ST t 6 * (k + 1) + spos t x y) =
      if ST t 6 * k + spos t x y < ST t 6 then 2 * S else 4 * S - sU t (ST t 6 * k + spos t x y - ST t 6) := by
    have e := mul_add_one (ST t 6) k
    --> e : Numerics.ST t 6 * (k + 1) = Numerics.ST t 6 * k + Numerics.ST t 6
    rw [sU_eq]
    simp only [Nat.mul_add_mod, Nat.mod_eq_of_lt a, a1, a2, a3, a4, show ¬ST t 6 * (k + 1) + spos t x y < ST t 6 by omega, if_false,
      show ST t 6 * (k + 1) + spos t x y - ST t 6 = ST t 6 * k + spos t x y by omega]
    rw [if_pos (c := _ - _ < _) (by omega), fsum, sum_congr rfl fun i hi => ?_]
    --> ⊢ (if … then 2 * ((range (slen t x)).sum ?m.306 + 144115188075855872 - slen t x * 144115188075855872) else 4 * ((range (slen t x)).sum ?m.306 + 144115188075855872 - slen t x * 144115188075855872) - …) = if Numerics.ST t 6 * k + spos t x y < Numerics.ST t 6 then 2 * S else 4 * S - sU t (Numerics.ST t 6 * k + spos t x y - Numerics.ST t 6)
    · rfl
    --> i : ℕ;  hi : i ∈ range (slen t x)  ⊢ (long)
    rw [mem_range] at hi
    --> hi : i < slen t x  ⊢ (long)
    obtain ⟨p, -, -, -, -, -, -, q⟩ := row_c h ht (r i hi).1 hy (s' i hi)
    --> p : spos t (scol t x i) y < Numerics.ST t 6
    --> q : spos t (scol t x i) y + 1 < Numerics.ST t 6 ∨ 0 < sfirst t (ssec t (scol t x i)) + loc t y
    --> ⊢ (long)
    have := (spos.eq_1 t x y).trans (congrArg (· + _) (row_a h ht hx).2.2.1)
    --> this : spos t x y = sfirst t (ssec t x) + loc t x * before t (ssec t x) 16 + loc t y  ⊢ (long)
    simp only [spos.eq_1 t (scol ..), (row_a h ht (r i hi).1).2.2.1, r i hi, ← slist.eq_1] at p q ⊢
    --> p : sfirst t (ssec t x) + slist t x i % 512 * before t (ssec t x) 16 + loc t y < Numerics.ST t 6
    --> q : sfirst t (ssec t x) + slist t x i % 512 * before t (ssec t x) 16 + loc t y + 1 < Numerics.ST t 6 ∨ 0 < sfirst t (ssec t x) + loc t y
    --> ⊢ (long)
    rw [if_pos (by omega)]; congr 2; /-> ⊢ Numerics.ST t 6 * (k + 1) + spos t x y - spos t x y - Numerics.ST t 6 + (sfirst t (ssec t x) + loc t y) + slist t x i % 512 * before t (ssec t x) 16 = Numerics.ST t 6 * k + (sfirst t (ssec t x) + slist t x i % 512 * before t (ssec t x) 16 + loc t y) -/ omega
  have p := ((checked h ht).U _ (pos_lt h ht hx hy s (Nat.add_lt_add_right hk 1))).1
  --> p : 0 < sU t (Numerics.ST t 6 * (k + 1) + spos t x y)
  have n : |fv (2 * S) - _| ≤ _ := fsum_near (show 0 < 2 * S by split at e <;> omega) fun i hi =>
    ⟨by have := (r i hi).2.2.2.2; omega, ((checked h ht).U _ (pos_lt h ht (r i hi).1 hy (s' i hi) (by omega))).2⟩
  --> n : |fv (2 * S) - ∑ k_1 ∈ range (slen t x), fc (slist t x k_1) * fv (sU t (Numerics.ST t 6 * k + spos t (scol t x k_1) y))| ≤ ↑(slen t x) * (3 / 144115188075855872)
  have b : |∑ i ∈ range (slen t x), fc (slist t x i) * fv (sU t (ST t 6 * k + spos t (scol t x i) y)) -
      ∑ i ∈ range (slen t x), smap t x (scol t x i) * entry' t (sU t) k (scol t x i) y| ≤
      ∑ i ∈ range (slen t x), |fc (slist t x i) - smap t x (scol t x i)| := sum_near fun i hi => by
    --> i : ℕ;  hi : i ∈ range (slen t x)
    --> ⊢ |fc (slist t x i) * fv (sU t (Numerics.ST t 6 * k + spos t (scol t x i) y)) - smap t x (scol t x i) * entry' t (sU t) k (scol t x i) y| ≤ |fc (slist t x i) - smap t x (scol t x i)|
    rw [mem_range] at hi
    --> hi : i < slen t x
    grw [entry', if_pos (s' i hi), ← sub_mul, abs_mul, fv_le ((checked h ht).U _ (pos_lt h ht (r i hi).1 hy (s' i hi) (by omega))).2, mul_one]
  rw [← m] at b
  --> b : |… - ∑ i, smap t x ↑i * entry' t (sU t) k (↑i) y| ≤ …
  replace n := abs_le.1 ((abs_sub_le ..).trans (add_le_add n b))
  --> n : -(… + ∑ i ∈ range (slen t x), |fc (slist t x i) - smap t x (scol t x i)|) ≤ fv (2 * S) - ∑ i, smap t x ↑i * entry' t (sU t) k (↑i) y ∧ fv (2 * S) - ∑ i, smap t x ↑i * entry' t (sU t) k (↑i) y ≤ ↑(slen t x) * (3 / 144115188075855872) + ∑ i ∈ range (slen t x), |fc (slist t x i) - smap t x (scol t x i)|
  have d := (and_one (h.rows t ht x hx)).2
  --> d : ∑ i ∈ range (slen t x), |fc (slist t x i) - smap t x (scol t x i)| + ↑(slen t x) * (3 / 144115188075855872) ≤ SR t 0 / 2
  clear_value S
  have v (k) : entry' t (sU t) k x y = _ := if_pos s
  --> v : ∀ (k : ℕ), entry' t (sU t) k x y = fv (sU t (Numerics.ST t 6 * k + spos t x y))
  rw [abs_le]
  --> ⊢ -SR t 0 ≤ … ∧ slip (square t (smap t)) (fun k => square t (entry' t (sU t) k)) k ⟨x, hx⟩ ⟨y, hy⟩ ≤ SR t 0
  cases k <;> simp only [slip, square, Matrix.sub_apply, Matrix.add_apply, Matrix.mul_apply, of_apply, v, e]
  --> hk : 0 < SQ (Numerics.ST t 4) 1
  --> m : ∑ i, smap t x ↑i * entry' t (sU t) 0 (↑i) y = ∑ i ∈ range (slen t x), smap t x (scol t x i) * entry' t (sU t) 0 (scol t x i) y
  --> e : sU t (Numerics.ST t 6 * (0 + 1) + spos t x y) = if Numerics.ST t 6 * 0 + spos t x y < Numerics.ST t 6 then 2 * S else 4 * S - sU t (Numerics.ST t 6 * 0 + spos t x y - Numerics.ST t 6)
  --> p : 0 < sU t (Numerics.ST t 6 * (0 + 1) + spos t x y)
  --> b : |∑ i ∈ range (slen t x), fc (slist t x i) * fv (sU t (Numerics.ST t 6 * 0 + spos t (scol t x i) y)) - ∑ i, smap t x ↑i * entry' t (sU t) 0 (↑i) y| ≤ …
  --> n : … ≤ fv (2 * S) - ∑ i, smap t x ↑i * entry' t (sU t) 0 (↑i) y ∧ fv (2 * S) - ∑ i, smap t x ↑i * entry' t (sU t) 0 (↑i) y ≤ …
  --> ⊢ -SR t 0 ≤ fv (if Numerics.ST t 6 * 0 + spos t x y < Numerics.ST t 6 then 2 * S else 4 * S - sU t (Numerics.ST t 6 * 0 + spos t x y - Numerics.ST t 6)) - ∑ j, smap t x ↑j * entry' t (sU t) 0 (↑j) y ∧ fv (if Numerics.ST t 6 * 0 + spos t x y < Numerics.ST t 6 then 2 * S else 4 * S - sU t (Numerics.ST t 6 * 0 + spos t x y - Numerics.ST t 6)) - ∑ j, smap t x ↑j * entry' t (sU t) 0 (↑j) y ≤ SR t 0
  · rw [if_pos (by omega)]; /-> ⊢ -SR t 0 ≤ fv (2 * S) - … ∧ fv (2 * S) - … ≤ SR t 0 -/ constructor <;> linarith only [n, d, η]
  --> hk : n✝ + 1 < SQ (Numerics.ST t 4) 1
  --> m : ∑ i, smap t x ↑i * entry' t (sU t) (n✝ + 1) (↑i) y = ∑ i ∈ range (slen t x), smap t x (scol t x i) * entry' t (sU t) (n✝ + 1) (scol t x i) y
  --> e : sU t (Numerics.ST t 6 * (n✝ + 1 + 1) + spos t x y) = if Numerics.ST t 6 * (n✝ + 1) + spos t x y < Numerics.ST t 6 then 2 * S else 4 * S - sU t (Numerics.ST t 6 * (n✝ + 1) + spos t x y - Numerics.ST t 6)
  --> p : 0 < sU t (Numerics.ST t 6 * (n✝ + 1 + 1) + spos t x y)
  --> b : |∑ i ∈ range (slen t x), fc (slist t x i) * fv (sU t (Numerics.ST t 6 * (n✝ + 1) + spos t (scol t x i) y)) - ∑ i, smap t x ↑i * entry' t (sU t) (n✝ + 1) (↑i) y| ≤ …
  --> n : … ≤ fv (2 * S) - ∑ i, smap t x ↑i * entry' t (sU t) (n✝ + 1) (↑i) y ∧ fv (2 * S) - ∑ i, smap t x ↑i * entry' t (sU t) (n✝ + 1) (↑i) y ≤ …
  --> ⊢ (long)
  rename_i k
  --> hk : k + 1 < SQ (Numerics.ST t 4) 1
  --> m : ∑ i, smap t x ↑i * entry' t (sU t) (k + 1) (↑i) y = ∑ i ∈ range (slen t x), smap t x (scol t x i) * entry' t (sU t) (k + 1) (scol t x i) y
  --> e : sU t (Numerics.ST t 6 * (k + 1 + 1) + spos t x y) = if Numerics.ST t 6 * (k + 1) + spos t x y < Numerics.ST t 6 then 2 * S else 4 * S - sU t (Numerics.ST t 6 * (k + 1) + spos t x y - Numerics.ST t 6)
  --> p : 0 < sU t (Numerics.ST t 6 * (k + 1 + 1) + spos t x y)
  --> b : |∑ i ∈ range (slen t x), fc (slist t x i) * fv (sU t (Numerics.ST t 6 * (k + 1) + spos t (scol t x i) y)) - ∑ i, smap t x ↑i * entry' t (sU t) (k + 1) (↑i) y| ≤ …
  --> n : … ≤ fv (2 * S) - ∑ i, smap t x ↑i * entry' t (sU t) (k + 1) (↑i) y ∧ fv (2 * S) - ∑ i, smap t x ↑i * entry' t (sU t) (k + 1) (↑i) y ≤ …
  --> ⊢ (long)
  rw [e] at p
  --> p : 0 < if Numerics.ST t 6 * (k + 1) + spos t x y < Numerics.ST t 6 then 2 * S else 4 * S - sU t (Numerics.ST t 6 * (k + 1) + spos t x y - Numerics.ST t 6)
  --> ⊢ (long)
  rw [mul_add_one, if_neg (by omega), add_right_comm _ (ST t 6), Nat.add_sub_cancel] at p ⊢
  --> p : 0 < 4 * S - sU t (Numerics.ST t 6 * k + spos t x y)  ⊢ (long)
  push_cast [fv, Nat.cast_sub (Nat.lt_of_sub_pos p).le] at n ⊢
  --> n : … ≤ 2 * ↑S / 288230376151711744 - 1 - … ∧ 2 * ↑S / 288230376151711744 - 1 - … ≤ …  ⊢ (long)
  constructor <;> linarith only [n, d]

theorem sE_near {d} (hd : d < SQ (ST t 4) 3) (o : spos t y x ≤ spos t x y) : entry' t (sE t) d y x = entry' t (sE t) d x y ∧
    |entry' t (sE t) d x y - ∑ k ∈ range (sdeg (ST t 4) d), scoef (ST t 4) d k * entry' t (sU t) k x y| ≤ NX * (3 / 144115188075855872 : ℝ) := by
  simp only [entry', eq_comm (a := ssec t x)]
  split_ifs with s
  swap; /-> s : ¬ssec t y = ssec t x  ⊢ 0 = 0 ∧ |0 - ∑ x ∈ range (sdeg (Numerics.ST t 4) d), scoef (Numerics.ST t 4) d x * 0| ≤ ↑NX * (3 / 144115188075855872) -/ simp
  --> s : ssec t y = ssec t x
  --> ⊢ fv (sE t (Numerics.ST t 6 * d + spos t y x)) = fv (sE t (Numerics.ST t 6 * d + spos t x y)) ∧ |fv (sE t (Numerics.ST t 6 * d + spos t x y)) - ∑ x_1 ∈ range (sdeg (Numerics.ST t 4) d), scoef (Numerics.ST t 4) d x_1 * fv (sU t (Numerics.ST t 6 * x_1 + spos t x y))| ≤ ↑NX * (3 / 144115188075855872)
  obtain ⟨a, -, -, -, -, a1, -⟩ := row_c h ht hx hy s
  --> a : spos t x y < Numerics.ST t 6;  a1 : tpos t (spos t x y) = max (spos t x y) (spos t y x)
  obtain ⟨b, -, -, -, -, b1, -⟩ := row_c h ht hy hx s.symm
  --> b : spos t y x < Numerics.ST t 6;  b1 : tpos t (spos t y x) = max (spos t y x) (spos t x y)
  have p := ((checked h ht).E _ (pos_lt h ht hx hy s hd)).1
  --> p : 0 < sE t (Numerics.ST t 6 * d + spos t x y)
  simp only [sE, sH, mul_comm _ d, mul_comm (SQ ..), div_mod a, div_mod b, div_mod hd, a1, b1, max_eq_left o, max_eq_right o, if_true, true_and] at p ⊢
  --> p : 0 < 2 * fsum (sdeg (Numerics.ST t 4) d) (fun k => COEF ((Numerics.ST t 4 * 33 + d) * 128 + k)) fun k => sU t (Numerics.ST t 6 * k + spos t x y)
  --> ⊢ |fv (2 * fsum (sdeg (Numerics.ST t 4) d) (fun k => COEF ((Numerics.ST t 4 * 33 + d) * 128 + k)) fun k => sU t (Numerics.ST t 6 * k + spos t x y)) - …| ≤ ↑NX * (3 / 144115188075855872)
  have := (h.series _ (h.stask t ht).1).2.2.1
  --> this : SQ (Numerics.ST t 4) 1 < NX
  have : sdeg (ST t 4) d ≤ SQ (ST t 4) 1 + 1 := by simp [sdeg]
  exact (fsum_near p fun k hk => ⟨by rw [COEF]; split <;> omega, ((checked h ht).U _ (pos_lt h ht hx hy s (by omega))).2⟩).trans (by gcongr; /-> ⊢ sdeg (Numerics.ST t 4) d ≤ NX -/ omega)

omit hx hy

theorem sE_exp (hs : ∀ x y : Fin (scells t), smap t x y = smap t y x) {d} (hd : d < SQ (ST t 4) 3) :
    ‖flat (square t (entry' t (sE t) d) - NormedSpace.exp (srate (ST t 4) d • (square t (smap t) - 1)))‖ ≤ sdelta t := by
  obtain ⟨hp, -, η, -, hn⟩ := h.stask t ht
  --> hp : Numerics.ST t 4 < NQ;  η : 0 ≤ SR t 0
  --> hn : ↑(SQ (Numerics.ST t 4) 1) ^ 2 * (↑(scells t) * SR t 0) ≤ 1 / 4 ∧ 4 * ↑(scells t) + 2 ≤ SG (Numerics.ST t 4) 0 ^ SQ (Numerics.ST t 4) 1
  have m := matrix_exp h hp hd η hn (A := square t (smap t)) hs (fun k => square t (entry' t (sU t) k))
    (by ext x y; /-> x y : Fin (scells t)  ⊢ square t (entry' t (sU t) 0) x y = 1 x y -/ simp [square, sU_zero h ht, dl, one_apply, Fin.val_inj])
    (fun x y => by rw [square, of_apply, entry']; split; /-> x y : Fin (scells t);  h✝ : ssec t ↑y = ssec t ↑x  ⊢ |fv (sU t (Numerics.ST t 6 * SQ (Numerics.ST t 4) 1 + spos t ↑x ↑y))| ≤ 1 -/ exacts [fv_le ((checked h ht).U _ (pos_lt h ht x.2 y.2 ‹_› (by simp))).2, by simp])
    fun k hk x y => sU_step h ht x.2 y.2 hk
  --> m : ‖flat (∑ m ∈ range (sdeg (Numerics.ST t 4) d), scoef (Numerics.ST t 4) d m • square t (entry' t (sU t) m) - NormedSpace.exp (srate (Numerics.ST t 4) d • (square t (smap t) - 1)))‖ ≤ SG (Numerics.ST t 4) 1 * √↑(scells t) + SG (Numerics.ST t 4) 2 * (↑(scells t) * SR t 0)
  have s := (((IsSymm.ext (A := square t (smap t)) fun x y => hs y x).sub isSymm_one).smul (srate (ST t 4) d)).exp.apply
  --> s : ∀ (i j : Fin (scells t)), NormedSpace.exp (srate (Numerics.ST t 4) d • (square t (smap t) - 1)) j i = NormedSpace.exp (srate (Numerics.ST t 4) d • (square t (smap t) - 1)) i j
  generalize NormedSpace.exp (_ : Mat (Fin (scells t))) = X at *
  --> X : Mat (Fin (scells t));  m : ‖flat (… - X)‖ ≤ …;  s : ∀ (i j : Fin (scells t)), X j i = X i j
  --> ⊢ ‖flat (square t (entry' t (sE t) d) - X)‖ ≤ sdelta t
  generalize e : (_ - X) = F at m
  --> F : Mat (Fin (scells t))
  --> e : ∑ m ∈ range (sdeg (Numerics.ST t 4) d), scoef (Numerics.ST t 4) d m • square t (entry' t (sU t) m) - X = F
  --> m : ‖flat F‖ ≤ SG (Numerics.ST t 4) 1 * √↑(scells t) + SG (Numerics.ST t 4) 2 * (↑(scells t) * SR t 0)
  let B := (of fun x y => |F x y|) + of fun _ _ => (NX * (3 / 144115188075855872) : ℝ)
  have b : 1.42 * ‖flat B‖ ≤ sdelta t := by
    grw [sdelta, ← m, map_add, norm_add_le]; gcongr
    --> ⊢ ‖flat (of fun x y => |F x y|)‖ ≤ ‖flat F‖
    · rw [← sq_le_sq₀ (by simp) (by simp)]; /-> ⊢ ‖flat (of fun x y => |F x y|)‖ ^ 2 ≤ ‖flat F‖ ^ 2 -/ simp [flat_sq]
    --> ⊢ ‖flat (of fun x x_1 => ↑NX * (3 / 144115188075855872))‖ ≤ ↑(scells t) * (↑NX * (3 / 144115188075855872))
    · exact flat_le (by positivity) (by norm_num)
  set G := _ - X
  --> ⊢ ‖flat G‖ ≤ sdelta t
  have this (x y) : |G x y| ^ 2 ≤ |B x y| ^ 2 + |B y x| ^ 2 := by
    have this (x y : Fin _) (o : spos t y x ≤ spos t x y) : G y x = G x y ∧ |G x y| ≤ |B x y| := by
      obtain ⟨a, b⟩ := sE_near h ht x.2 y.2 hd o
      --> a : entry' t (sE t) d ↑y ↑x = entry' t (sE t) d ↑x ↑y
      --> b : |entry' t (sE t) d ↑x ↑y - ∑ k ∈ range (sdeg (Numerics.ST t 4) d), scoef (Numerics.ST t 4) d k * entry' t (sU t) k ↑x ↑y| ≤ ↑NX * (3 / 144115188075855872)
      refine ⟨by simp [G, square, a, s x y], (le_abs_self _).trans' ?_⟩
      --> ⊢ |G x y| ≤ B x y
      simp only [B, Matrix.add_apply, of_apply]
      --> ⊢ |G x y| ≤ |F x y| + ↑NX * (3 / 144115188075855872)
      grw [← b, ← abs_add_le]; /-> ⊢ |G x y| ≤ |F x y + (entry' t (sE t) d ↑x ↑y - ∑ k ∈ range (sdeg (Numerics.ST t 4) d), scoef (Numerics.ST t 4) d k * entry' t (sU t) k ↑x ↑y)| -/ simp [G, ← e, Matrix.sum_apply, square]
    rcases le_total (spos t y x) (spos t x y) with o | o
    --> o : spos t ↑y ↑x ≤ spos t ↑x ↑y
    · grw [(this _ _ o).2]; /-> ⊢ |B x y| ^ 2 ≤ |B x y| ^ 2 + |B y x| ^ 2 -/ simp [sq_nonneg]
    --> o : spos t ↑x ↑y ≤ spos t ↑y ↑x
    · grw [(this _ _ o).1, (this _ _ o).2]; /-> ⊢ |B y x| ^ 2 ≤ |B x y| ^ 2 + |B y x| ^ 2 -/ simp [sq_nonneg]
  have := sum_le_sum (s := univ) fun x _ => sum_le_sum (s := univ) fun y _ => this x y
  --> this : ∑ i, ∑ i_1, |G i i_1| ^ 2 ≤ ∑ i, ∑ i_1, (|B i i_1| ^ 2 + |B i_1 i| ^ 2)
  simp only [sum_add_distrib, sum_comm (f := fun x y => |B y x| ^ 2), ← flat_sq] at this
  --> this : ‖flat G‖ ^ 2 ≤ ‖flat B‖ ^ 2 + ‖flat B‖ ^ 2
  exact b.trans' (le_of_sq_le_sq (by linarith [sq_nonneg ‖flat B‖]) (by positivity))

end
end Q
end
section

/-! The sums of a small task are products of two exponentials. -/
namespace Q
noncomputable section
open Matrix Finset Numerics
seal_tables
open scoped RealInnerProductSpace

variable (h : Facts) {t d e i j k l : ℕ} (ht : t < NS) (hd : d < SQ (ST t 4) 3) (he : e < SQ (ST t 4) 3)
  (hj : j < sdim t 3) (hl : l < sdim t 3)
include h ht hd he hj hl

theorem line_near {x y} (hx : x < scells t) (hy : y < scells t) : |(sline t d x j e y l : ℝ) / 4398046511104 - 512 -
    ∑ q ∈ range (sdim t 1 * sdim t 2), entry' t (sE t) d x (q * sdim t 3 + j) * entry' t (sE t) e y (q * sdim t 3 + l)| ≤ 1 / 2199023255552 := by
  have b {x j} (hx : x < _) (hj) := (ite_one (h.bands t ht _ (row_a h ht hx).1 j hj)).2
  have f {x j} (hx : x < _) (hj : j < _) (r hr) := ite_one ((b hx hj).2 r hr)
  --> f : ∀ {x j : ℕ}, x < scells t → j < sdim t 3 → ∀ r < want t (ssec t x) j / 512 % 512, unloc t (want t (ssec t x) j / 512 / 512) r / sdim t 3 < sdim t 1 * sdim t 2 ∧ ssec t (unloc t (want t (ssec t x) j / 512 / 512) r / sdim t 3 * sdim t 3) = want t (ssec t x) j / 512 / 512 ∧ loc t (unloc t (want t (ssec t x) j / 512 / 512) r / sdim t 3 * sdim t 3) = r
  have v {x j} (hx : x < scells t) (hj : j < sdim t 3) (d q) (hq : q ∈ range (sdim t 1 * sdim t 2)) : entry' t (sE t) d x (q * sdim t 3 + j) =
      if ssec t (q * sdim t 3) = want t (ssec t x) j / 512 / 512 then
        fv (sE t (ST t 6 * d + ROW (ST t 5 + x) + want t (ssec t x) j % 512 + loc t (q * sdim t 3))) else 0 := by
    have := (b hx hj).1 q (mem_range.1 hq)
    --> this : if ssec t (q * sdim t 3) = want t (ssec t x) j / 512 / 512 then ssec t (q * sdim t 3 + j) = ssec t x ∧ loc t (q * sdim t 3 + j) = want t (ssec t x) j % 512 + loc t (q * sdim t 3) ∧ loc t (q * sdim t 3) < want t (ssec t x) j / 512 % 512 ∧ unloc t (want t (ssec t x) j / 512 / 512) (loc t (q * sdim t 3)) / sdim t 3 = q else ssec t (q * sdim t 3 + j) ≠ ssec t x
    split_ifs at this ⊢ <;> simp [entry', this, spos, add_assoc]
  have u {x j d} (hx : x < scells t) (hj : j < sdim t 3) (hd : d < SQ (ST t 4) 3) (r) (hr : r < want t (ssec t x) j / 512 % 512) :
      sE t (ST t 6 * d + ROW (ST t 5 + x) + want t (ssec t x) j % 512 + r) ≤ 2 ^ 59 := by
    obtain ⟨q, s, e⟩ := f hx hj r hr
    --> he : e✝ < SQ (Numerics.ST t 4) 3
    --> q : unloc t (want t (ssec t x) j / 512 / 512) r / sdim t 3 < sdim t 1 * sdim t 2
    --> s : ssec t (unloc t (want t (ssec t x) j / 512 / 512) r / sdim t 3 * sdim t 3) = want t (ssec t x) j / 512 / 512
    --> e : loc t (unloc t (want t (ssec t x) j / 512 / 512) r / sdim t 3 * sdim t 3) = r
    obtain ⟨a, c, -⟩ := (if_pos s).mp ((b hx hj).1 _ q)
    --> a : ssec t (unloc t (want t (ssec t x) j / 512 / 512) r / sdim t 3 * sdim t 3 + j) = ssec t x
    --> c : loc t (unloc t (want t (ssec t x) j / 512 / 512) r / sdim t 3 * sdim t 3 + j) = want t (ssec t x) j % 512 + loc t (unloc t (want t (ssec t x) j / 512 / 512) r / sdim t 3 * sdim t 3)
    have := ((checked h ht).E _ (pos_lt h ht hx (pair_lt q hj) a hd)).2
    --> this : sE t (Numerics.ST t 6 * d + spos t x (unloc t (want t (ssec t x) j / 512 / 512) r / sdim t 3 * sdim t 3 + j)) ≤ 576460752303423488
    rwa [spos, c, e, ← add_assoc, ← add_assoc] at this
  rw [sum_congr rfl fun q hq => by rw [v hx hj d q hq, v hy hl e q hq, ite_zero_mul_ite_zero]]
  --> ⊢ |… - ∑ q ∈ range (sdim t 1 * sdim t 2), if ssec t (q * sdim t 3) = want t (ssec t x) j / 512 / 512 ∧ ssec t (q * sdim t 3) = want t (ssec t y) l / 512 / 512 then fv (sE t (Numerics.ST t 6 * d + ROW (Numerics.ST t 5 + x) + want t (ssec t x) j % 512 + loc t (q * sdim t 3))) * fv (sE t (Numerics.ST t 6 * e + ROW (Numerics.ST t 5 + y) + want t (ssec t y) l % 512 + loc t (q * sdim t 3))) else 0| ≤ 1 / 2199023255552
  simp only [sline]
  split <;> rename_i s
  swap
  --> s : ¬want t (ssec t x) j / 512 / 512 = want t (ssec t y) l / 512 / 512  ⊢ (long)
  · rw [sum_eq_zero (M := ℝ) fun _ _ => if_neg fun a => s (a.1.symm.trans a.2)]; /-> ⊢ |↑((∑ x_1 ∈ range 0, fmul (32 * sE t (… + x_1)) (sE t (… + x_1)) / 16 + (512 - 0) * 9007199254740992) / 2048) / 4398046511104 - 512 - 0| ≤ 1 / 2199023255552 -/ norm_num
  --> s : want t (ssec t x) j / 512 / 512 = want t (ssec t y) l / 512 / 512  ⊢ (long)
  simp only [← s, and_self, ← sum_filter]
  have n := range_near fun r hr => fmul_div (u hx hj hd r hr) (u hy hl he r (by
    --> r : ℕ;  hr : r < want t (ssec t x) j / 512 % 512  ⊢ r < want t (ssec t y) l / 512 % 512
    rwa [(ite_one (h.bands t ht _ (row_a h ht hy).1 l hl)).1, ← s, ← (ite_one (h.bands t ht _ (row_a h ht hx).1 j hj)).1])) 16
  have g (q hq s) := (if_pos s).mp ((b hx hj).1 q hq)
  --> g : ∀ q < sdim t 1 * sdim t 2, ssec t (q * sdim t 3) = want t (ssec t x) j / 512 / 512 → ssec t (q * sdim t 3 + j) = ssec t x ∧ loc t (q * sdim t 3 + j) = want t (ssec t x) j % 512 + loc t (q * sdim t 3) ∧ loc t (q * sdim t 3) < want t (ssec t x) j / 512 % 512 ∧ unloc t (want t (ssec t x) j / 512 / 512) (loc t (q * sdim t 3)) / sdim t 3 = q
  --> ⊢ (long)
  rw [sum_sub_distrib, ← sum_mul, ← Nat.cast_sum, sum_const, card_range, nsmul_eq_mul] at n
  generalize ∑ r ∈ _, (_ / 16 : ℕ) = S at n ⊢
  --> S : ℕ
  --> n : |↑S * (↑16 / 144115188075855872) - ↑(want t (ssec t x) j / 512 % 512) * 1 - ∑ i ∈ range (want t (ssec t x) j / 512 % 512), fv (sE t (Numerics.ST t 6 * d + ROW (Numerics.ST t 5 + x) + want t (ssec t x) j % 512 + i)) * fv (sE t (Numerics.ST t 6 * e + ROW (Numerics.ST t 5 + y) + want t (ssec t y) l % 512 + i))| ≤ ↑(want t (ssec t x) j / 512 % 512) * ((↑16 + 3) / 144115188075855872)
  --> ⊢ |↑((S + (512 - want t (ssec t x) j / 512 % 512) * 9007199254740992) / 2048) / 4398046511104 - 512 - ∑ a ∈ range (sdim t 1 * sdim t 2) with ssec t (a * sdim t 3) = want t (ssec t x) j / 512 / 512, fv (sE t (… + loc t (a * sdim t 3))) * fv (sE t (… + loc t (a * sdim t 3)))| ≤ 1 / 2199023255552
  rw [← sum_nbij' (s := {q ∈ range (sdim t 1 * sdim t 2) | ssec t (q * sdim t 3) = want t (ssec t x) j / 512 / 512})
    (fun q => loc t (q * sdim t 3)) (unloc t (want t (ssec t x) j / 512 / 512) · / sdim t 3) (by simp +contextual [g])
    (by simp +contextual [f hx hj]) (by simp +contextual [g]) (by simp +contextual [f hx hj]) fun _ _ => rfl] at n
  --> n : |… - ∑ x_1 ∈ range (sdim t 1 * sdim t 2) with ssec t (x_1 * sdim t 3) = want t (ssec t x) j / 512 / 512, fv (sE t (… + loc t (x_1 * sdim t 3))) * fv (sE t (… + loc t (x_1 * sdim t 3)))| ≤ …
  have m := Nat.mod_lt (want t (ssec t x) j / 512) (y := 512) (by simp)
  --> m : want t (ssec t x) j / 512 % 512 < 512
  generalize _ / 512 % 512 = w at n m ⊢
  --> w : ℕ;  n : |↑S * (↑16 / 144115188075855872) - ↑w * 1 - …| ≤ ↑w * ((↑16 + 3) / 144115188075855872)
  --> m : w < 512
  --> ⊢ |↑((S + (512 - w) * 9007199254740992) / 2048) / 4398046511104 - 512 - …| ≤ 1 / 2199023255552
  have c := cast_div (S + (512 - w) * 9007199254740992) 2048
  --> c : ↑(S + (512 - w) * 9007199254740992) = ↑2048 * ↑((S + (512 - w) * 9007199254740992) / 2048) + ↑((S + (512 - w) * 9007199254740992) % 2048) ∧ 0 ≤ ↑((S + (512 - w) * 9007199254740992) % 2048) ∧ ↑((S + (512 - w) * 9007199254740992) % 2048) < ↑2048
  push_cast [abs_le, Nat.cast_sub m.le] at n c ⊢
  --> c : ↑S + (512 - ↑w) * 9007199254740992 = 2048 * … + … ∧ … ∧ … < 2048  ⊢ (long)
  rify at m
  --> m : ↑w < 512  ⊢ (long)
  constructor <;> linarith only [n, m, c]

variable (hi : i < sleft t) (hk : k < sleft t)
include hi hk

theorem dot_near : |sdot t d i j e k l - ∑ x ∈ range (high t), ∑ q ∈ range (sdim t 1 * sdim t 2),
    entry' t (sE t) d (i * high t + x) (q * sdim t 3 + j) * entry' t (sE t) e (k * high t + x) (q * sdim t 3 + l)| ≤ high t / 2199023255552 := by
  have b {i x} (hi : i < sleft t) (hx : x < high t) := (pair_lt hi hx).trans_le (Nat.mul_div_le ..)
  --> b : ∀ {i x : ℕ}, i < sleft t → x < high t → i * high t + x < scells t
  refine (le_of_eq_of_le ?_ (range_near fun x hx => line_near h ht hd he hj hl (b hi hx) (b hk hx))).trans ?_
  --> ⊢ … = |∑ i_1 ∈ range (high t), (↑(sline t d (i * high t + i_1) j e (k * high t + i_1) l) / 4398046511104 - 512) - ∑ i_1 ∈ range (high t), ∑ q ∈ range (sdim t 1 * sdim t 2), entry' t (sE t) d (i * high t + i_1) (q * sdim t 3 + j) * entry' t (sE t) e (k * high t + i_1) (q * sdim t 3 + l)|
  · congr 2; /-> ⊢ sdot t d i j e k l = … -/ simp [sdot, sum_div, mul_comm]
  --> ⊢ ↑(high t) * (1 / 2199023255552) ≤ ↑(high t) / 2199023255552
  · rw [mul_one_div]

theorem dot_exp {ι α β : Type} [Fintype ι] [DecidableEq ι] [Fintype α] [Fintype β] {f : ι → ℕ} {a : α → ℕ} {b : β → ℕ}
    (hf : Enum f (scells t)) (ha : Enum a (high t)) (hb : Enum b (sdim t 1 * sdim t 2)) {K : Mat ι}
    (hs : ∀ x y, K x y = K y x) (hK : ∀ x y, smat t (f x) (f y) = K x y) (ρ σ : α → ι) (μ ν : β → ι)
    (r : ∀ x, f (ρ x) = i * high t + a x ∧ f (σ x) = k * high t + a x) (c : ∀ q, f (μ q) = b q * sdim t 3 + j ∧ f (ν q) = b q * sdim t 3 + l)
    (s : SQ (ST t 4) 2 + d + (SQ (ST t 4) 2 + e) = 32) :
    |sscale t * sdot t d i j e k l - ∑ x, ∑ q, (heat K ^ (SQ (ST t 4) 2 + d)) (ρ x) (μ q) * (heat K ^ (SQ (ST t 4) 2 + e)) (σ x) (ν q)| ≤ serr t d e := by
  obtain ⟨φ, hf⟩ := hf
  --> φ : ι ≃ Fin (scells t);  hf : ∀ (i : ι), f i = ↑(φ i)
  obtain ⟨hp, -, -, τ, -⟩ := h.stask t ht
  --> hp : Numerics.ST t 4 < NQ;  τ : ∀ d < SQ (Numerics.ST t 4) 3, 0 ≤ SR t (4 + d)
  have r0 := (h.series _ hp).1
  --> r0 : 0 < SQ (Numerics.ST t 4) 0
  let X (d : ℕ) := Real.exp ((SQ (ST t 4) 2 + d) / 4 * (centre t - SQ (ST t 4) 0 / 4)) • heat K ^ (SQ (ST t 4) 2 + d)
  have ex (d) : NormedSpace.exp (srate (ST t 4) d • (square t (smap t) - 1)) = reindexAlgEquiv ℝ ℝ φ (X d) := by
    have e (c) (A : Mat ι) : Real.exp c • NormedSpace.exp A = NormedSpace.exp (c • 1 + A) := by
      rw [Matrix.exp_add_of_commute _ _ ((Commute.one_left A).smul_left c), smul_one_eq_diagonal, exp_diagonal]
      --> ⊢ Real.exp c • NormedSpace.exp A = diagonal (NormedSpace.exp fun x => c) * NormedSpace.exp A
      ext; /-> i✝ j✝ : ι  ⊢ (Real.exp c • NormedSpace.exp A) i✝ j✝ = (diagonal (NormedSpace.exp fun x => c) * NormedSpace.exp A) i✝ j✝ -/ simp [Real.exp_eq_exp_ℝ]
    simp only [X, heat_pow, e]
    --> ⊢ … = (reindexAlgEquiv ℝ ℝ φ) (NormedSpace.exp (((↑(SQ (Numerics.ST t 4) 2) + ↑d) / 4 * (centre t - ↑(SQ (Numerics.ST t 4) 0) / 4)) • 1 + -(↑(SQ (Numerics.ST t 4) 2 + d) / 4) • K))
    refine .trans (congrArg _ ?_) (open scoped Matrix.Norms.Operator in
      NormedSpace.map_exp (reindexAlgEquiv ℝ ℝ φ) (continuous_id.matrix_reindex ..) _).symm
    --> ⊢ srate (Numerics.ST t 4) d • (square t (smap t) - 1) = (reindexAlgEquiv ℝ ℝ φ) …
    ext x y; simp [square, smap, ← hK, hf, one_apply, srate, Fin.val_inj]; /-> x y : Fin (scells t)  ⊢ ↑(SQ (Numerics.ST t 4) 0) * (↑(SQ (Numerics.ST t 4) 2) + ↑d) / 16 * (((if x = y then centre t else 0) - smat t ↑x ↑y) * 4 / ↑(SQ (Numerics.ST t 4) 0) - if x = y then 1 else 0) = (if x = y then … * … else 0) + -((↑(SQ (Numerics.ST t 4) 2) + ↑d) / 4 * smat t ↑x ↑y) -/ split <;> field_simp <;> ring
  let A (d i j) : EuclideanSpace ℝ (α × β) := .toLp 2 fun p => entry' t (sE t) d (i * high t + a p.1) (b p.2 * sdim t 3 + j)
  let B (d) (ρ : α → ι) (μ : β → ι) : EuclideanSpace ℝ (α × β) := .toLp 2 fun p => X d (ρ p.1) (μ p.2)
  have n {d e i j k l} (hd he hj hl hi hk) : |sdot t d i j e k l - ⟪A d i j, A e k l⟫| ≤ high t / 2199023255552 :=
    (@dot_near h t d e i j k l ht hd he hj hl hi hk).trans_eq' (by simp only [A, PiLp.inner_apply, ha.sum, hb.sum, Fintype.sum_prod_type]; simp [mul_comm])
  have m {d i j ρ μ} (hd : d < SQ (ST t 4) 3) (r : ∀ x, f (ρ x) = i * high t + a x) (c : ∀ q, f (μ q) = b q * sdim t 3 + j) :
      ‖A d i j - B d ρ μ‖ ≤ sdelta t := by
    refine (sE_exp h ht (φ.surjective.forall₂.2 fun x y => by simp only [smap, ← hf, hK, hs x, eq_comm]) hd).trans' (le_of_sq_le_sq ?_ (by simp))
    --> ⊢ ‖A d i j - B d ρ μ‖ ^ 2 ≤ ‖flat (square t (entry' t (sE t) d) - NormedSpace.exp (srate (Numerics.ST t 4) d • (square t (smap t) - 1)))‖ ^ 2
    rw [ex, EuclideanSpace.norm_sq_eq, EuclideanSpace.norm_sq_eq]
    --> ⊢ ∑ i_1, ‖(A d i j - B d ρ μ).ofLp i_1‖ ^ 2 ≤ ∑ i, ‖(flat (square t (entry' t (sE t) d) - (reindexAlgEquiv ℝ ℝ φ) (X d))).ofLp i‖ ^ 2
    refine (sum_le_univ_sum_of_nonneg fun _ => sq_nonneg _).trans_eq'
      ((sum_image (g := fun p : α × β => (φ (ρ p.1), φ (μ p.2))) ?_).trans (sum_congr rfl fun _ _ => ?_))
    --> ⊢ Set.InjOn (fun p => (φ (ρ p.1), φ (μ p.2))) ↑univ
    · simp [Set.InjOn, -EmbeddingLike.apply_eq_iff_eq, Fin.ext_iff, ← hf, r, c, ha.inj, hb.inj, hj.pos.ne']
    --> x✝¹ : α × β;  x✝ : x✝¹ ∈ univ
    --> ⊢ ‖… (φ (ρ x✝¹.1), φ (μ x✝¹.2))‖ ^ 2 = ‖(A d i j - B d ρ μ).ofLp x✝¹‖ ^ 2
    · simp [A, B, show ∀ (M : Mat (Fin (scells t))) p, flat M p = M p.1 p.2 from fun _ _ => rfl, square, ← hf, r, c]
  have o {d i j} (hd hi hj) : ‖A d i j‖ ≤ SR t (4 + d) := le_of_sq_le_sq (((checked h ht).norm d hd i hi j hj).trans' (by
    --> hd✝ : d✝ < SQ (Numerics.ST t 4) 3;  hj✝ : j✝ < sdim t 3;  hi✝ : i✝ < sleft t
    --> r : ∀ (x : α), f (ρ x) = i✝ * high t + a x ∧ f (σ x) = k * high t + a x
    --> c : ∀ (q : β), f (μ q) = b q * sdim t 3 + j✝ ∧ f (ν q) = b q * sdim t 3 + l
    --> s : SQ (Numerics.ST t 4) 2 + d✝ + (SQ (Numerics.ST t 4) 2 + e) = 32
    --> ⊢ ‖A d i j‖ ^ 2 ≤ sdot t d i j d i j + ↑(high t) / 2199023255552
    linarith [neg_le_of_abs_le (n hd hd hj hj hi hi), real_inner_self_eq_norm_sq (A d i j)])) (τ d hd)
  have τ' := τ e he
  --> τ' : 0 ≤ SR t (4 + e)
  have τ := τ d hd
  --> τ : 0 ≤ SR t (4 + d)
  have m1 := m hd (r · |>.1) (c · |>.1)
  --> m1 : ‖A d i j - B d ρ μ‖ ≤ sdelta t
  have m2 := m he (r · |>.2) (c · |>.2)
  --> m2 : ‖A e k l - B e σ ν‖ ≤ sdelta t
  have δ := (norm_nonneg _).trans m1
  --> δ : 0 ≤ sdelta t
  trans |sscale t * (sdot t d i j e k l - ⟪B d ρ μ, B e σ ν⟫)|
  --> ⊢ … ≤ |sscale t * (sdot t d i j e k l - ⟪B d ρ μ, B e σ ν⟫)|
  · simp only [mul_sub (sscale t), B, X, PiLp.inner_apply, Fintype.sum_prod_type, mul_sum]
    --> ⊢ … ≤ |sscale t * sdot t d i j e k l - ∑ x, ∑ i, sscale t * ⟪(Real.exp ((↑(SQ (Numerics.ST t 4) 2) + ↑d) / 4 * (centre t - ↑(SQ (Numerics.ST t 4) 0) / 4)) • heat K ^ (SQ (Numerics.ST t 4) 2 + d)) (ρ x) (μ i), (Real.exp ((↑(SQ (Numerics.ST t 4) 2) + ↑e) / 4 * (centre t - ↑(SQ (Numerics.ST t 4) 0) / 4)) • heat K ^ (SQ (Numerics.ST t 4) 2 + e)) (σ x) (ν i)⟫|
    apply le_of_eq; congr! 4
    --> x✝¹ : α;  a✝¹ : x✝¹ ∈ univ;  x✝ : β;  a✝ : x✝ ∈ univ
    --> ⊢ … (ρ x✝¹) (μ x✝) * … (σ x✝¹) (ν x✝) = sscale t * ⟪… (ρ x✝¹) (μ x✝), … (σ x✝¹) (ν x✝)⟫
    rify at s
    --> s : ↑(SQ (Numerics.ST t 4) 2) + ↑d + (↑(SQ (Numerics.ST t 4) 2) + ↑e) = 32
    have this (c u v x y : ℝ) : c * ⟪u * x, v * y⟫ = c * u * v * (x * y) := by simp; /-> ⊢ c * (v * y * (u * x)) = c * u * v * (x * y) -/ ring
    simp only [Matrix.smul_apply, smul_eq_mul, this]
    --> ⊢ … = sscale t * … * … * ((heat K ^ (SQ (Numerics.ST t 4) 2 + d)) (ρ x✝¹) (μ x✝) * (heat K ^ (SQ (Numerics.ST t 4) 2 + e)) (σ x✝¹) (ν x✝))
    rw [sscale, ← Real.exp_add, ← Real.exp_add, (Real.exp_eq_one_iff _).2 (by linear_combination (centre t - SQ (ST t 4) 0 / 4) / 4 * s)]; /-> ⊢ (heat K ^ (SQ (Numerics.ST t 4) 2 + d)) (ρ x✝¹) (μ x✝) * (heat K ^ (SQ (Numerics.ST t 4) 2 + e)) (σ x✝¹) (ν x✝) = 1 * ((heat K ^ (SQ (Numerics.ST t 4) 2 + d)) (ρ x✝¹) (μ x✝) * (heat K ^ (SQ (Numerics.ST t 4) 2 + e)) (σ x✝¹) (ν x✝)) -/ ring
  --> ⊢ |sscale t * (sdot t d i j e k l - ⟪B d ρ μ, B e σ ν⟫)| ≤ serr t d e
  rw [abs_mul, serr, sscale, Real.abs_exp]; gcongr
  --> ⊢ |sdot t d i j e k l - ⟪B d ρ μ, B e σ ν⟫| ≤ sdelta t * (SR t (4 + d) + SR t (4 + e) + sdelta t) + ↑(high t) / 2199023255552
  have this (x y u v : EuclideanSpace ℝ (α × β)) : ⟪x, y⟫ - ⟪u, v⟫ = ⟪x, y - v⟫ + ⟪x - u, y⟫ - ⟪x - u, y - v⟫ := by
    simp [inner_sub_left, inner_sub_right]; /-> ⊢ ⟪x, y⟫ - ⟪u, v⟫ = ⟪x, y⟫ - ⟪x, v⟫ + (⟪x, y⟫ - ⟪u, y⟫) - (⟪x, y⟫ - ⟪u, y⟫ - (⟪x, v⟫ - ⟪u, v⟫)) -/ ring
  grw [abs_sub_le _ ⟪A d i j, A e k l⟫, n hd he hj hl hi hk, this, abs_sub, abs_add_le]
  --> ⊢ ↑(high t) / 2199023255552 + (|⟪A d i j, A e k l - B e σ ν⟫| + |⟪A d i j - B d ρ μ, A e k l⟫| + |⟪A d i j - B d ρ μ, A e k l - B e σ ν⟫|) ≤ …
  repeat grw [abs_real_inner_le_norm]
  --> ⊢ ↑(high t) / 2199023255552 + (‖A d i j‖ * ‖A e k l - B e σ ν‖ + ‖A d i j - B d ρ μ‖ * ‖A e k l‖ + ‖A d i j - B d ρ μ‖ * ‖A e k l - B e σ ν‖) ≤ …
  grw [o hd hi hj, o he hk hl, m1, m2]; /-> ⊢ ↑(high t) / 2199023255552 + (SR t (4 + d) * sdelta t + sdelta t * SR t (4 + e) + sdelta t * sdelta t) ≤ … -/ linarith

end
end Q
end
section

/-! The small tasks are rings, and overlaps of baths with a matrix unit inserted. -/
set_option maxHeartbeats 300000
namespace Q
noncomputable section
open Matrix Finset Numerics
open scoped Kronecker RealInnerProductSpace
seal_tables

theorem ring_task (h : Facts) {t k v w} (hk : k < 5) (hv : Listed v) (hw : Listed w) (a : istask t (k + 1) v w (third (k + 1)) 16 ≠ 0) :
    |Z (ring (share (k + 1) 0) (k % 3) (piece v) (piece w)) - SR t 3| ≤ SR t 2 := by
  obtain ⟨ht, a⟩ := (ite_ne_right_iff.1 a).1
  --> ht : t < NS
  --> a : Numerics.ST t 0 = k + 1 ∧ Numerics.ST t 1 = v ∧ Numerics.ST t 2 = w ∧ Numerics.ST t 3 = third (k + 1) ∧ SQ (Numerics.ST t 4) 2 = 16 ∧ SQ (Numerics.ST t 4) 3 = 33 - 2 * 16
  obtain ⟨e, he⟩ := rep_piece hv
  --> e : (piece v).ι ≃ Fin (odim v)
  --> he : ∀ (u t : Fin 8) (i j : (piece v).ι), (piece v).W u t i j = nobj v ↑u ↑t ↑(e i) ↑(e j)
  obtain ⟨f, hf⟩ := rep_piece hw
  --> f : (piece w).ι ≃ Fin (odim w)
  --> hf : ∀ (u t : Fin 8) (i j : (piece w).ι), (piece w).W u t i j = nobj w ↑u ↑t ↑(f i) ↑(f j)
  obtain ⟨o, z⟩ := h.twist k hk
  --> o : odim (third (k + 1)) = k % 3 / 2 + 1
  --> z : ∀ i < k % 3 / 2 + 1, ∀ j < k % 3 / 2 + 1, ∀ u < 8, ∀ t < 8, nobj (third (k + 1)) 0 (ru (k + 1) u t) i j = if k % 3 < 2 ∨ u ≠ 0 ∨ nbar t = t then dl i j else (↑(nbar t) - ↑t) * (↑i - ↑j)
  have m := Enum.prod ⟨e, fun _ => rfl⟩ ⟨f, fun _ => rfl⟩
  --> m : Enum (fun p => ↑(e p.1) * odim w + ↑(f p.2)) (odim v * odim w)
  have n {n} (c : odim v * odim w * (k % 3 / 2 + 1) = n := by simp [high, sleft, scells, sdim, a, o]) := c ▸ (m.prod (enum_fin (k % 3 / 2 + 1))).comp (Equiv.prodAssoc ..).symm
  --> n : ∀ {n : ℕ}, autoParam (odim v * odim w * (k % 3 / 2 + 1) = n) ring_task._auto_1_1 → Enum (fun i => (↑(e ((Equiv.prodAssoc (piece v).ι (piece w).ι (Fin (k % 3 / 2 + 1))).symm i).1.1) * odim w + ↑(f ((Equiv.prodAssoc (piece v).ι (piece w).ι (Fin (k % 3 / 2 + 1))).symm i).1.2)) * (k % 3 / 2 + 1) + ↑((Equiv.prodAssoc (piece v).ι (piece w).ι (Fin (k % 3 / 2 + 1))).symm i).2) n
  have b : 0 < SQ (ST t 4) 3 ∧ sdim t 3 = k % 3 / 2 + 1 ∧ 0 < sleft t ∧ odim v * odim w = sdim t 1 * sdim t 2 := by simp [sleft, sdim, a, o]
  have s := ring_symm (share (k + 1) 0) (k % 3) (piece v) (piece w)
  --> s : ∀ (i j : (piece v).ι × (piece w).ι × Fin (k % 3 / 2 + 1)), ring (share (k + 1) 0) (k % 3) (piece v) (piece w) i j = ring (share (k + 1) 0) (k % 3) (piece v) (piece w) j i
  have this (hK) (j) (hj : j < sdim t 3) := dot_exp h ht b.1 b.1 hj hj b.2.2.1 b.2.2.1 n n (b.2.2.2 ▸ m) s hK id id
    (fun q => (q.1, q.2, .ofNat _ j)) (fun q => (q.1, q.2, .ofNat _ j)) (by simp) (by simp [b.2.1, Nat.mod_eq_of_lt (b.2.1 ▸ hj)]) (by omega)
  replace this := range_near (this fun x y => ?_)
  --> this : |∑ i ∈ range (sdim t 3), sscale t * sdot t 0 0 i 0 0 i - ∑ i ∈ range (sdim t 3), ∑ x, ∑ q, (heat (ring (share (k + 1) 0) (k % 3) (piece v) (piece w)) ^ (SQ (Numerics.ST t 4) 2 + 0)) (id x) (q.1, q.2, Fin.ofNat (k % 3 / 2 + 1) i) * (heat (ring (share (k + 1) 0) (k % 3) (piece v) (piece w)) ^ (SQ (Numerics.ST t 4) 2 + 0)) (id x) (q.1, q.2, Fin.ofNat (k % 3 / 2 + 1) i)| ≤ ↑(sdim t 3) * serr t 0 0
  · grw [← (checked h ht).ring.resolve_left (by omega), ← this, ← abs_sub, mul_sum, sub_sub_sub_cancel_left]
    --> ⊢ … ≤ |∑ i ∈ range (sdim t 3), ∑ x, ∑ q, (heat (ring (share (k + 1) 0) (k % 3) (piece v) (piece w)) ^ (SQ (Numerics.ST t 4) 2 + 0)) (id x) (q.1, q.2, Fin.ofNat (k % 3 / 2 + 1) i) * (heat (ring (share (k + 1) 0) (k % 3) (piece v) (piece w)) ^ (SQ (Numerics.ST t 4) 2 + 0)) (id x) (q.1, q.2, Fin.ofNat (k % 3 / 2 + 1) i) - SR t 3|
    apply le_of_eq; congr 2; clear this
    --> ⊢ Z (ring (share (k + 1) 0) (k % 3) (piece v) (piece w)) = ∑ i ∈ range (sdim t 3), ∑ x, ∑ q, (heat (ring (share (k + 1) 0) (k % 3) (piece v) (piece w)) ^ (SQ (Numerics.ST t 4) 2 + 0)) (id x) (q.1, q.2, Fin.ofNat (k % 3 / 2 + 1) i) * (heat (ring (share (k + 1) 0) (k % 3) (piece v) (piece w)) ^ (SQ (Numerics.ST t 4) 2 + 0)) (id x) (q.1, q.2, Fin.ofNat (k % 3 / 2 + 1) i)
    generalize ring _ _ (piece v) (piece w) = K at s ⊢
    --> K : Mat ((piece v).ι × (piece w).ι × Fin (k % 3 / 2 + 1))
    --> s : ∀ (i j : (piece v).ι × (piece w).ι × Fin (k % 3 / 2 + 1)), K i j = K j i
    --> ⊢ Z K = ∑ i ∈ range (sdim t 3), ∑ x, ∑ q, (heat K ^ (SQ (Numerics.ST t 4) 2 + 0)) (id x) … * (heat K ^ (SQ (Numerics.ST t 4) 2 + 0)) (id x) …
    trans (heat K ^ 16 * heat K ^ 16).trace
    --> ⊢ Z K = trace (heat K ^ 16 * heat K ^ 16)
    · rw [← pow_add, heat_pow, Z]; /-> ⊢ trace (NormedSpace.exp (-8 • K)) = trace (NormedSpace.exp (-(↑(16 + 16) / 4) • K)) -/ norm_num
    --> ⊢ trace (heat K ^ 16 * heat K ^ 16) = …
    rw [b.2.1, sum_range, sum_comm]
    --> ⊢ trace (heat K ^ 16 * heat K ^ 16) = ∑ y, ∑ x, ∑ q, … (id y) (q.1, q.2, Fin.ofNat (k % 3 / 2 + 1) ↑x) * … (id y) (q.1, q.2, Fin.ofNat (k % 3 / 2 + 1) ↑x)
    refine sum_congr rfl fun x _ => ?_
    --> x : (piece v).ι × (piece w).ι × Fin (k % 3 / 2 + 1);  x✝ : x ∈ univ
    --> ⊢ Matrix.diag (heat K ^ 16 * heat K ^ 16) x = ∑ x_1, ∑ q, … (id x) (q.1, q.2, Fin.ofNat (k % 3 / 2 + 1) ↑x_1) * … (id x) (q.1, q.2, Fin.ofNat (k % 3 / 2 + 1) ↑x_1)
    rw [sum_comm]
    --> ⊢ … = ∑ y, ∑ x_1, … (id x) (y.1, y.2, Fin.ofNat (k % 3 / 2 + 1) ↑x_1) * … (id x) (y.1, y.2, Fin.ofNat (k % 3 / 2 + 1) ↑x_1)
    simp [a, Matrix.mul_apply, Fintype.sum_prod_type, heat, (((IsSymm.ext fun _ _ => s ..).smul _).exp.pow _).apply x, -neg_smul]
  --> x y : (piece v).ι × (piece w).ι × Fin (k % 3 / 2 + 1)  ⊢ (long)
  rw [smat_eq h ht (Enum.lt n x) (Enum.lt n y)]
  simp only [sdim, a, o, div_mod (Fin.is_lt _), triple, z _ (Fin.is_lt _) _ (Fin.is_lt _) _ (Fin.is_lt _) _ (Fin.is_lt _), ring, of_apply, he, hf]
  simp [Fin.sum_univ_eight, weld, Fin.sum_univ_six, kco, lu, lv, share, nG, nsg, G, sg, ch, keep, tw, chg, nbar, dl, δ, Fin.val_inj, -mul_ite, -ite_mul]
  norm_num [← div_div, -mul_ite, -ite_mul]; ring

theorem ring_le (h : Facts) {k v w} (hk : k < 3 ∨ k < 5 ∧ v = 124) (hv : Tight v) (hw : Tight w) (a : isring (k + 1) v w ≠ 0) (c) :
    c * Z (ring (share (k + 1) 0) (k % 3) (piece v) (piece w)) ≤ most c (rtask (k + 1) v w) := by
  simp only [isring] at a
  --> a : (if v < 62 ∧ w < 62 then ∑ x ∈ range 2, ∑ x_1 ∈ range 2, (istask (rtask (k + 1) v w) (k + 1) (framed x v x_1) (framed x w x_1) (third (k + 1)) 16 + istask (rtask (k + 1) v w) (k + 1) (framed x w x_1) (framed x v x_1) (third (k + 1)) 16) else istask (rtask (k + 1) v w) (k + 1) v w (third (k + 1)) 16 + istask (rtask (k + 1) v w) (k + 1) w v (third (k + 1)) 16) ≠ 0
  generalize rtask .. = t at a ⊢
  --> t : ℕ
  --> a : (if v < 62 ∧ w < 62 then ∑ x ∈ range 2, ∑ x_1 ∈ range 2, (istask t (k + 1) (framed x v x_1) (framed x w x_1) (third (k + 1)) 16 + istask t (k + 1) (framed x w x_1) (framed x v x_1) (third (k + 1)) 16) else istask t (k + 1) v w (third (k + 1)) 16 + istask t (k + 1) w v (third (k + 1)) 16) ≠ 0
  --> ⊢ c * Z (ring (share (k + 1) 0) (k % 3) (piece v) (piece w)) ≤ most c t
  have this {v w} (hv hw) (a : istask t (k + 1) v w (third (k + 1)) 16 + istask t (k + 1) w v (third (k + 1)) 16 ≠ 0) := (not_and_or.1 (mt add_eq_zero.2 a)).elim
    (ring_task h (by omega) hv hw) fun a => ring_comm .. ▸ ring_task h (by omega) hw hv a
  --> this : ∀ {v w : ℕ}, Listed v → Listed w → istask t (k + 1) v w (third (k + 1)) 16 + istask t (k + 1) w v (third (k + 1)) 16 ≠ 0 → |Z (ring (share (k + 1) 0) (k % 3) (piece v) (piece w)) - SR t 3| ≤ SR t 2
  rw [most, ← sub_le_iff_le_add', ← mul_sub]
  --> ⊢ c * (Z (ring (share (k + 1) 0) (k % 3) (piece v) (piece w)) - SR t 3) ≤ |c| * SR t 2
  refine (le_abs_self _).trans ?_
  --> ⊢ |c * (Z (ring (share (k + 1) 0) (k % 3) (piece v) (piece w)) - SR t 3)| ≤ |c| * SR t 2
  rw [abs_mul]; gcongr
  --> ⊢ |Z (ring (share (k + 1) 0) (k % 3) (piece v) (piece w)) - SR t 3| ≤ SR t 2
  split_ifs at a with b
  swap; /-> b : ¬(v < 62 ∧ w < 62);  a : istask t (k + 1) v w (third (k + 1)) 16 + istask t (k + 1) w v (third (k + 1)) 16 ≠ 0 -/ exact this hv.listed hw.listed a
  --> b : v < 62 ∧ w < 62
  --> a : ∑ x ∈ range 2, ∑ x_1 ∈ range 2, (istask t (k + 1) (framed x v x_1) (framed x w x_1) (third (k + 1)) 16 + istask t (k + 1) (framed x w x_1) (framed x v x_1) (third (k + 1)) 16) ≠ 0
  unfold Tight at hv hw
  --> hv : v = 124 ∨ v = 94 ∨ v < 62 ∧ doubled v = 1;  hw : w = 124 ∨ w = 94 ∨ w < 62 ∧ doubled w = 1
  obtain ⟨i, hi, a⟩ := exists_ne_zero_of_sum_ne_zero a
  --> i : ℕ;  hi : i ∈ range 2
  --> a : ∑ x ∈ range 2, (istask t (k + 1) (framed i v x) (framed i w x) (third (k + 1)) 16 + istask t (k + 1) (framed i w x) (framed i v x) (third (k + 1)) 16) ≠ 0
  obtain ⟨j, hj, a⟩ := exists_ne_zero_of_sum_ne_zero a
  --> j : ℕ;  hj : j ∈ range 2
  --> a : istask t (k + 1) (framed i v j) (framed i w j) (third (k + 1)) 16 + istask t (k + 1) (framed i w j) (framed i v j) (third (k + 1)) 16 ≠ 0
  obtain ⟨c, d, e⟩ := ring_framed (v := v) (w := w) (k % 3) (by omega) (by omega) (mem_range.1 hi) (mem_range.1 hj)
  --> c : framed i v j < 62;  d : framed i w j < 62
  --> e : Z (ring 0 (k % 3) (word v) (word w)) = Z (ring 0 (k % 3) (word (framed i v j)) (word (framed i w j)))
  grw [← this (.inl c) (.inl d) a, show share (k + 1) 0 = 0 by simp [share]; omega, piece_eq b.1, piece_eq b.2, piece_eq c, piece_eq d, e]

def unit (a i j : ℕ) : Mat (Fin (chi a + 1)) := of fun x y => if x = j ∧ y = i ∧ charge a i = charge a j then 1 else 0

abbrev ins (a i j : ℕ) (s : Fin 32) : Ket := ⟨bath a, fun τ => if τ = s then unit a i j else 1, _, bath_par a, fun τ x y => by
  --> ⊢ (if τ = s then unit a i j else 1) x y ≠ 0 → (1, fun i => ↑(charge a ↑i)).2 x = (1, fun i => ↑(charge a ↑i)).2 y + 0
  beta_reduce; split <;> simp only [unit, of_apply, one_apply] <;> split_ifs with e <;> simp [e]⟩

theorem chain_task (h : Facts) {t a w b i k j l} (s : istask t 0 (a + 126) w (b + 126) 0 = 1) (hw : Listed w)
    (ma : ismember a i k = 1) (mb : ismember b j l = 1) (d : Fin 32) :
    |sel t i k j l d - ⟪kvec (ins a i k d), lift (piece w) (kvec (ins b j l 0))⟫| ≤ serr t (32 - d) d ∧
      (ST t 10 = 0 ∨ Advised t i k j l) := by
  obtain ⟨ht, s⟩ := ite_one s
  --> ht : t < NS
  --> s : Numerics.ST t 0 = 0 ∧ Numerics.ST t 1 = a + 126 ∧ Numerics.ST t 2 = w ∧ Numerics.ST t 3 = b + 126 ∧ SQ (Numerics.ST t 4) 2 = 0 ∧ SQ (Numerics.ST t 4) 3 = 33 - 2 * 0
  obtain ⟨e, he⟩ := rep_piece hw
  --> e : (piece w).ι ≃ Fin (odim w)
  --> he : ∀ (u t : Fin 8) (i j : (piece w).ι), (piece w).W u t i j = nobj w ↑u ↑t ↑(e i) ↑(e j)
  replace ma := ite_one ma
  --> ma : i ≤ chi a ∧ k ≤ chi a ∧ UNIT (a + 126) i k ≠ 0 ∧ UNIT (a + 126) k i ≠ 0 ∧ charge a i = charge a k
  replace mb := ite_one mb
  --> mb : j ≤ chi b ∧ l ≤ chi b ∧ UNIT (b + 126) j l ≠ 0 ∧ UNIT (b + 126) l j ≠ 0 ∧ charge b j = charge b l
  have n : sleft t = chi a + 1 ∧ sdim t 1 = chi a + 1 ∧ sdim t 2 = odim w ∧ sdim t 3 = chi b + 1 := by simp [sleft, sdim, s, odim]
  have m : high t = odim w * (chi b + 1) := by simp [high, scells, n, mul_assoc]
  refine ⟨?_, (checked h ht).advice.imp_right fun a =>
    ite_one <| (a i (by omega) k (by omega) j (by omega) l (by omega)).resolve_left (by simp [used, s, ma, mb])⟩
  --> ⊢ |sel t i k j l ↑d - ⟪kvec (ins a i k d), (lift (piece w)) (kvec (ins b j l 0))⟫| ≤ serr t (32 - ↑d) ↑d
  lift i to Fin (chi a + 1) using by omega
  --> i : Fin (chi a + 1)
  --> ma : ↑i ≤ chi a ∧ k ≤ chi a ∧ UNIT (a + 126) (↑i) k ≠ 0 ∧ UNIT (a + 126) k ↑i ≠ 0 ∧ charge a ↑i = charge a k
  --> ⊢ |sel t (↑i) k j l ↑d - ⟪kvec (ins a (↑i) k d), (lift (piece w)) (kvec (ins b j l 0))⟫| ≤ serr t (32 - ↑d) ↑d
  lift k to Fin (chi a + 1) using by omega
  --> k : Fin (chi a + 1)
  --> ma : ↑i ≤ chi a ∧ ↑k ≤ chi a ∧ UNIT (a + 126) ↑i ↑k ≠ 0 ∧ UNIT (a + 126) ↑k ↑i ≠ 0 ∧ charge a ↑i = charge a ↑k
  --> ⊢ |sel t (↑i) (↑k) j l ↑d - ⟪kvec (ins a (↑i) (↑k) d), …⟫| ≤ serr t (32 - ↑d) ↑d
  lift j to Fin (chi b + 1) using by omega
  --> j : Fin (chi b + 1)
  --> mb : ↑j ≤ chi b ∧ l ≤ chi b ∧ UNIT (b + 126) (↑j) l ≠ 0 ∧ UNIT (b + 126) l ↑j ≠ 0 ∧ charge b ↑j = charge b l
  --> ⊢ |sel t (↑i) (↑k) (↑j) l ↑d - ⟪kvec (ins a (↑i) (↑k) d), (lift (piece w)) (kvec (ins b (↑j) l 0))⟫| ≤ serr t (32 - ↑d) ↑d
  lift l to Fin (chi b + 1) using by omega
  --> l : Fin (chi b + 1)
  --> mb : ↑j ≤ chi b ∧ ↑l ≤ chi b ∧ UNIT (b + 126) ↑j ↑l ≠ 0 ∧ UNIT (b + 126) ↑l ↑j ≠ 0 ∧ charge b ↑j = charge b ↑l
  --> ⊢ |sel t ↑i ↑k ↑j ↑l ↑d - ⟪kvec (ins a (↑i) (↑k) d), (lift (piece w)) (kvec (ins b (↑j) (↑l) 0))⟫| ≤ serr t (32 - ↑d) ↑d
  have ew : Enum _ _ := ⟨e, fun _ => rfl⟩
  --> ew : Enum (fun x => ↑(e x)) (odim w)
  let f (x : (bath a).ι × (bath b).ι × (piece w).ι) : ℕ := (x.1 * odim w + e x.2.2) * (chi b + 1) + x.2.1
  have hf : Enum f (scells t) := by
    simp only [scells, n]
    --> ⊢ Enum f ((chi a + 1) * odim w * (chi b + 1))
    exact (((enum_fin _).prod ew).prod (enum_fin _)).comp (((Equiv.refl _).prodCongr (.prodComm ..)).trans (Equiv.prodAssoc ..).symm)
  have hK (x y) : smat t (f x) (f y) = K (bath a) ((bath b).comp (piece w)) x y := by
    have z (a) (i j : Fin (chi a + 1)) : nket a 0 0 i j = δ i j := by simp [nket, dl, δ, Fin.val_inj]
    rw [smat_eq h ht (hf.lt x) (hf.lt y)]
    --> ⊢ ∑ u, ∑ v, triple (Numerics.ST t 0) (fun x1 x2 => nobj (Numerics.ST t 1) x1 x2 (f x / sdim t 3 / sdim t 2) (f y / sdim t 3 / sdim t 2)) (fun x1 x2 => nobj (Numerics.ST t 2) x1 x2 (f x / sdim t 3 % sdim t 2) (f y / sdim t 3 % sdim t 2)) (fun x1 x2 => nobj (Numerics.ST t 3) x1 x2 (f x % sdim t 3) (f y % sdim t 3)) ↑u ↑v = …
    simp only [f, s, n, div_mod (Fin.is_lt _), triple, ← he]
    --> ⊢ ∑ x_1, ∑ v, kco 0 ↑x_1 ↑v * nobj (a + 126) (lu 0 ↑x_1) (lv 0 ↑x_1 ↑v) ↑x.1 ↑y.1 * (piece w).W x_1 v x.2.2 y.2.2 * nobj (b + 126) 0 (ru 0 ↑x_1 ↑v) ↑x.2.1 ↑y.2.1 = …
    simp [K, mpo, Fin.sum_univ_eight, Fin.sum_univ_six, z, one_δ, δ_pair, kco, lu, lv, ru, share, nG, G, ch, nobj.eq_1 (_ + 126)]; ring
  have ea := (ew.prod (enum_fin (chi b + 1))).comp (.prodComm ..)
  --> ea : Enum (fun i => ↑(e ((Equiv.prodComm (Fin (chi b + 1)) (piece w).ι) i).1) * (chi b + 1) + ↑((Equiv.prodComm (Fin (chi b + 1)) (piece w).ι) i).2) (odim w * (chi b + 1))
  have eb := (enum_fin (chi a + 1)).prod ew
  --> eb : Enum (fun p => ↑p.1 * odim w + ↑(e p.2)) ((chi a + 1) * odim w)
  have this (i k : (bath a).ι) (j l : (bath b).ι) (d c) (o : d + c = 32) := dot_exp h ht (d := d) (e := c) (i := i) (j := j) (k := k) (l := l)
    (a := fun x : (bath b).ι × _ => e x.2 * (chi b + 1) + x.1) (b := fun q : (bath a).ι × _ => q.1 * odim w + e q.2)
    (by omega) (by omega) (by omega) (by omega) (by omega) (by omega) hf (by rw [m]; /-> ma : ↑i✝ ≤ chi a ∧ ↑k✝ ≤ chi a ∧ UNIT (a + 126) ↑i✝ ↑k✝ ≠ 0 ∧ UNIT (a + 126) ↑k✝ ↑i✝ ≠ 0 ∧ charge a ↑i✝ = charge a ↑k✝;  mb : ↑j✝ ≤ chi b ∧ ↑l✝ ≤ chi b ∧ UNIT (b + 126) ↑j✝ ↑l✝ ≠ 0 ∧ UNIT (b + 126) ↑l✝ ↑j✝ ≠ 0 ∧ charge b ↑j✝ = charge b ↑l✝;  i k : (bath a).ι;  j l : (bath b).ι;  d c : ℕ;  o : d + c = 32  ⊢ Enum (fun x => ↑(e x.2) * (chi b + 1) + ↑x.1) (odim w * (chi b + 1)) -/ exact ea)
    (by simp only [n]; exact eb) (K_symm (bath a) ((bath b).comp (piece w))) hK (i, ·) (k, ·) (fun q => (q.1, j, q.2)) (fun q => (q.1, l, q.2))
    (by simp [f, m, add_mul, mul_assoc, add_assoc]) (by simp [f, n]) (by omega)
  --> this : ∀ (i k : (bath a).ι) (j l : (bath b).ι) (d c : ℕ), d + c = 32 → |sscale t * sdot t d (↑i) (↑j) c ↑k ↑l - ∑ x, ∑ q, (heat (K (bath a) ((bath b).comp (piece w))) ^ (SQ (Numerics.ST t 4) 2 + d)) (i, x) (q.1, j, q.2) * (heat (K (bath a) ((bath b).comp (piece w))) ^ (SQ (Numerics.ST t 4) 2 + c)) (k, x) (q.1, l, q.2)| ≤ serr t d c
  have y := ZY_two (K (bath a) ((bath b).comp (piece w))) (unit a i k ⊗ₖ 1) (1 ⊗ₖ (unit b j l ⊗ₖ 1)) 0 d
  replace y := Eq.trans (a := ⟪kvec (ins a i k d), lift (piece w) (kvec (ins b j l 0))⟫) (by
    --> ⊢ … = ZY (K (bath a) ((bath b).comp (piece w))) fun τ => (if τ = 0 then kroneckerMap (fun x1 x2 => x1 * x2) 1 (kroneckerMap (fun x1 x2 => x1 * x2) (unit b ↑j ↑l) 1) else 1) * if τ = d + 0 then kroneckerMap (fun x1 x2 => x1 * x2) (unit a ↑i ↑k) 1 else 1
    rw [lift_kvec, inner_kvec, ov]; refine congrArg (ZY _) (funext fun τ => ?_)
    --> τ : Fin 32
    --> ⊢ kroneckerMap (fun x1 x2 => x1 * x2) ((ins a (↑i) (↑k) d).Y τ) (((ins b (↑j) (↑l) 0).comp (piece w)).Y τ) = …
    simp only [add_zero]; split_ifs <;> simp [← mul_kronecker_mul]) y
  --> y : ⟪kvec (ins a (↑i) (↑k) d), (lift (piece w)) (kvec (ins b (↑j) (↑l) 0))⟫ = (kroneckerMap (fun x1 x2 => x1 * x2) (unit a ↑i ↑k) 1 * heat (K (bath a) ((bath b).comp (piece w))) ^ (32 - ↑d) * (kroneckerMap (fun x1 x2 => x1 * x2) 1 (kroneckerMap (fun x1 x2 => x1 * x2) (unit b ↑j ↑l) 1) * heat (K (bath a) ((bath b).comp (piece w))) ^ ↑d)).trace
  have sy : (heat (K (bath a) ((bath b).comp (piece w)))).IsSymm := ((IsSymm.ext fun _ _ => K_symm ..).smul _).exp
  generalize heat (K (bath a) _) = E at this y sy
  --> E : Mat ((bath a).ι × ((bath b).comp (piece w)).ι)
  --> this : ∀ (i k : (bath a).ι) (j l : (bath b).ι) (d c : ℕ), d + c = 32 → |… - ∑ x, ∑ q, (E ^ (SQ (Numerics.ST t 4) 2 + d)) (i, x) (q.1, j, q.2) * (E ^ (SQ (Numerics.ST t 4) 2 + c)) (k, x) (q.1, l, q.2)| ≤ serr t d c
  --> y : … = (… * E ^ (32 - ↑d) * (… * E ^ ↑d)).trace;  sy : IsSymm E
  have tr (A B : Mat ((bath a).ι × (bath b).ι × (piece w).ι)) : (unit a i k ⊗ₖ 1 * A * (1 ⊗ₖ (unit b j l ⊗ₖ 1) * Bᵀ)).trace =
      ∑ x, ∑ q : _ × _, A (i, x) (q.1, l, q.2) * B (k, x) (q.1, j, q.2) := by
    simp [trace, Matrix.mul_apply, Fintype.sum_prod_type, unit, ma, mb, one_apply, Fin.val_inj, ite_and]
  --> tr : ∀ (A B : Mat ((bath a).ι × (bath b).ι × (piece w).ι)), (kroneckerMap (fun x1 x2 => x1 * x2) (unit a ↑i ↑k) 1 * A * (kroneckerMap (fun x1 x2 => x1 * x2) 1 (kroneckerMap (fun x1 x2 => x1 * x2) (unit b ↑j ↑l) 1) * Bᵀ)).trace = ∑ x, ∑ q, A (i, x) (q.1, l, q.2) * B (k, x) (q.1, j, q.2)
  rw [y, ← sy.pow d, tr, sel]
  --> ⊢ |(if ↑d < 17 then sX t ↑i ↑k ↑j ↑l ↑d else sX t (↑k) (↑i) (↑l) (↑j) (32 - ↑d)) - ∑ x, ∑ q, (E ^ (32 - ↑d)) (i, x) (q.1, l, q.2) * (E ^ ↑d) (k, x) (q.1, j, q.2)| ≤ serr t (32 - ↑d) ↑d
  split
  --> h✝ : ↑d < 17  ⊢ |sX t ↑i ↑k ↑j ↑l ↑d - …| ≤ serr t (32 - ↑d) ↑d
  · simpa [sX, used, s, ma, mb] using this i k l j (32 - d) d (by omega)
  --> h✝ : ¬↑d < 17  ⊢ |sX t (↑k) (↑i) (↑l) (↑j) (32 - ↑d) - …| ≤ serr t (32 - ↑d) ↑d
  · rw [serr, add_comm (SR ..), ← serr]
    --> ⊢ … ≤ serr t (↑d) (32 - ↑d)
    simpa [sX, used, s, ma, mb, Nat.sub_sub_self d.2.le, mul_comm] using this k i j l d (32 - d) (by omega)

def mem (g k : ℕ) (τ : Fin 32) : V := co (MB g k 0 % 2) (kvec (ins (MB g k 0 / 2) (MB g k 1) (MB g k 2) τ))

def el (g k w l : ℕ) (d : Fin 32) : ℝ := ⟪mem g k d, lift (piece w) (mem g l 0)⟫

theorem delay_lift (d s x) : delay d (lift s x) = lift s (delay d x) := by
  obtain ⟨s, a, rfl⟩ := spanned x
  --> s : Finset Ket;  a : Ket → ℝ
  --> ⊢ (delay d) ((lift s✝) (∑ i ∈ s, a i • kvec i)) = (lift s✝) ((delay d) (∑ i ∈ s, a i • kvec i))
  simp [delay, lift, Ket.comp]

theorem delay_mem (d g k τ) : delay d (mem g k τ) = mem g k (τ - d) := by
  rcases (MB g k 0).mod_two_eq_zero_or_one with e | e <;> simp only [mem, e, co_zero, co_one, J, delay_lift] <;> simp [delay, ins, eq_sub_iff_add_eq]

theorem el_shift (g k w l τ σ) : ⟪mem g k τ, lift (piece w) (mem g l σ)⟫ = el g k w l (τ - σ) := by
  rw [← delay_iso σ, delay_lift, delay_mem, delay_mem, sub_self, el]

theorem el_co {w} (hw : w < 62) (g k l τ σ) : ⟪co w (mem g k τ), mem g l σ⟫ = el g k w l (τ - σ) := by
  rw [← el_shift, piece_eq hw, lift_word]

variable (h : Facts) {g k w l : ℕ} (hg : g < 5) (hw : Listed w)
include h hg hw

theorem el_near (hk : k < DF g 6) (hl : l < DF g 6) (s : sees (MB g k 0) w (MB g l 0) = 1) (d : Fin 32) :
    let t := view (MB g k 0) w (MB g l 0); let x := sel t (MB g k 1) (MB g k 2) (MB g l 1) (MB g l 2) d
    |x - el g k w l d| ≤ serr t (32 - d) d ∧ (ST t 10 = 0 ∨ Advised t (MB g k 1) (MB g k 2) (MB g l 1) (MB g l 2)) := by
  obtain ⟨s, c⟩ := ite_one s
  --> s : istask (view (MB g k 0) w (MB g l 0)) 0 (MB g k 0 / 2 + 126) (framed (MB g k 0) w (MB g l 0)) (MB g l 0 / 2 + 126) 0 = 1
  --> c : w < 62 ∨ MB g k 0 % 2 = 0 ∧ MB g l 0 % 2 = 0
  obtain ⟨a, e⟩ : Listed (framed (MB g k 0) w (MB g l 0)) ∧ ∀ x y,
      ⟪co (MB g k 0 % 2) x, lift (piece w) (co (MB g l 0 % 2) y)⟫ = ⟪x, lift (piece (framed (MB g k 0) w (MB g l 0))) y⟫ := by
    rcases c with c | c
    --> c : w < 62
    · have this (i j) : framed i w j < 62 := by 
        exact (by decide +kernel : ∀ w < 62, ∀ i < 2, ∀ j < 2, wkey i (wkey j w) < 62) w c _ (by omega) _ (by omega)
      simp [Listed, this, piece_eq, c, lift_word, co_framed]
    --> c : MB g k 0 % 2 = 0 ∧ MB g l 0 % 2 = 0
    · simp [framed, c, hw, (adj_adj w (by unfold Listed at hw; omega)).1]
  rw [el, mem, mem, e]
  --> ⊢ let t := view (MB g k 0) w (MB g l 0); let x := …; |x - ⟪kvec (ins (MB g k 0 / 2) (MB g k 1) (MB g k 2) d), (lift (piece (framed (MB g k 0) w (MB g l 0)))) (kvec (ins (MB g l 0 / 2) (MB g l 1) (MB g l 2) 0))⟫| ≤ serr t (32 - ↑d) ↑d ∧ …
  exact chain_task h s a ((h.members g hg).2.2 k hk) ((h.members g hg).2.2 l hl) d

theorem known_near (hk : k < DF g 6) (hl : l < DF g 6) {e} (s : known g k w l 2 e = 1) (d : Fin 32) :
    |el g k w l d - fv (overlap g k w l d)| ≤ e := by
  obtain ⟨s, a, b, f⟩ := ite_one s
  --> s : sees (MB g k 0) w (MB g l 0) = 1;  a : Numerics.ST (view (MB g k 0) w (MB g l 0)) 10 ≠ 0
  --> b : SR (view (MB g k 0) w (MB g l 0)) 2 ≤ e
  --> f : 2 = 1 ∨ Numerics.ST (view (MB g k 0) w (MB g l 0)) 14 ≠ 1
  obtain ⟨c, d⟩ := el_near h hg hw hk hl s d
  --> c : |sel (view (MB g k 0) w (MB g l 0)) (MB g k 1) (MB g k 2) (MB g l 1) (MB g l 2) ↑d✝ - el g k w l d✝| ≤ serr (view (MB g k 0) w (MB g l 0)) (32 - ↑d✝) ↑d✝
  --> d : Numerics.ST (view (MB g k 0) w (MB g l 0)) 10 = 0 ∨ Advised (view (MB g k 0) w (MB g l 0)) (MB g k 1) (MB g k 2) (MB g l 1) (MB g l 2)
  --> ⊢ |el g k w l d✝ - fv (overlap g k w l ↑d✝)| ≤ e
  grw [← b, overlap, ← (d.resolve_left a).2.resolve_left (by omega) _ (Fin.is_lt _), ← c, ← abs_sub, sub_sub_sub_cancel_left]

theorem mean_near (hk : k < DF g 6) (hl : l < DF g 6) {e} (s : known g k w l 1 e = 1) :
    |∑ d, el g k w l d - 32 * fv (overlap g k w l 32)| ≤ 32 * e := by
  obtain ⟨s, a, b, -⟩ := ite_one s
  --> s : sees (MB g k 0) w (MB g l 0) = 1;  a : Numerics.ST (view (MB g k 0) w (MB g l 0)) 10 ≠ 0
  --> b : SR (view (MB g k 0) w (MB g l 0)) 1 ≤ e
  have c := el_near h hg hw hk hl s
  --> c : ∀ (d : Fin 32), have t := view (MB g k 0) w (MB g l 0); have x := sel t (MB g k 1) (MB g k 2) (MB g l 1) (MB g l 2) ↑d; |x - el g k w l d| ≤ serr t (32 - ↑d) ↑d ∧ (Numerics.ST t 10 = 0 ∨ Advised t (MB g k 1) (MB g k 2) (MB g l 1) (MB g l 2))
  grw [← b, overlap, ← ((c 0).2.resolve_left a).1, sum_range, sum_range, ← sum_near fun d _ => (c d).1, ← abs_sub, sub_sub_sub_cancel_left]

def paired (g w k l : ℕ) : ℝ := ∑ d : Fin 32, yr g k l d * el g k w l d

theorem crossed_le {a b} (s : sees a w b = 1) (c) : crossed g c a w b ≤ c * sblock g (a + 252) (b + 252) (paired g w) := by
  obtain ⟨ht, e⟩ := ite_one (ite_one s).1
  --> ht : view a w b < NS
  --> e : Numerics.ST (view a w b) 0 = 0 ∧ Numerics.ST (view a w b) 1 = a / 2 + 126 ∧ Numerics.ST (view a w b) 2 = framed a w b ∧ Numerics.ST (view a w b) 3 = b / 2 + 126 ∧ SQ (Numerics.ST (view a w b) 4) 2 = 0 ∧ SQ (Numerics.ST (view a w b) 4) 3 = 33 - 2 * 0
  have := (checked h ht).claim.neg_resolve_left e.1 g hg _ (a.mod_lt two_pos) _ (b.mod_lt two_pos)
  simp only [e, show ∀ a, 2 * (a / 2 + 126) + a % 2 = a + 252 by omega] at this
  --> this : (|(sblock g (a + 252) (b + 252) fun k l => ∑ d ∈ range 32, yr g k l d * sel (view a w b) (MB g k 1) (MB g k 2) (MB g l 1) (MB g l 2) d) - claim (view a w b) g (a % 2) (b % 2) 0| + sblock g (a + 252) (b + 252) fun k l => ∑ d ∈ range 32, |yr g k l d| * serr (view a w b) (32 - d) d) ≤ claim (view a w b) g (a % 2) (b % 2) 1
  rw [crossed, sub_le_comm, ← mul_sub]
  --> ⊢ c * (claim (view a w b) g (a % 2) (b % 2) 0 - …) ≤ |c| * claim (view a w b) g (a % 2) (b % 2) 1
  refine (le_abs_self _).trans ?_
  --> ⊢ |c * (claim (view a w b) g (a % 2) (b % 2) 0 - sblock g (a + 252) (b + 252) (paired g w))| ≤ |c| * claim (view a w b) g (a % 2) (b % 2) 1
  rw [abs_mul]; gcongr
  --> ⊢ |claim (view a w b) g (a % 2) (b % 2) 0 - sblock g (a + 252) (b + 252) (paired g w)| ≤ claim (view a w b) g (a % 2) (b % 2) 1
  refine this.trans' ((dist_triangle_left (α := ℝ) ..).trans (add_le_add le_rfl ?_))
  --> ⊢ dist (sblock g (a + 252) (b + 252) fun k l => ∑ d ∈ range 32, yr g k l d * sel (view a w b) (MB g k 1) (MB g k 2) (MB g l 1) (MB g l 2) d) (sblock g (a + 252) (b + 252) (paired g w)) ≤ sblock g (a + 252) (b + 252) fun k l => ∑ d ∈ range 32, |yr g k l d| * serr (view a w b) (32 - d) d
  simp only [sblock]
  refine sum_near fun k hk => sum_near fun l hl => ?_
  --> k : ℕ;  hk : k ∈ range (DF g 1);  l : ℕ;  hl : l ∈ range (DF g 1)
  --> ⊢ |(if MB g k 0 + 252 = a + 252 ∧ MB g l 0 + 252 = b + 252 then … else 0) - if MB g k 0 + 252 = a + 252 ∧ MB g l 0 + 252 = b + 252 then paired g w k l else 0| ≤ if MB g k 0 + 252 = a + 252 ∧ MB g l 0 + 252 = b + 252 then … else 0
  split_ifs with e
  swap; /-> e : ¬(MB g k 0 + 252 = a + 252 ∧ MB g l 0 + 252 = b + 252)  ⊢ |0 - 0| ≤ 0 -/ simp
  --> e : MB g k 0 + 252 = a + 252 ∧ MB g l 0 + 252 = b + 252  ⊢ |… - paired g w k l| ≤ …
  obtain ⟨rfl, rfl⟩ := e.imp Nat.add_right_cancel Nat.add_right_cancel
  --> s : sees (MB g k 0) w (MB g l 0) = 1;  ht : view (MB g k 0) w (MB g l 0) < NS
  --> e✝ : Numerics.ST (view (MB g k 0) w (MB g l 0)) 0 = 0 ∧ Numerics.ST (view (MB g k 0) w (MB g l 0)) 1 = MB g k 0 / 2 + 126 ∧ Numerics.ST (view (MB g k 0) w (MB g l 0)) 2 = framed (MB g k 0) w (MB g l 0) ∧ Numerics.ST (view (MB g k 0) w (MB g l 0)) 3 = MB g l 0 / 2 + 126 ∧ SQ (Numerics.ST (view (MB g k 0) w (MB g l 0)) 4) 2 = 0 ∧ SQ (Numerics.ST (view (MB g k 0) w (MB g l 0)) 4) 3 = 33 - 2 * 0
  --> e : MB g k 0 + 252 = MB g k 0 + 252 ∧ MB g l 0 + 252 = MB g l 0 + 252
  --> ⊢ |∑ d ∈ range 32, yr g k l d * sel (view (MB g k 0) w (MB g l 0)) (MB g k 1) (MB g k 2) (MB g l 1) (MB g l 2) d - paired g w k l| ≤ ∑ d ∈ range 32, |yr g k l d| * serr (view (MB g k 0) w (MB g l 0)) (32 - d) d
  rw [sum_range, sum_range]
  --> ⊢ |∑ i, yr g k l ↑i * sel (view (MB g k 0) w (MB g l 0)) (MB g k 1) (MB g k 2) (MB g l 1) (MB g l 2) ↑i - paired g w k l| ≤ ∑ i, |yr g k l ↑i| * serr (view (MB g k 0) w (MB g l 0)) (32 - ↑i) ↑i
  refine sum_near fun d _ => ?_
  --> d : Fin 32;  x✝ : d ∈ univ
  --> ⊢ |yr g k l ↑d * sel (view (MB g k 0) w (MB g l 0)) (MB g k 1) (MB g k 2) (MB g l 1) (MB g l 2) ↑d - yr g k l ↑d * el g k w l d| ≤ |yr g k l ↑d| * serr (view (MB g k 0) w (MB g l 0)) (32 - ↑d) ↑d
  have m := (h.members g hg).1
  --> m : DF g 1 ≤ DF g 6
  grw [← mul_sub, abs_mul, (el_near h hg hw ((mem_range.1 hk).trans_le m) ((mem_range.1 hl).trans_le m) s d).1]

end
end Q
end
section

/-! On vectors that do not depend on time, each combination of words is close to a form of low rank. -/
set_option maxHeartbeats 300000
namespace Q
noncomputable section
open Finset Numerics
open scoped RealInnerProductSpace
seal_tables

def dual (g k : ℕ) (τ : Fin 32) : V := ∑ l ∈ range (DF g 1), ∑ d : Fin 32, yr g k l d • mem g l (τ - d)

def avg (g k : ℕ) : V := (32⁻¹ : ℝ) • ∑ τ, mem g k τ

def axis (g a : ℕ) : V := ∑ k ∈ range (DF g 1), hvec g a k • avg g k

theorem avg_still (g k) : avg g k ∈ still := fun d => by simpa [avg, delay_mem] using (Equiv.subRight d).sum_comp (mem g k)

theorem axis_still (g a) : axis g a ∈ still := sum_mem fun _ _ => still.smul_mem _ (avg_still _ _)

theorem inner_avg {x} (hx : x ∈ still) (g k τ) : ⟪mem g k τ, x⟫ = ⟪avg g k, x⟫ := by
  have this (σ) : ⟪mem g k σ, x⟫ = ⟪mem g k τ, x⟫ := by rw [← delay_iso (σ - τ), hx, delay_mem, sub_sub_cancel]
  rw [avg, real_inner_smul_left, sum_inner, funext this]; /-> ⊢ ⟪mem g k τ, x⟫ = 32⁻¹ * ∑ x_1, ⟪mem g k τ, x⟫ -/ simp

variable (h : Facts) {g k l : ℕ} (hg : g < 5)
include h hg

theorem yr_neg (hk : k < DF g 1) (hl : l < DF g 1) (d : Fin 32) : yr g k l d = yr g l k (-d : Fin 32) :=
  congrArg (16 * fv ·) (((h.pairs g hg k hk).2.2.2 l hl).2.2 d d.2).1

theorem cross_le {i} (hi : i < DF g 0) (c) : 32 * ∑ a ∈ range (DF g 4), ∑ b ∈ range (DF g 4), cross g c (DF g 3 + a) (hword g i) (DF g 3 + b) ≤
    c * ∑ p : Fin (DF g 1) × Fin 32, ⟪mem g p.1 p.2, lift (piece (hword g i)) (dual g p.1 p.2)⟫ := by
  obtain ⟨hw, -, s⟩ := h.words g hg i hi
  --> hw : hword g i = 124 ∨ hword g i = 94 ∨ hword g i < 62 ∧ doubled (hword g i) = 1
  --> s : ∀ a < DF g 4, ∀ b < DF g 4, sees (DF g 3 + a) (hword g i) (DF g 3 + b) = 1 ∨ hword g i < 62 ∧ sees (DF g 3 + b) (wkey 0 (hword g i)) (DF g 3 + a) = 1
  generalize hword g i = w at *
  --> w : ℕ;  hw : w = 124 ∨ w = 94 ∨ w < 62 ∧ doubled w = 1
  --> s : ∀ a < DF g 4, ∀ b < DF g 4, sees (DF g 3 + a) w (DF g 3 + b) = 1 ∨ w < 62 ∧ sees (DF g 3 + b) (wkey 0 w) (DF g 3 + a) = 1
  --> ⊢ 32 * ∑ a ∈ range (DF g 4), ∑ b ∈ range (DF g 4), cross g c (DF g 3 + a) w (DF g 3 + b) ≤ c * ∑ p, ⟪mem g (↑p.1) p.2, (lift (piece w)) (dual g (↑p.1) p.2)⟫
  trans 32 * ∑ a ∈ range (DF g 4), ∑ b ∈ range (DF g 4), c * sblock g (DF g 3 + a + 252) (DF g 3 + b + 252) (paired g w)
  --> ⊢ … ≤ 32 * ∑ a ∈ range (DF g 4), ∑ b ∈ range (DF g 4), c * sblock g (DF g 3 + a + 252) (DF g 3 + b + 252) (paired g w)
  · gcongr with a ha b hb
    --> a : ℕ;  ha : a ∈ range (DF g 4);  b : ℕ;  hb : b ∈ range (DF g 4)
    --> ⊢ cross g c (DF g 3 + a) w (DF g 3 + b) ≤ c * sblock g (DF g 3 + a + 252) (DF g 3 + b + 252) (paired g w)
    rw [cross]; split_ifs with e
    --> e : sees (DF g 3 + a) w (DF g 3 + b) = 1
    --> ⊢ crossed g c (DF g 3 + a) w (DF g 3 + b) ≤ c * sblock g (DF g 3 + a + 252) (DF g 3 + b + 252) (paired g w)
    · exact crossed_le h hg (Tight.listed hw) e c
    --> e : ¬sees (DF g 3 + a) w (DF g 3 + b) = 1  ⊢ crossed g c (DF g 3 + b) (wkey 0 w) (DF g 3 + a) ≤ …
    obtain ⟨hw, e⟩ := (s a (mem_range.1 ha) b (mem_range.1 hb)).resolve_left e
    --> hw : w < 62;  e : sees (DF g 3 + b) (wkey 0 w) (DF g 3 + a) = 1
    have hv := (adj_adj w (by omega)).2 hw
    --> hv : wkey 0 w < 62
    grw [crossed_le h hg (.inl hv) e, sblock, sblock, sum_comm]
    --> ⊢ (c * ∑ y ∈ range (DF g 1), ∑ x ∈ range (DF g 1), if MB g x 0 + 252 = DF g 3 + b + 252 ∧ MB g y 0 + 252 = DF g 3 + a + 252 then paired g (wkey 0 w) x y else 0) ≤ c * ∑ k ∈ range (DF g 1), ∑ l ∈ range (DF g 1), if MB g k 0 + 252 = DF g 3 + a + 252 ∧ MB g l 0 + 252 = DF g 3 + b + 252 then paired g w k l else 0
    refine (congrArg _ (sum_congr rfl fun k hk => sum_congr rfl fun l hl => if_congr and_comm (Fintype.sum_equiv (.neg _) _ _ fun d => ?_) rfl)).le
    --> k : ℕ;  hk : k ∈ range (DF g 1);  l : ℕ;  hl : l ∈ range (DF g 1);  d : Fin 32
    --> ⊢ yr g l k ↑d * el g l (wkey 0 w) k d = yr g k l ↑((Equiv.neg (Fin 32)) d) * el g k w l ((Equiv.neg (Fin 32)) d)
    rw [yr_neg h hg (mem_range.1 hl) (mem_range.1 hk), el, piece_eq hv, lift_word, co_key, co_zero, real_inner_comm, el_co hw, zero_sub]; /-> ⊢ yr g k l ↑(-d) * el g k w l (-d) = yr g k l ↑((Equiv.neg (Fin 32)) d) * el g k w l ((Equiv.neg (Fin 32)) d) -/ rfl
  --> ⊢ 32 * ∑ a ∈ range (DF g 4), ∑ b ∈ range (DF g 4), c * sblock g (DF g 3 + a + 252) (DF g 3 + b + 252) (paired g w) ≤ …
  simp only [← mul_sum, sblock, sum_comm (s := range (DF g 4)) (t := range (DF g 1))]
  --> ⊢ 32 * (c * ∑ x ∈ range (DF g 1), ∑ y ∈ range (DF g 1), ∑ x_1 ∈ range (DF g 4), ∑ x_2 ∈ range (DF g 4), if MB g x 0 + 252 = DF g 3 + x_1 + 252 ∧ MB g y 0 + 252 = DF g 3 + x_2 + 252 then paired g w x y else 0) ≤ …
  rw [sum_congr rfl fun k hk => sum_congr (g := paired g w k) rfl fun l hl => ?_]
  --> ⊢ 32 * (c * ∑ k ∈ range (DF g 1), (range (DF g 1)).sum (paired g w k)) ≤ …
  · simp [dual, inner_sum, real_inner_smul_right, el_shift, Fintype.sum_prod_type, ← mul_sum, mul_left_comm c, sum_range, paired]
  --> k : ℕ;  hk : k ∈ range (DF g 1);  l : ℕ;  hl : l ∈ range (DF g 1)
  --> ⊢ (∑ x ∈ range (DF g 4), ∑ x_1 ∈ range (DF g 4), if MB g k 0 + 252 = DF g 3 + x + 252 ∧ MB g l 0 + 252 = DF g 3 + x_1 + 252 then paired g w k l else 0) = paired g w k l
  have this {k} (hk : k ∈ range (DF g 1)) : MB g k 0 - DF g 3 < DF g 4 ∧ ∀ a, MB g k 0 = DF g 3 + a ↔ a = MB g k 0 - DF g 3 := by
    obtain ⟨a, b, -⟩ := h.pairs g hg k (mem_range.1 hk); /-> a : DF g 3 ≤ MB g k 0;  b : MB g k 0 < DF g 3 + DF g 4 -/ exact ⟨by omega, by omega⟩
  simp [ite_and, this hk, this hl]

theorem yg_near (hk : k < DF g 1) (hl : l < DF g 1) (τ d) : |⟪dual g k τ, mem g l (τ - d)⟫ - yg g k l d| ≤ DR g 2 := by
  obtain ⟨-, -, a, b⟩ := h.pairs g hg k hk
  --> a : (∑ l ∈ range (DF g 1), yabs g k l) * DR g 1 + ↑(DF g 1) / 2199023255552 ≤ DR g 2
  --> b : ∀ l < DF g 1, known g k 0 l 2 (DR g 1) = 1 ∧ 32 * ∑ d ∈ range 32, yr g k l d = ∑ a ∈ range (DF g 2), hsign g a * hvec g a k * hvec g a l ∧ ∀ d < 32, yv g k l d = yv g l k ((32 - d) % 32) ∧ yv g k l d ≤ 576460752303423488 ∧ overlap g k 0 l d ≤ 576460752303423488
  obtain ⟨n1, n2, -⟩ := h.members g hg
  --> n1 : DF g 1 ≤ DF g 6;  n2 : DF g 1 ≤ 128
  refine a.trans' ((dist_triangle_right _ _ (∑ m : Fin (DF g 1), ∑ e : Fin 32, yr g k m e * fv (overlap g m 0 l (d - e : Fin 32)))).trans (add_le_add ?_ ?_))
  --> ⊢ dist ⟪dual g k τ, mem g l (τ - d)⟫ (∑ m, ∑ e, yr g k ↑m ↑e * fv (overlap g (↑m) 0 l ↑(d - e))) ≤ (∑ l ∈ range (DF g 1), yabs g k l) * DR g 1
  · simp only [dual, sum_inner, real_inner_smul_left, yabs, sum_mul, sum_range]
    --> ⊢ dist (∑ x, ∑ x_1, yr g k ↑x ↑x_1 * ⟪mem g (↑x) (τ - x_1), mem g l (τ - d)⟫) … ≤ ∑ x, ∑ i, |yr g k ↑x ↑i| * DR g 1
    refine sum_near fun m _ => sum_near fun e _ => ?_
    --> m : Fin (DF g 1);  x✝¹ : m ∈ univ;  e : Fin 32;  x✝ : e ∈ univ
    --> ⊢ |yr g k ↑m ↑e * ⟪mem g (↑m) (τ - e), mem g l (τ - d)⟫ - …| ≤ |yr g k ↑m ↑e| * DR g 1
    grw [← mul_sub, abs_mul, ← co_zero (mem g m _), el_co (by simp), sub_sub_sub_cancel_left,
      known_near h hg (by decide) (m.2.trans_le n1) (hl.trans_le n1) ((h.pairs g hg m m.2).2.2.2 l hl).1]
  --> ⊢ dist (yg g k l ↑d) (∑ m, ∑ e, yr g k ↑m ↑e * fv (overlap g (↑m) 0 l ↑(d - e))) ≤ ↑(DF g 1) / 2199023255552
  have := sum_near (s := univ) fun (m : Fin _) _ => sum_near (s := univ) fun (e : Fin 32) _ =>
    fmul_div ((b m m.2).2.2 e e.2).2.1 (((h.pairs g hg m m.2).2.2.2 l hl).2.2 _ (d - e).2).2.2 64
  --> this : |∑ i, ∑ i_1, (↑(fmul (32 * yv g k ↑i ↑i_1) (overlap g (↑i) 0 l ↑(d - i_1)) / 64) * (↑64 / 144115188075855872) - 1) - ∑ i, ∑ i_1, fv (yv g k ↑i ↑i_1) * fv (overlap g (↑i) 0 l ↑(d - i_1))| ≤ ∑ i, ∑ i, (↑64 + 3) / 144115188075855872
  have v (m : Fin (DF g 1)) (e : Fin 32) : GV ((g * 256 + l) * 4096 + m * 32 + e) = overlap g m 0 l e := by
    generalize hx : _ + e.1 = x
    --> x : ℕ;  hx : (g * 256 + l) * 4096 + ↑m * 32 + ↑e = x  ⊢ GV x = overlap g (↑m) 0 l ↑e
    simp [GV, hl, show x / 1048576 = g ∧ x / 4096 % 256 = l ∧ x / 32 % 128 = m ∧ x % 32 = e by omega]
  simp only [yg, hk, hl, and_self, if_true, Nat.cast_sum, ((enum_fin _).prod (enum_fin 32)).sum, Fintype.sum_prod_type,
    div_mod (Fin.is_lt _), ← Fin.val_sub, v, ← add_assoc, ← yv.eq_1, yr, mul_assoc (16 : ℝ), ← mul_sum, Real.dist_eq, abs_le]
  simp [← sum_mul, abs_le] at this
  push_cast; constructor <;> linarith only [this]

theorem times_le : ∑ p : Fin (DF g 1) × Fin 32, ∑ q : Fin (DF g 1) × Fin 32, ⟪mem g p.1 p.2, mem g q.1 q.2⟫ * ⟪dual g p.1 p.2, dual g q.1 q.2⟫ ≤
    32 * ∑ k ∈ range (DF g 1), ∑ l ∈ range (DF g 1), ∑ d ∈ range 32, times (yg g k l d) (yg g l k ((32 - d) % 32)) (DR g 2) := by
  have this {γ : Type} [Fintype γ] (u v : γ → V) (Y : γ → γ → ℝ) (s : ∀ p q, Y p q = Y q p) (e : ∀ p, v p = ∑ q, Y p q • u q) :
      ∑ p, ∑ q, ⟪u p, u q⟫ * ⟪v p, v q⟫ = ∑ p, ∑ q, ⟪v p, u q⟫ * ⟪v q, u p⟫ := by
    refine sum_congr rfl fun p _ => ?_
    --> p : γ;  x✝ : p ∈ univ  ⊢ ∑ q, ⟪u p, u q⟫ * ⟪v p, v q⟫ = ∑ q, ⟪v p, u q⟫ * ⟪v q, u p⟫
    generalize v p = x
    --> x : V  ⊢ ∑ q, ⟪u p, u q⟫ * ⟪x, v q⟫ = ∑ q, ⟪x, u q⟫ * ⟪v q, u p⟫
    simp only [e, inner_sum, sum_inner, mul_sum, real_inner_smul_left, real_inner_smul_right]
    --> ⊢ ∑ x_1, ∑ i, ⟪u p, u x_1⟫ * (Y x_1 i * ⟪x, u i⟫) = ∑ x_1, ∑ i, ⟪x, u x_1⟫ * (Y x_1 i * ⟪u i, u p⟫)
    rw [sum_comm]; congr! 2; rw [s, real_inner_comm (u p)]; /-> a✝¹ : x✝¹ ∈ univ;  a✝ : x✝ ∈ univ  ⊢ ⟪u p, u x✝⟫ * (Y x✝¹ x✝ * ⟪x, u x✝¹⟫) = ⟪x, u x✝¹⟫ * (Y x✝¹ x✝ * ⟪u p, u x✝⟫) -/ ring
  rw [this (γ := Fin _ × Fin 32) _ _ (fun p q => yr g p.1 q.1 (p.2 - q.2 : Fin 32)) (fun p q => by rw [yr_neg h hg p.1.2 q.1.2, neg_sub])
    fun p => by
      --> p : Fin (DF g 1) × Fin 32  ⊢ dual g (↑p.1) p.2 = ∑ q, yr g ↑p.1 ↑q.1 ↑(p.2 - q.2) • mem g (↑q.1) q.2
      rw [dual, sum_range, Fintype.sum_prod_type]; /-> ⊢ ∑ i, ∑ d, yr g ↑p.1 ↑i ↑d • mem g (↑i) (p.2 - d) = ∑ x, ∑ y, yr g ↑p.1 ↑(x, y).1 ↑(p.2 - (x, y).2) • mem g ↑(x, y).1 (x, y).2 -/ exact sum_congr rfl fun _ _ => Fintype.sum_equiv (.subLeft p.2) _ _ (by simp),
    Fintype.sum_prod_type_right]
  --> ⊢ ∑ y, ∑ x, ∑ q, ⟪dual g ↑(x, y).1 (x, y).2, mem g (↑q.1) q.2⟫ * ⟪dual g (↑q.1) q.2, mem g ↑(x, y).1 (x, y).2⟫ ≤ …
  refine (sum_le_card_nsmul _ _ _ fun τ _ => ?_).trans (nsmul_eq_mul ..).le
  --> τ : Fin 32;  x✝ : τ ∈ univ
  --> ⊢ ∑ x, ∑ q, ⟪dual g ↑(x, τ).1 (x, τ).2, mem g (↑q.1) q.2⟫ * ⟪dual g (↑q.1) q.2, mem g ↑(x, τ).1 (x, τ).2⟫ ≤ …
  simp only [sum_range, Fintype.sum_prod_type]
  --> ⊢ ∑ x, ∑ x_1, ∑ x_2, ⟪dual g (↑x) τ, mem g (↑x_1) x_2⟫ * ⟪dual g (↑x_1) x_2, mem g (↑x) τ⟫ ≤ ∑ i, ∑ i_1, ∑ i_2, times (yg g ↑i ↑i_1 ↑i_2) (yg g (↑i_1) (↑i) ((32 - ↑i_2) % 32)) (DR g 2)
  refine sum_le_sum fun k _ => sum_le_sum fun l _ => ((Equiv.subLeft τ).sum_comp _).ge.trans (sum_le_sum fun d _ => ?_)
  --> k : Fin (DF g 1);  x✝² : k ∈ univ;  l : Fin (DF g 1);  x✝¹ : l ∈ univ;  d : Fin 32;  x✝ : d ∈ univ
  --> ⊢ ⟪dual g (↑k) τ, mem g (↑l) ((Equiv.subLeft τ) d)⟫ * ⟪dual g (↑l) ((Equiv.subLeft τ) d), mem g (↑k) τ⟫ ≤ times (yg g ↑k ↑l ↑d) (yg g (↑l) (↑k) ((32 - ↑d) % 32)) (DR g 2)
  have this {a b x y e : ℝ} (p : |a - x| ≤ e) (q : |b - y| ≤ e) : a * b ≤ times x y e := by
    have e := (abs_nonneg _).trans p
    --> p : |a - x| ≤ e✝;  q : |b - y| ≤ e✝;  e : 0 ≤ e✝  ⊢ a * b ≤ times x y e✝
    have this (x y : ℝ) : x * y ≤ |x| * |y| := abs_mul x y ▸ le_abs_self _
    grw [show a * b = x * y + x * (b - y) + (a - x) * y + (a - x) * (b - y) by ring, this x (b - y), this (a - x), this (a - x), p, q, times]; /-> ⊢ x * y + |x| * e✝ + e✝ * |y| + e✝ * e✝ ≤ x * y + e✝ * (|x| + |y| + e✝) -/ linarith
  exact this (yg_near h hg k.2 l.2 τ d) (by simpa [Fin.val_neg'] using yg_near h hg l.2 k.2 (τ - d) (-d))

theorem deflated {x y} (hx : x ∈ still) (hy : y ∈ still) : |∑ i ∈ range (DF g 0), hcoef g i * ⟪y, lift (piece (hword g i)) x⟫ -
    ∑ a ∈ range (DF g 2), hsign g a * (⟪axis g a, y⟫ * ⟪axis g a, x⟫)| ≤ DR g 0 * ‖x‖ * ‖y‖ := by
  have w := h.words g hg
  --> w : ∀ i < DF g 0, (hword g i = 124 ∨ hword g i = 94 ∨ hword g i < 62 ∧ doubled (hword g i) = 1) ∧ (∀ j < DF g 0, ∀ f < 3, isring (f + 1) (hword g i) (hword g j) ≠ 0) ∧ ∀ a < DF g 4, ∀ b < DF g 4, sees (DF g 3 + a) (hword g i) (DF g 3 + b) = 1 ∨ hword g i < 62 ∧ sees (DF g 3 + b) (wkey 0 (hword g i)) (DF g 3 + a) = 1
  refine le_of_eq_of_le ?_ (deflate (γ := Fin (DF g 1) × Fin 32) (hcoef g) _ (fun i hi => piece_leaks (w i hi).1) (fun p => mem g p.1 p.2)
    (fun p => dual g p.1 p.2) (h.deflated g hg).1 ((h.deflated g hg).2.trans' (add_le_add (sub_le_sub ?_ ?_) (times_le h hg))) x y)
  --> ⊢ … = |∑ k ∈ range (DF g 0), hcoef g k * ⟪y, (lift (piece (hword g k))) x⟫ - ∑ i, ⟪mem g (↑i.1) i.2, y⟫ * ⟪dual g (↑i.1) i.2, x⟫|
  · congr 2
    --> ⊢ ∑ a ∈ range (DF g 2), hsign g a * (⟪axis g a, y⟫ * ⟪axis g a, x⟫) = ∑ i, ⟪mem g (↑i.1) i.2, y⟫ * ⟪dual g (↑i.1) i.2, x⟫
    simp only [axis, dual, sum_inner, real_inner_smul_left, inner_avg hx, inner_avg hy, sum_mul_sum, Fintype.sum_prod_type]
    --> ⊢ ∑ x_1 ∈ range (DF g 2), hsign g x_1 * ∑ i ∈ range (DF g 1), ∑ j ∈ range (DF g 1), hvec g x_1 i * ⟪avg g i, y⟫ * (hvec g x_1 j * ⟪avg g j, x⟫) = ∑ x_1, ∑ x_2, ⟪avg g ↑x_1, y⟫ * ∑ x_3 ∈ range (DF g 1), ∑ x_4, yr g (↑x_1) x_3 ↑x_4 * ⟪avg g x_3, x⟫
    simp only [sum_const, nsmul_eq_mul, mul_sum (range _), sum_comm (s := range (DF g 2))]
    --> ⊢ ∑ x_1 ∈ range (DF g 1), ∑ y_1 ∈ range (DF g 1), ∑ x_2 ∈ range (DF g 2), hsign g x_2 * (hvec g x_2 x_1 * ⟪avg g x_1, y⟫ * (hvec g x_2 y_1 * ⟪avg g y_1, x⟫)) = ∑ x_1, ∑ i ∈ range (DF g 1), ↑(#univ) * (⟪avg g ↑x_1, y⟫ * ∑ x_2, yr g (↑x_1) i ↑x_2 * ⟪avg g i, x⟫)
    rw [sum_range]
    --> ⊢ ∑ i, ∑ y_1 ∈ range (DF g 1), ∑ x_1 ∈ range (DF g 2), hsign g x_1 * (hvec g x_1 ↑i * ⟪avg g ↑i, y⟫ * (hvec g x_1 y_1 * ⟪avg g y_1, x⟫)) = …
    refine sum_congr rfl fun k _ => sum_congr rfl fun l hl => ?_
    --> k : Fin (DF g 1);  x✝ : k ∈ univ;  l : ℕ;  hl : l ∈ range (DF g 1)
    --> ⊢ ∑ x_1 ∈ range (DF g 2), hsign g x_1 * (hvec g x_1 ↑k * ⟪avg g ↑k, y⟫ * (hvec g x_1 l * ⟪avg g l, x⟫)) = ↑(#univ) * (⟪avg g ↑k, y⟫ * ∑ x_1, yr g (↑k) l ↑x_1 * ⟪avg g l, x⟫)
    have := ((h.pairs g hg k k.2).2.2.2 l (mem_range.1 hl)).2.1
    --> this : 32 * ∑ d ∈ range 32, yr g (↑k) l d = ∑ a ∈ range (DF g 2), hsign g a * hvec g a ↑k * hvec g a l
    simp only [mul_mul_mul_comm (hvec ..) ⟪_, _⟫]
    --> ⊢ ∑ x_1 ∈ range (DF g 2), hsign g x_1 * (hvec g x_1 ↑k * hvec g x_1 l * (⟪avg g ↑k, y⟫ * ⟪avg g l, x⟫)) = …
    simp [← mul_assoc, ← sum_mul, ← this, sum_range (n := 32), -mul_eq_mul_right_iff]; /-> ⊢ (32 * ∑ i, yr g (↑k) l ↑i) * ⟪avg g ↑k, y⟫ * ⟪avg g l, x⟫ = (32 * ⟪avg g ↑k, y⟫ * ∑ i, yr g (↑k) l ↑i) * ⟪avg g l, x⟫ -/ ring
  --> ⊢ ∑ k ∈ range (DF g 0), ∑ l ∈ range (DF g 0), ∑ f ∈ range 3, hcoef g k * hcoef g l / 4 * Z (ring 0 f (piece (hword g k)) (piece (hword g l))) ≤ ∑ i ∈ range (DF g 0), ∑ j ∈ range (DF g 0), ∑ f ∈ range 3, most (hcoef g i * hcoef g j / 4) (rtask (f + 1) (hword g i) (hword g j))
  · refine sum_le_sum fun i hi => sum_le_sum fun j hj => sum_le_sum fun f hf => ?_
    --> i : ℕ;  hi : i ∈ range (DF g 0);  j : ℕ;  hj : j ∈ range (DF g 0);  f : ℕ;  hf : f ∈ range 3
    --> ⊢ hcoef g i * hcoef g j / 4 * Z (ring 0 f (piece (hword g i)) (piece (hword g j))) ≤ …
    rw [mem_range] at hi hj hf
    --> hi : i < DF g 0;  hj : j < DF g 0;  hf : f < 3
    have := ring_le h (.inl hf) (w i hi).1 (w j hj).1 ((w i hi).2.1 j hj f hf)
    --> this : ∀ (c : ℝ), c * Z (ring (share (f + 1) 0) (f % 3) (piece (hword g i)) (piece (hword g j))) ≤ most c (rtask (f + 1) (hword g i) (hword g j))
    rw [Nat.mod_eq_of_lt hf] at this
    --> this : ∀ (c : ℝ), c * Z (ring (share (f + 1) 0) f (piece (hword g i)) (piece (hword g j))) ≤ …
    simpa [share, hf.not_ge] using this _
  --> ⊢ 64 * ∑ i ∈ range (DF g 0), ∑ a ∈ range (DF g 4), ∑ b ∈ range (DF g 4), cross g (hcoef g i) (DF g 3 + a) (hword g i) (DF g 3 + b) ≤ 2 * ∑ k ∈ range (DF g 0), hcoef g k * ∑ i, ⟪mem g (↑i.1) i.2, (lift (piece (hword g k))) (dual g (↑i.1) i.2)⟫
  · grw [← sum_le_sum fun i hi => cross_le h hg (mem_range.1 hi) (hcoef g i), ← mul_sum]; /-> ⊢ … ≤ 2 * (32 * ∑ i ∈ range (DF g 0), ∑ a ∈ range (DF g 4), ∑ b ∈ range (DF g 4), cross g (hcoef g i) (DF g 3 + a) (hword g i) (DF g 3 + b)) -/ linarith

end
end Q
end
section

/-! Bounds on the transfer matrix from fifth powers. -/
set_option maxHeartbeats 300000
namespace Q
noncomputable section
open Finset Numerics
open scoped RealInnerProductSpace

variable {x y : V} {c : ℝ}

theorem norm_le (c0 : 0 ≤ c) (h : ⟪y, y⟫ ≤ c * ‖x‖ * ‖y‖) : ‖y‖ ≤ c * ‖x‖ := by
  rw [real_inner_self_eq_norm_sq] at h; /-> h : ‖y‖ ^ 2 ≤ c * ‖x‖ * ‖y‖ -/ nlinarith [mul_nonneg c0 (norm_nonneg x)]

theorem norm_weak (e : ∀ z, ⟪x, z⟫ = ⟪y, z⟫) : ‖x‖ = ‖y‖ := by
  rw [norm_eq_sqrt_real_inner, e, real_inner_comm, e, norm_eq_sqrt_real_inner]

theorem norm_J (x : V) : ‖J x‖ = ‖x‖ := by simp only [norm_eq_sqrt_real_inner, J_iso]

theorem word_step {w} (h : w ≠ 0) : ⟪y, lift (word w) x⟫ = ⟪y, lift (word (rest w)) ((if w % 2 = 1 then J else T) x)⟫ := by
  rw [word, if_neg h, lift_comp]; /-> ⊢ ⟪y, (lift (word (rest w))) ((lift (if w % 2 = 1 then sJ else sT)) x)⟫ = … -/ split <;> rfl

def S := J * T

theorem S_symm (x y : V) : ⟪S x, y⟫ = ⟪x, S y⟫ := (T_symm ..).trans (J_symm ..)

theorem T_still (x) (h : x ∈ still) : T x ∈ still := lift_still _ _ h

theorem S_still (x) (h : x ∈ still) : S x ∈ still := lift_still _ _ (lift_still _ _ h)

theorem root (c0 : 0 ≤ c) (h : ⟪(S ^ 5) x, (S ^ 5) x⟫ ≤ c ^ 5 * ‖x‖ * ‖(S ^ 5) x‖) : ‖S x‖ ≤ c * ‖x‖ := by
  have step (x) (h : ‖S (S x)‖ ≤ c * ‖S x‖) : ‖S x‖ ≤ c * ‖x‖ := norm_le c0 (by grw [S_symm, real_inner_le_norm, h]; /-> h✝ : ⟪(S ^ 5) x✝, (S ^ 5) x✝⟫ ≤ c ^ 5 * ‖x✝‖ * ‖(S ^ 5) x✝‖;  h : ‖S (S x)‖ ≤ c * ‖S x‖  ⊢ ‖x‖ * (c * ‖S x‖) ≤ c * ‖x‖ * ‖S x‖ -/ linarith)
  suffices ∀ n x, ‖(S ^ (n + 1)) x‖ ≤ c ^ (n + 1) * ‖x‖ → ‖S x‖ ≤ c * ‖x‖ from this 4 x (norm_le (by positivity) h)
  intro n
  --> n : ℕ  ⊢ ∀ (x : V), ‖(S ^ (n + 1)) x‖ ≤ c ^ (n + 1) * ‖x‖ → ‖S x‖ ≤ c * ‖x‖
  induction n with
  --> ⊢ ∀ (x : V), ‖(S ^ (0 + 1)) x‖ ≤ c ^ (0 + 1) * ‖x‖ → ‖S x‖ ≤ c * ‖x‖
  | zero => simp
  --> ih : ∀ (x : V), ‖(S ^ (n + 1)) x‖ ≤ c ^ (n + 1) * ‖x‖ → ‖S x‖ ≤ c * ‖x‖
  --> ⊢ ∀ (x : V), ‖(S ^ (n + 1 + 1)) x‖ ≤ c ^ (n + 1 + 1) * ‖x‖ → ‖S x‖ ≤ c * ‖x‖
  | succ n ih => exact fun x h => (le_total ..).elim id fun e => step _ (ih _ (h.trans (by grw [← e, pow_succ, mul_assoc])))

theorem pays : Pays (keep (1 / 5)) 0.07776 ((9.284 + 3.701) / 2) ((9.284 - 3.701) / 2) 0.9586 := fun n b => by
  --> ⊢ (9.284 + 3.701) / 2 * wt (keep (1 / 5) + 1 * front 7776e-5 0) b + (9.284 - 3.701) / 2 * wt (keep (1 / 5) + odd * front 7776e-5 0) b ≤ ((9.284 + 3.701) / 2 + (9.284 - 3.701) / 2) * wt (keep (1 / 5)) b + 0.9586
  have this (A B : ℕ) : ((9.284 + 3.701) / 2 * 0.87776 ^ A + (9.284 - 3.701) / 2 * 0.72224 ^ A) * 0.70276 ^ B ≤ (9.284 * 0.8 ^ A * 0.625 ^ B + 0.9586 : ℚ) := by
    rcases lt_or_ge A 18 with a | a
    --> a : A < 18
    rcases lt_or_ge B 7 with b | b
    --> b : B < 7
    · revert B; revert A; /-> b : Hist n  ⊢ ∀ A < 18, ∀ B < 7, … -/ decide +kernel
    --> b : 7 ≤ B
    all_goals
      have a := (by first | exact a | exact A.zero_le : OfNat.ofNat _ ≤ A)
      have b := (by first | exact b | exact B.zero_le : OfNat.ofNat _ ≤ B)
      refine le_add_of_nonneg_of_le (by positivity) ?_
      grw [pow_le_pow_of_le_one _ _ a, pow_le_pow_of_le_one _ _ a, pow_le_pow_of_le_one _ _ b] <;> norm_num
  obtain ⟨N, e⟩ := wt_count b
  --> N : Fin 6 → ℕ;  e : ∀ (m : Fin 6 → ℝ), wt m b = ∏ i, m i ^ N i
  specialize this (N 0 + N 1) (N 2)
  --> this : ((9.284 + 3.701) / 2 * 0.87776 ^ (N 0 + N 1) + (9.284 - 3.701) / 2 * 0.72224 ^ (N 0 + N 1)) * 0.70276 ^ N 2 ≤ 9.284 * 0.8 ^ (N 0 + N 1) * 0.625 ^ N 2 + 0.9586
  rify at this
  simp [e, Fin.prod_univ_six, keep, front, odd, sg, ch]
  --> ⊢ (9.284 + 3.701) / 2 * ((1 - 5⁻¹ + 7776e-5) ^ N 0 * (1 - 5⁻¹ + 7776e-5) ^ N 1 * (1 - 5⁻¹ * (15 / 8) + 7776e-5) ^ N 2) + (9.284 - 3.701) / 2 * ((1 - 5⁻¹ + -7776e-5) ^ N 0 * (1 - 5⁻¹ + -7776e-5) ^ N 1 * (1 - 5⁻¹ * (15 / 8) + 7776e-5) ^ N 2) ≤ … * ((1 - 5⁻¹) ^ N 0 * (1 - 5⁻¹) ^ N 1 * (1 - 5⁻¹ * (15 / 8)) ^ N 2) + 0.9586
  norm_num [pow_add] at this ⊢; linarith only [this]

theorem fifth_near (h : Facts) : ⟪y, (S ^ 5) x⟫ ≤ ⟪y, lift (piece 124) x⟫ + 0.9586 * ‖x‖ * ‖y‖ := by
  suffices discrim (0.9586 * ⟪y, y⟫) (-2 * (⟪y, (S ^ 5) x⟫ - ⟪y, lift (piece 124) x⟫)) (0.9586 * ⟪x, x⟫) ≤ 0 by
    --> this : discrim (0.9586 * ⟪y, y⟫) (-2 * (⟪y, (S ^ 5) x⟫ - ⟪y, (lift (piece 124)) x⟫)) (0.9586 * ⟪x, x⟫) ≤ 0
    simp only [discrim, real_inner_self_eq_norm_sq] at this
    --> this : (-2 * (⟪y, (S ^ 5) x⟫ - ⟪y, (lift (piece 124)) x⟫)) ^ 2 - 4 * (0.9586 * ‖y‖ ^ 2) * (0.9586 * ‖x‖ ^ 2) ≤ 0
    exact sub_le_iff_le_add'.1 (le_of_sq_le_sq (by linarith only [this]) (by positivity))
  have b (f) (hf : f < 2) := ring_le h (k := f + 3) (.inr ⟨by omega, rfl⟩) (.inl rfl) (.inl rfl) (h.fifth.1 f hf)
  --> b : ∀ f < 2, ∀ (c : ℝ), c * Z (ring (share (f + 3 + 1) 0) ((f + 3) % 3) (piece 124) (piece 124)) ≤ most c (rtask (f + 3 + 1) 124 124)
  rw [show piece 124 = strip (word 124) from if_pos rfl] at b ⊢
  --> b : ∀ f < 2, ∀ (c : ℝ), c * Z (ring (share (f + 3 + 1) 0) ((f + 3) % 3) (strip (word 124)) (strip (word 124))) ≤ most c (rtask (f + 3 + 1) 124 124)
  --> ⊢ discrim (0.9586 * ⟪y, y⟫) (-2 * (⟪y, (S ^ 5) x⟫ - ⟪y, (lift (strip (word 124))) x⟫)) (0.9586 * ⟪x, x⟫) ≤ 0
  refine discrim_le_zero fun t => ?_
  --> t : ℝ
  --> ⊢ 0 ≤ 0.9586 * ⟪y, y⟫ * (t * t) + -2 * (⟪y, (S ^ 5) x⟫ - ⟪y, (lift (strip (word 124))) x⟫) * t + 0.9586 * ⟪x, x⟫
  have a := strip_near (fun t => by unfold keep; split_ifs <;> norm_num) fifth_leaks ((Real.sq_sqrt (x := 0.07776) (by norm_num)).symm ▸ pays) (fun e he => ?_) x (t • y)
  --> a : 2 * (⟪t • y, (lift (word 124)) x⟫ - ⟪t • y, (lift (strip (word 124))) x⟫) ≤ 0.9586 * ⟪t • y, t • y⟫ + 0.9586 * ⟪x, x⟫
  · have w : ⟪y, lift (word 124) x⟫ = ⟪y, (S ^ 5) x⟫ := by simp [word_step, rest]; /-> ⊢ ⟪y, (lift (word 0)) (J (T (J (T (J (T (J (T (J (T x))))))))))⟫ = ⟪y, (S ^ 5) x⟫ -/ simp [lift_word, pow_succ, S]
    simp only [real_inner_smul_left, real_inner_smul_right, w] at a; /-> a : 2 * (t * ⟪y, (S ^ 5) x⟫ - t * ⟪y, (lift (strip (word 124))) x⟫) ≤ 0.9586 * (t * (t * ⟪y, y⟫)) + 0.9586 * ⟪x, x⟫ -/ linarith only [a]
  --> e : ℝ;  he : e = 1 ∨ e = -1
  --> ⊢ 0 ≤ (9.284 + 3.701) / 2 + (9.284 - 3.701) / 2 * e ∧ (Z (ring (1 / 5) 0 (strip (word 124)) (strip (word 124))) + e * Z (ring (1 / 5) 1 (strip (word 124)) (strip (word 124)))) / 2 < ((9.284 + 3.701) / 2 + (9.284 - 3.701) / 2 * e) ^ 2
  replace b := add_le_add (b 0 two_pos (1 / 2)) (b 1 one_lt_two (e / 2))
  --> b : 1 / 2 * Z (ring (share (0 + 3 + 1) 0) ((0 + 3) % 3) (strip (word 124)) (strip (word 124))) + e / 2 * Z (ring (share (1 + 3 + 1) 0) ((1 + 3) % 3) (strip (word 124)) (strip (word 124))) ≤ most (1 / 2) (rtask (0 + 3 + 1) 124 124) + most (e / 2) (rtask (1 + 3 + 1) 124 124)
  have c := And.intro (h.fifth.2.1 0 two_pos) (h.fifth.2.1 1 one_lt_two)
  --> c : ∑ f ∈ range 2, most ((-1) ^ (0 * f) / 2) (rtask (f + 4) 124 124) < (if 0 = 0 then 9.284 else 3.701) ^ 2 ∧ ∑ f ∈ range 2, most ((-1) ^ (1 * f) / 2) (rtask (f + 4) 124 124) < (if 1 = 0 then 9.284 else 3.701) ^ 2
  rcases he with rfl | rfl <;> norm_num [share, sum_range_succ] at b c ⊢ <;> linarith only [b, c]

theorem norm_S (h : Facts) (x) : ‖S x‖ ≤ 2 * ‖x‖ := by
  have := deflate (γ := Empty) (n := 1) (r := 6) 1 (fun _ => piece 124) (fun _ _ => piece_leaks (.inl rfl)) 0 0 (by simp) ?_ x ((S ^ 5) x)
  --> this : |∑ k ∈ range 1, 1 k * ⟪(S ^ 5) x, (lift (piece 124)) x⟫ - ∑ i, ⟪0 i, (S ^ 5) x⟫ * ⟪0 i, x⟫| ≤ 6 * ‖x‖ * ‖(S ^ 5) x‖
  · simp at this
    --> this : |⟪(S ^ 5) x, (lift (piece 124)) x⟫| ≤ 6 * ‖x‖ * ‖(S ^ 5) x‖
    exact root two_pos.le (by grw [fifth_near h, le_of_abs_le this, ← add_mul, ← add_mul]; gcongr; /-> ⊢ 6 + 0.9586 ≤ 2 ^ 5 -/ norm_num)
  --> ⊢ ∑ k ∈ range 1, ∑ l ∈ range 1, ∑ f ∈ range 3, 1 k * 1 l / 4 * Z (ring 0 f (piece 124) (piece 124)) - 2 * ∑ k ∈ range 1, 1 k * ∑ i, ⟪0 i, (lift (piece 124)) (0 i)⟫ + ∑ i, ∑ j, ⟪0 i, 0 j⟫ * ⟪0 i, 0 j⟫ ≤ 6 ^ 2
  refine le_trans ?_ (h.fifth.2.2.2.2.1.trans (by norm_num))
  --> ⊢ … ≤ ∑ f ∈ range 3, most (1 / 4) (rtask (f + 1) 124 124)
  simp; gcongr with f hf
  --> f : ℕ;  hf : f ∈ range 3
  --> ⊢ 4⁻¹ * Z (ring 0 f (piece 124) (piece 124)) ≤ most 4⁻¹ (rtask (f + 1) 124 124)
  rw [mem_range] at hf
  --> hf : f < 3
  have := ring_le h (.inl hf) (.inl rfl) (.inl rfl) (by
    --> ⊢ isring (f + 1) 124 124 ≠ 0
    have s := (h.single 1 (by simp)).resolve_left (by simp)
    --> s : DF 1 0 = 1 ∧ (hword 1 0 = if 1 % 3 = 1 then 124 else 94) ∧ hcoef 1 0 = 1 ∧ (1 = 4 ∨ DF 1 2 = 1 - 1 / 2)
    simpa [s] using (h.words 1 (by simp) 0 (by omega)).2.1 0 (by omega) f hf)
  --> this : ∀ (c : ℝ), c * Z (ring (share (f + 1) 0) (f % 3) (piece 124) (piece 124)) ≤ most c (rtask (f + 1) 124 124)
  rw [Nat.mod_eq_of_lt hf] at this
  --> this : ∀ (c : ℝ), c * Z (ring (share (f + 1) 0) f (piece 124) (piece 124)) ≤ most c (rtask (f + 1) 124 124)
  simpa [share, hf.not_ge] using this _

theorem single (h : Facts) (g) (hx : x ∈ still) (hy : y ∈ still) (e : g < 2 ∧ ⟪axis g 0, x⟫ = 0 ∨ g = 3) :
    ⟪y, lift (piece (if g = 1 then 124 else 94)) x⟫ ≤ DR g 0 * ‖x‖ * ‖y‖ := by
  have s := (h.single g (by omega)).resolve_left (by omega)
  --> s : DF g 0 = 1 ∧ (hword g 0 = if g % 3 = 1 then 124 else 94) ∧ hcoef g 0 = 1 ∧ (g = 4 ∨ DF g 2 = 1 - g / 2)
  grw [← deflated h (by omega) hx hy, ← le_abs_self]
  --> ⊢ … ≤ ∑ i ∈ range (DF g 0), hcoef g i * ⟪y, (lift (piece (hword g i))) x⟫ - ∑ a ∈ range (DF g 2), hsign g a * (⟪axis g a, y⟫ * ⟪axis g a, x⟫)
  rcases e with e | rfl
  --> e : g < 2 ∧ ⟪axis g 0, x⟫ = 0
  exacts [by simp [s, e, show DF g 2 = 1 ∧ g % 3 = g by omega], by simp [s, show DF 3 2 = 0 by omega]]

theorem norm_plane (h : Facts) (hx : x ∈ still) (e : ⟪axis 1 0, x⟫ = 0) : ‖S x‖ ≤ CR 8 * ‖x‖ := root h.fifth.2.2.1 <| by
  --> ⊢ ⟪(S ^ 5) x, (S ^ 5) x⟫ ≤ CR 8 ^ 5 * ‖x‖ * ‖(S ^ 5) x‖
  have := single h 1 hx (Module.End.pow_apply_mem_of_forall_mem 5 S_still x hx) (by simpa)
  --> this : ⟪(S ^ 5) x, (lift (piece (if 1 = 1 then 124 else 94))) x⟫ ≤ DR 1 0 * ‖x‖ * ‖(S ^ 5) x‖
  rw [if_pos rfl] at this
  --> this : ⟪(S ^ 5) x, (lift (piece 124)) x⟫ ≤ DR 1 0 * ‖x‖ * ‖(S ^ 5) x‖
  grw [fifth_near h, ← h.fifth.2.2.2.1]; /-> ⊢ ⟪(S ^ 5) x, (lift (piece 124)) x⟫ + 0.9586 * ‖x‖ * ‖(S ^ 5) x‖ ≤ (0.9586 + DR 1 0) * ‖x‖ * ‖(S ^ 5) x‖ -/ linarith

theorem contracts (h : Facts) : Contracts (E := still) (T.restrict T_still) ⟨_, axis_still 0 0⟩ := by
  have this (g) (x : still) (e : g < 2 ∧ ⟪axis g 0, x⟫ = 0 ∨ g = 3) (n : g ≠ 1) : ‖(T.restrict T_still ^ 5 : Module.End ℝ still) x‖ ≤ DR g 0 * ‖x‖ := by
    have := single h g x.2 (y := J ((T ^ 5) x)) (lift_still _ _ (Module.End.pow_apply_mem_of_forall_mem 5 T_still _ x.2)) e
    --> this : ⟪J ((T ^ 5) ↑x), (lift (piece (if g = 1 then 124 else 94))) ↑x⟫ ≤ DR g 0 * ‖↑x‖ * ‖J ((T ^ 5) ↑x)‖
    rw [Module.End.pow_restrict]
    --> ⊢ ‖((T ^ 5).restrict ⋯) x‖ ≤ DR g 0 * ‖x‖
    refine (norm_J _).ge.trans (norm_le (h.deflated g (by omega)).1.le (this.trans' ?_))
    --> ⊢ ⟪J (still.subtype.toAddMonoidHom (((T ^ 5).restrict ⋯) x)), J (still.subtype.toAddMonoidHom (((T ^ 5).restrict ⋯) x))⟫ ≤ ⟪J ((T ^ 5) ↑x), (lift (piece (if g = 1 then 124 else 94))) ↑x⟫
    simp [n, piece, word_step, rest]; /-> ⊢ ‖J ((T ^ 5) ↑x)‖ ^ 2 ≤ ⟪J ((T ^ 5) ↑x), (lift (word 0)) (J (T (T (T (T (T ↑x))))))⟫ -/ simp [lift_word, pow_succ]
  exact ⟨fun x => (norm_J _).ge.trans (norm_S h x), fun x => by grw [this 3 x (by simp) (by simp), h.fifth.2.2.2.2.2.2],
    fun x e => by grw [this 0 x (.inl ⟨two_pos, e⟩) (by simp), h.fifth.2.2.2.2.2.1]⟩

def surplus (t : ℝ) (x y : V) : ℝ := ⟪S x, S y⟫ - t * ⟪x, y⟫

def Plane (t : ℝ) : Prop := ∃ l, ∀ x ∈ still, ⟪l, x⟫ = 0 → surplus t x x ≤ 0

def Regular (m : ℝ) : Prop := ∀ s < 2, ∀ x ∈ still, ‖x‖ ≤ 1000000 * ‖S x - ((-1) ^ s * m) • x‖

/-- A form with one positive direction obeys Cauchy-Schwarz in reverse. -/
theorem Plane.reverse {t u} (hu : u ∈ still) (hx : x ∈ still) (p : 0 < surplus t u u) : Plane t → surplus t u u * surplus t x x ≤ |surplus t u x| ^ 2 := by
  intro ⟨l, n⟩
  --> l : V;  n : ∀ x ∈ still, ⟪l, x⟫ = 0 → surplus t x x ≤ 0
  have nu : ⟪l, u⟫ ≠ 0 := fun e => by linarith [n u hu e]
  obtain ⟨c, e⟩ : ∃ c : ℝ, surplus t x x - 2 * c * surplus t u x + c ^ 2 * surplus t u u ≤ 0 := by
    refine ⟨⟪l, x⟫ / ⟪l, u⟫, (n _ (sub_mem hx (still.smul_mem (⟪l, x⟫ / ⟪l, u⟫) hu)) (by simp [inner_sub_right, real_inner_smul_right, nu])).trans_eq' ?_⟩
    --> ⊢ surplus t (x - (⟪l, x⟫ / ⟪l, u⟫) • u) (x - (⟪l, x⟫ / ⟪l, u⟫) • u) = surplus t x x - 2 * (⟪l, x⟫ / ⟪l, u⟫) * surplus t u x + (⟪l, x⟫ / ⟪l, u⟫) ^ 2 * surplus t u u
    simp only [surplus, map_sub, map_smul, inner_sub_left, inner_sub_right, real_inner_smul_left, real_inner_smul_right,
      real_inner_comm u x, real_inner_comm (S u) (S x)]; /-> ⊢ ⟪S x, S x⟫ - ⟪l, x⟫ / ⟪l, u⟫ * ⟪S u, S x⟫ - (⟪l, x⟫ / ⟪l, u⟫ * ⟪S u, S x⟫ - ⟪l, x⟫ / ⟪l, u⟫ * (⟪l, x⟫ / ⟪l, u⟫ * ⟪S u, S u⟫)) - t * (⟪x, x⟫ - ⟪l, x⟫ / ⟪l, u⟫ * ⟪u, x⟫ - (⟪l, x⟫ / ⟪l, u⟫ * ⟪u, x⟫ - ⟪l, x⟫ / ⟪l, u⟫ * (⟪l, x⟫ / ⟪l, u⟫ * ⟪u, u⟫))) = ⟪S x, S x⟫ - t * ⟪x, x⟫ - 2 * (⟪l, x⟫ / ⟪l, u⟫) * (⟪S u, S x⟫ - t * ⟪u, x⟫) + (⟪l, x⟫ / ⟪l, u⟫) ^ 2 * (⟪S u, S u⟫ - t * ⟪u, u⟫) -/ ring
  linarith [sq_abs (surplus t u x), sq_nonneg (surplus t u x - c * surplus t u u), mul_nonpos_of_nonneg_of_nonpos p.le e]

theorem Plane.mono {t} (b : t ≤ c) : Plane t → Plane c := .imp fun _ n x hx e =>
  (n x hx e).trans' (sub_le_sub_left (mul_le_mul_of_nonneg_right b real_inner_self_nonneg) _)

theorem Plane.step (h : Facts) {u} (hu : u ∈ still) (u1 : 0 < ‖u‖) (u2 : 1.3 * ‖u‖ ≤ ‖S u‖) (b : c ^ 2 ≤ 1.25 ^ 2) (r : Regular c) (p : Plane (c ^ 2)) :
    Plane (c ^ 2 - 1 / 10 ^ 27) := by
  obtain ⟨A, a, n, s, r⟩ : ∃ A : V → V, (∀ x y, surplus (c ^ 2) x y = ⟪A x, y⟫) ∧ (∀ x, ‖A x‖ ≤ 6 * ‖x‖) ∧ (∀ x ∈ still, A x ∈ still) ∧
      ∀ x ∈ still, ‖x‖ ≤ 10 ^ 12 * ‖A x‖ := by
    refine ⟨fun x => S (S x) - c ^ 2 • x, by simp [surplus, inner_sub_left, real_inner_smul_left, S_symm], fun x => ?_,
      fun x hx => sub_mem (S_still _ (S_still _ hx)) (still.smul_mem _ hx), fun x hx => ?_⟩
    --> x : V  ⊢ ‖(fun x => S (S x) - c ^ 2 • x) x‖ ≤ 6 * ‖x‖
    · grw [norm_sub_le, norm_S h, norm_S h, norm_smul_of_nonneg (sq_nonneg c), b]; /-> ⊢ 2 * (2 * ‖x‖) + 1.25 ^ 2 * ‖x‖ ≤ 6 * ‖x‖ -/ linarith [norm_nonneg x]
    --> x : V;  hx : x ∈ still  ⊢ ‖x‖ ≤ 10 ^ 12 * ‖(fun x => S (S x) - c ^ 2 • x) x‖
    grw [r 0 two_pos x hx, r 1 one_lt_two _ (sub_mem (S_still _ hx) (still.smul_mem _ hx)), ← mul_assoc, map_sub, map_smul]
    --> ⊢ 1000000 * 1000000 * ‖S (S x) - ((-1) ^ 0 * c) • S x - ((-1) ^ 1 * c) • (S x - ((-1) ^ 0 * c) • x)‖ ≤ …
    exact (congrArg₂ (· * ‖·‖) (by norm_num) (by module)).le
  refine ⟨A u, fun x hx e => ?_⟩
  --> x : V;  hx : x ∈ still;  e : ⟪A u, x⟫ = 0  ⊢ surplus (c ^ 2 - 1 / 10 ^ 27) x x ≤ 0
  have uu : ‖u‖ ^ 2 ≤ 10 * surplus (c ^ 2) u u := by simp only [surplus, real_inner_self_eq_norm_sq]; grw [← u2, b]; /-> ⊢ ‖u‖ ^ 2 ≤ 10 * ((1.3 * ‖u‖) ^ 2 - 1.25 ^ 2 * ‖u‖ ^ 2) -/ linarith [sq_nonneg ‖u‖]
  have u0 : 0 < surplus (c ^ 2) u u := by linarith [pow_pos u1 2]
  have k := p.reverse hu (add_mem hx (still.smul_mem 0.001 (s x hx))) u0
  --> k : surplus (c ^ 2) u u * surplus (c ^ 2) (x + 1e-3 • A x) (x + 1e-3 • A x) ≤ |surplus (c ^ 2) u (x + 1e-3 • A x)| ^ 2
  grw [a u (_ + _), inner_add_right, e, zero_add, real_inner_smul_right, abs_mul, abs_real_inner_le_norm, n u, mul_pow, mul_pow, mul_pow, uu, sq_abs] at k
  --> k : … ≤ 1e-3 ^ 2 * (6 ^ 2 * (10 * surplus (c ^ 2) u u) * ‖A x‖ ^ 2)
  replace k := le_of_mul_le_mul_left (k.trans_eq (c := _ * (0.00036 * ‖A x‖ ^ 2)) (by ring)) u0
  --> k : surplus (c ^ 2) (x + 1e-3 • A x) (x + 1e-3 • A x) ≤ 36e-5 * ‖A x‖ ^ 2
  have m := abs_real_inner_le_norm (A (A x)) (A x)
  --> m : |⟪A (A x), A x⟫| ≤ ‖A (A x)‖ * ‖A x‖
  grw [n (A x), ← a] at m
  --> m : |surplus (c ^ 2) (A x) (A x)| ≤ 6 * ‖A x‖ * ‖A x‖
  replace m := neg_le_of_abs_le m
  --> m : -(6 * ‖A x‖ * ‖A x‖) ≤ surplus (c ^ 2) (A x) (A x)
  specialize a x (A x)
  --> a : surplus (c ^ 2) x (A x) = ⟪A x, A x⟫
  simp only [surplus, map_add, map_smul, inner_add_left, inner_add_right, real_inner_smul_left, real_inner_smul_right,
    real_inner_comm x (A x), real_inner_comm (S x) (S (A x))] at k m a ⊢
  --> a : ⟪S x, S (A x)⟫ - c ^ 2 * ⟪x, A x⟫ = ⟪A x, A x⟫
  --> m : -(6 * ‖A x‖ * ‖A x‖) ≤ ⟪S (A x), S (A x)⟫ - c ^ 2 * ⟪A x, A x⟫
  --> k : ⟪S x, S x⟫ + 1e-3 * ⟪S x, S (A x)⟫ + (1e-3 * ⟪S x, S (A x)⟫ + 1e-3 * (1e-3 * ⟪S (A x), S (A x)⟫)) - c ^ 2 * (⟪x, x⟫ + 1e-3 * ⟪x, A x⟫ + (1e-3 * ⟪x, A x⟫ + 1e-3 * (1e-3 * ⟪A x, A x⟫))) ≤ 36e-5 * ‖A x‖ ^ 2
  --> ⊢ ⟪S x, S x⟫ - (c ^ 2 - 1 / 10 ^ 27) * ⟪x, x⟫ ≤ 0
  simp only [real_inner_self_eq_norm_sq] at k m a ⊢
  --> k : ‖S x‖ ^ 2 + 1e-3 * ⟪S x, S (A x)⟫ + (1e-3 * ⟪S x, S (A x)⟫ + 1e-3 * (1e-3 * ‖S (A x)‖ ^ 2)) - c ^ 2 * (‖x‖ ^ 2 + 1e-3 * ⟪x, A x⟫ + (1e-3 * ⟪x, A x⟫ + 1e-3 * (1e-3 * ‖A x‖ ^ 2))) ≤ 36e-5 * ‖A x‖ ^ 2
  --> m : -(6 * ‖A x‖ * ‖A x‖) ≤ ‖S (A x)‖ ^ 2 - c ^ 2 * ‖A x‖ ^ 2
  --> a : ⟪S x, S (A x)⟫ - c ^ 2 * ⟪x, A x⟫ = ‖A x‖ ^ 2  ⊢ ‖S x‖ ^ 2 - (c ^ 2 - 1 / 10 ^ 27) * ‖x‖ ^ 2 ≤ 0
  linarith only [k, m, a, pow_le_pow_left₀ (norm_nonneg _) (r x hx) 2, sq_nonneg ‖x‖]

theorem plane (h : Facts) (r : ∀ m, CR 3 ≤ m → m ≤ CR 8 → Regular m) {u} (hu : u ∈ still) (u1 : 1 ≤ ‖u‖) (u2 : ‖S u - CR 4 • u‖ ≤ CR 5) : Plane (CR 3 ^ 2) := by
  obtain ⟨a, b, c, d⟩ := h.span
  --> a : 0 ≤ CR 3;  b : CR 3 ≤ CR 8;  c : CR 8 ≤ min 1.25 (CR 3 + ↑(DF 1 7) / 1000000)
  --> d : 1.3 ≤ CR 4 - CR 5
  have e := h.fifth.2.2.1
  --> e : 0 ≤ CR 8
  have u3 := norm_sub_norm_le (CR 4 • u) (S u)
  --> u3 : ‖CR 4 • u‖ - ‖S u‖ ≤ ‖CR 4 • u - S u‖
  rw [norm_sub_rev, norm_smul_of_nonneg h.top.1] at u3
  --> u3 : CR 4 * ‖u‖ - ‖S u‖ ≤ ‖S u - CR 4 • u‖
  have p : Plane (CR 8 ^ 2) := ⟨axis 1 0, fun x hx e => by simp only [surplus, real_inner_self_eq_norm_sq]; grw [@norm_plane x h hx e]; /-> x : V;  hx : x ∈ still;  e : ⟪axis 1 0, x⟫ = 0  ⊢ (CR 8 * ‖x‖) ^ 2 - CR 8 ^ 2 * ‖x‖ ^ 2 ≤ 0 -/ linarith⟩
  have this (n : ℕ) (t) (t0 : CR 3 ^ 2 ≤ t) (t1 : 10 ^ 27 * (CR 8 ^ 2 - t) ≤ n) : Plane t := by
    induction n generalizing t <;> push_cast at t1
    --> t1 : 10 ^ 27 * (CR 8 ^ 2 - t) ≤ 0
    · exact p.mono (by linarith)
    --> a✝ : ∀ (t : ℝ), CR 3 ^ 2 ≤ t → 10 ^ 27 * (CR 8 ^ 2 - t) ≤ ↑n✝ → Plane t
    --> t1 : 10 ^ 27 * (CR 8 ^ 2 - t) ≤ ↑n✝ + 1
    rename_i n ih
    --> ih : ∀ (t : ℝ), CR 3 ^ 2 ≤ t → 10 ^ 27 * (CR 8 ^ 2 - t) ≤ ↑n → Plane t
    --> t1 : 10 ^ 27 * (CR 8 ^ 2 - t) ≤ ↑n + 1
    refine (le_total _ t).elim (p.mono ·) fun t2 => ?_
    --> t2 : t ≤ CR 8 ^ 2
    obtain ⟨m, m0, hm⟩ : ∃ m ≥ 0, m ^ 2 = min (CR 8 ^ 2) (t + 1 / 10 ^ 27) := ⟨_, Real.sqrt_nonneg _, Real.sq_sqrt (by grw [← t0]; /-> ⊢ 0 ≤ min (CR 8 ^ 2) (CR 3 ^ 2 + 1 / 10 ^ 27) -/ positivity)⟩
    have m1 := hm.trans_le (min_le_left ..)
    --> m1 : m ^ 2 ≤ CR 8 ^ 2
    have m2 := hm.ge.trans' (le_min (t0.trans t2) (by linarith))
    --> m2 : CR 3 ^ 2 ≤ m ^ 2
    refine .mono (by grw [hm, min_le_right]; simp) (.step h hu (by linarith) (by nlinarith only [u1, u2, u3, d, h.top.2.1]) (by grw [m1, c, min_le_left])
      (r m (le_of_sq_le_sq m2 m0) (le_of_sq_le_sq m1 e)) (ih _ m2 ?_))
    --> ⊢ 10 ^ 27 * (CR 8 ^ 2 - m ^ 2) ≤ ↑n
    rw [hm, min_def]; split; /-> h✝ : CR 8 ^ 2 ≤ t + 1 / 10 ^ 27  ⊢ 10 ^ 27 * (CR 8 ^ 2 - CR 8 ^ 2) ≤ ↑n -/ exacts [by simp, by linarith]
  exact this _ _ le_rfl (Nat.le_ceil _)

theorem localise (h : Facts) (reg : ∀ m, CR 3 ≤ m → m ≤ CR 8 → Regular m) {u} (hu : u ∈ still) (hx : x ∈ still) (u1 : 1 ≤ ‖u‖) (u2 : ‖S u - CR 4 • u‖ ≤ CR 5) :
    ‖S x‖ ^ 2 ≤ CR 6 * ‖x‖ ^ 2 + CR 7 * ⟪u, x⟫ ^ 2 := by
  obtain ⟨s0, e0, -, -, D, κ, t⟩ := h.top
  --> s0 : 0 ≤ CR 4;  e0 : 0 ≤ CR 5;  D : CR 3 ^ 2 < CR 6;  κ : 0 < CR 7
  --> t : GAP ^ 2 / CR 7 + OFF ^ 2 / (CR 6 - CR 3 ^ 2) < GAP - OFF
  rw [← sub_pos] at D
  --> D : 0 < CR 6 - CR 3 ^ 2
  have rev p := (plane h reg hu u1 u2).reverse hu hx p
  --> rev : 0 < surplus (CR 3 ^ 2) u u → surplus (CR 3 ^ 2) u u * surplus (CR 3 ^ 2) x x ≤ |surplus (CR 3 ^ 2) u x| ^ 2
  have hq := surplus.eq_1 (CR 3 ^ 2)
  --> hq : ∀ (x y : V), surplus (CR 3 ^ 2) x y = ⟪S x, S y⟫ - CR 3 ^ 2 * ⟪x, y⟫
  generalize surplus _ = q at *
  --> q : V → V → ℝ;  rev : 0 < q u u → q u u * q x x ≤ |q u x| ^ 2
  --> hq : ∀ (x y : V), q x y = ⟪S x, S y⟫ - CR 3 ^ 2 * ⟪x, y⟫
  have o : 0 ≤ OFF := by unfold OFF; /-> ⊢ 0 ≤ (2 + CR 4) * CR 5 -/ positivity
  have p : 0 < GAP - OFF := t.trans_le' (by positivity)
  have g : 0 ≤ GAP := by linarith
  have r (x) : |q u x - GAP * ⟪u, x⟫| ≤ OFF * ‖x‖ := by
    have := abs_real_inner_le_norm (S u - CR 4 • u) (S x + CR 4 • x)
    --> this : |⟪S u - CR 4 • u, S x + CR 4 • x⟫| ≤ ‖S u - CR 4 • u‖ * ‖S x + CR 4 • x‖
    grw [u2, norm_add_le, norm_S h, norm_smul_of_nonneg s0] at this
    --> this : |⟪S u - CR 4 • u, S x + CR 4 • x⟫| ≤ CR 5 * (2 * ‖x‖ + CR 4 * ‖x‖)
    simp only [inner_sub_left, inner_add_right, real_inner_smul_left, real_inner_smul_right, S_symm u x] at this
    --> this : |⟪S u, S x⟫ - CR 4 * ⟪u, S x⟫ + (CR 4 * ⟪u, S x⟫ - CR 4 * (CR 4 * ⟪u, x⟫))| ≤ CR 5 * (2 * ‖x‖ + CR 4 * ‖x‖)
    rw [hq, GAP, OFF]; /-> ⊢ |⟪S u, S x⟫ - CR 3 ^ 2 * ⟪u, x⟫ - (CR 4 ^ 2 - CR 3 ^ 2) * ⟪u, x⟫| ≤ (2 + CR 4) * CR 5 * ‖x‖ -/ exact (le_of_eq_of_le (by congr 1; ring) this).trans (by linarith)
  have uu : GAP - OFF ≤ q u u := by
    have := neg_le_of_abs_le (r u)
    --> this : -(OFF * ‖u‖) ≤ q u u - GAP * ⟪u, u⟫
    rw [real_inner_self_eq_norm_sq] at this
    --> this : -(OFF * ‖u‖) ≤ q u u - GAP * ‖u‖ ^ 2
    linarith [mul_nonneg (sub_nonneg.2 u1) (add_nonneg p.le (mul_nonneg g (norm_nonneg u)))]
  suffices q x x ≤ CR 7 * |⟪u, x⟫| ^ 2 + (CR 6 - CR 3 ^ 2) * ‖x‖ ^ 2 by
    --> this : q x x ≤ CR 7 * |⟪u, x⟫| ^ 2 + (CR 6 - CR 3 ^ 2) * ‖x‖ ^ 2
    simp only [hq, real_inner_self_eq_norm_sq, sq_abs] at this; /-> this : ‖S x‖ ^ 2 - CR 3 ^ 2 * ‖x‖ ^ 2 ≤ CR 7 * ⟪u, x⟫ ^ 2 + (CR 6 - CR 3 ^ 2) * ‖x‖ ^ 2 -/ linarith
  generalize CR 6 - _ = d at *
  --> d : ℝ;  D : 0 < d;  t : GAP ^ 2 / CR 7 + OFF ^ 2 / d < GAP - OFF
  --> ⊢ q x x ≤ CR 7 * |⟪u, x⟫| ^ 2 + d * ‖x‖ ^ 2
  have p := p.trans_le uu
  --> p : 0 < q u u
  refine le_of_mul_le_mul_left ((rev p).trans ?_) p
  --> ⊢ |q u x| ^ 2 ≤ q u u * (CR 7 * |⟪u, x⟫| ^ 2 + d * ‖x‖ ^ 2)
  grw [← uu, ← t, sub_le_iff_le_add.1 ((abs_sub_abs_le_abs_sub ..).trans (r x)), abs_mul, abs_of_nonneg g]
  --> ⊢ (OFF * ‖x‖ + GAP * |⟪u, x⟫|) ^ 2 ≤ (GAP ^ 2 / CR 7 + OFF ^ 2 / d) * (CR 7 * |⟪u, x⟫| ^ 2 + d * ‖x‖ ^ 2)
  refine (le_add_of_nonneg_right (by positivity : 0 ≤ (GAP * d * ‖x‖ - OFF * CR 7 * |⟪u, x⟫|) ^ 2 / d / CR 7)).trans_eq ?_
  --> ⊢ (OFF * ‖x‖ + GAP * |⟪u, x⟫|) ^ 2 + (GAP * d * ‖x‖ - OFF * CR 7 * |⟪u, x⟫|) ^ 2 / d / CR 7 = …
  field_simp; /-> ⊢ (OFF * ‖x‖ + GAP * |⟪u, x⟫|) ^ 2 * d * CR 7 + (‖x‖ * GAP * d - OFF * |⟪u, x⟫| * CR 7) ^ 2 = (GAP ^ 2 * d + OFF ^ 2 * CR 7) * (|⟪u, x⟫| ^ 2 * CR 7 + ‖x‖ ^ 2 * d) -/ ring

end
end Q
end
section

/-! The quadratic inequality on the hyperplane: a sum of squares, with Bessel's inequality to pay for the forms of low rank. -/
set_option maxHeartbeats 300000
namespace Q
noncomputable section
open Matrix Finset Numerics
open scoped Kronecker RealInnerProductSpace
seal_tables

abbrev Ix := Fin 6 × Fin NF

def xi (p : Ix) : V := co (wkey 0 p.1) (avg 2 p.2)

def comb := Fintype.linearCombination ℝ xi

def zz (s a : ℕ) (p : Ix) : ℝ := cz s a p.1 p.2

def Gm : Mat Ix := of fun p q => mean p.2 (ckey p.1 q.1) q.2

theorem inner_comb (z x) : ⟪comb z, x⟫ = ∑ p, z p * ⟪co p.1 x, avg 2 p.2⟫ := by
  simp [comb, Fintype.linearCombination_apply, sum_inner, real_inner_smul_left, xi, co_key, real_inner_comm (avg _ _)]

theorem gram_near (h : Facts) (z) : |‖comb z‖ ^ 2 - z ⬝ᵥ Gm *ᵥ z| ≤ 6 * NF * CR 2 * z ⬝ᵥ z := by
  have this (p q) : |⟪xi p, xi q⟫ - Gm p q| ≤ CR 2 := by
    have b := (by decide +kernel : ∀ v w : Fin 6, ckey v w < 14) p.1 q.1
    --> b : ckey ↑p.1 ↑q.1 < 14
    rw [xi, xi, ← co_key, ← ckey, real_inner_comm, ← inner_avg (co_still _ (avg_still _ _)) _ _ 0, real_inner_comm]
    --> ⊢ |⟪(co (ckey ↑p.1 ↑q.1)) (avg 2 ↑p.2), mem 2 (↑q.2) 0⟫ - Gm p q| ≤ CR 2
    have := mean_near h (by simp) (.inl (by omega)) p.2.2 q.2.2 (h.gram.2 _ p.2.2 _ b _ q.2.2)
    --> this : |∑ d, el 2 (↑p.2) (ckey ↑p.1 ↑q.1) (↑q.2) d - 32 * fv (overlap 2 (↑p.2) (ckey ↑p.1 ↑q.1) (↑q.2) 32)| ≤ 32 * CR 2
    simp [avg, Gm, mean, real_inner_smul_left, sum_inner, el_co (b.trans (by simp)), fv, ← sum_div, abs_le, sum_range] at this ⊢
    --> this : 32 * (↑… / 288230376151711744 - 1) ≤ ∑ d, el 2 (↑p.2) (ckey ↑p.1 ↑q.1) (↑q.2) d + 32 * CR 2 ∧ ∑ d, el 2 (↑p.2) (ckey ↑p.1 ↑q.1) (↑q.2) d ≤ 32 * CR 2 + 32 * (↑(overlap 2 (↑p.2) (ckey ↑p.1 ↑q.1) (↑q.2) 32) / 288230376151711744 - 1)
    --> ⊢ ↑(overlap 2 (↑p.2) (ckey ↑p.1 ↑q.1) (↑q.2) 32) / 288230376151711744 ≤ 32⁻¹ * ∑ x, el 2 (↑p.2) (ckey ↑p.1 ↑q.1) (↑q.2) x + CR 2 + 1 ∧ 32⁻¹ * ∑ x, el 2 (↑p.2) (ckey ↑p.1 ↑q.1) (↑q.2) x ≤ CR 2 + (↑(overlap 2 (↑p.2) (ckey ↑p.1 ↑q.1) (↑q.2) 32) / 288230376151711744 - 1)
    constructor <;> linarith
  rw [← real_inner_self_eq_norm_sq, show 6 * NF * CR 2 * z ⬝ᵥ z = ∑ p, ∑ q, CR 2 * ((z p * z p + z q * z q) / 2) by
    simp [← mul_sum, ← sum_div, sum_add_distrib, dotProduct]; ring, comb, Fintype.linearCombination_apply, sum_inner]
  --> ⊢ |∑ i, ⟪z i • xi i, ∑ i, z i • xi i⟫ - z ⬝ᵥ Gm *ᵥ z| ≤ ∑ p, ∑ q, CR 2 * ((z p * z p + z q * z q) / 2)
  simp only [inner_sum, dotProduct, mulVec, mul_sum, real_inner_smul_left, real_inner_smul_right]
  --> ⊢ |∑ x, ∑ x_1, z x_1 * (z x * ⟪xi x, xi x_1⟫) - ∑ x, ∑ i, z x * (Gm x i * z i)| ≤ …
  refine sum_near fun p _ => sum_near fun q _ => (mul_le_mul (this p q) (abs_le.2 ⟨?_, ?_⟩) (abs_nonneg (z p * z q)) h.gram.1).trans' ?_
  --> p : Ix;  x✝¹ : p ∈ univ;  q : Ix;  x✝ : q ∈ univ  ⊢ -((z p * z p + z q * z q) / 2) ≤ z p * z q
  exacts [by linarith [sq_nonneg (z p + z q)], by linarith [sq_nonneg (z p - z q)], by rw [← abs_mul]; /-> ⊢ |z q * (z p * ⟪xi p, xi q⟫) - z p * (Gm p q * z q)| ≤ |(⟪xi p, xi q⟫ - Gm p q) * (z p * z q)| -/ exact (congrArg _ (by ring)).le]

theorem cgram_eq (s a b) : cgram s a b = zz s a ⬝ᵥ Gm *ᵥ zz s b + 6 * NF * CR 2 * zz s a ⬝ᵥ zz s b := by
  have e (f : ℕ → ℝ) (w) : (if csize s b w = 0 then 0 else ∑ l ∈ range NF, f l * cz s b w l) = ∑ l ∈ range NF, f l * cz s b w l :=
    ite_eq_right_iff.2 fun e => (sum_eq_zero fun l hl => by simpa using .inr (by simpa using sum_eq_zero_iff.1 e l hl)).symm
  simp only [cgram, cgz, e]
  --> ⊢ (∑ x ∈ range 6, ∑ x_1 ∈ range NF, cz s a x x_1 * if s < 6 ∧ x ≠ 0 then 0 else ↑(6 * NF) * CR 2 * cz s b x x_1 + ∑ x_2 ∈ range 6, ∑ l ∈ range NF, mean x_1 (ckey x x_2) l * cz s b x_2 l) = …
  simp only [dotProduct, mul_sum _ _ (_ * _), ← sum_add_distrib, sum_range, Fintype.sum_prod_type, mulVec, Gm, of_apply, zz]
  --> ⊢ (∑ i, ∑ i_1, cz s a ↑i ↑i_1 * if s < 6 ∧ ↑i ≠ 0 then 0 else ↑(6 * NF) * CR 2 * cz s b ↑i ↑i_1 + ∑ i_2, ∑ i_3, mean (↑i_1) (ckey ↑i ↑i_2) ↑i_3 * cz s b ↑i_2 ↑i_3) = ∑ x, ∑ x_1, (cz s a ↑x ↑x_1 * ∑ x_2, ∑ x_3, mean (↑x_1) (ckey ↑x ↑x_2) ↑x_3 * cz s b ↑x_2 ↑x_3 + 6 * ↑NF * CR 2 * (cz s a ↑x ↑x_1 * cz s b ↑x ↑x_1))
  congr! 2; split_ifs with c
  --> x✝¹ : Fin 6;  a✝¹ : x✝¹ ∈ univ;  x✝ : Fin NF;  a✝ : x✝ ∈ univ;  c : s < 6 ∧ ↑x✝¹ ≠ 0
  --> ⊢ cz s a ↑x✝¹ ↑x✝ * 0 = cz s a ↑x✝¹ ↑x✝ * ∑ x, ∑ x_1, mean (↑x✝) (ckey ↑x✝¹ ↑x) ↑x_1 * cz s b ↑x ↑x_1 + 6 * ↑NF * CR 2 * (cz s a ↑x✝¹ ↑x✝ * cz s b ↑x✝¹ ↑x✝)
  · simp only [cz.eq_1 s a, dl, if_pos c.1, if_neg c.2]; /-> ⊢ 0 * cvec s a ↑x✝ * 0 = 0 * cvec s a ↑x✝ * … + 6 * ↑NF * CR 2 * (0 * cvec s a ↑x✝ * cz s b ↑x✝¹ ↑x✝) -/ ring
  --> x✝¹ : Fin 6;  a✝¹ : x✝¹ ∈ univ;  x✝ : Fin NF;  a✝ : x✝ ∈ univ;  c : ¬(s < 6 ∧ ↑x✝¹ ≠ 0)
  --> ⊢ cz s a ↑x✝¹ ↑x✝ * (↑(6 * NF) * CR 2 * cz s b ↑x✝¹ ↑x✝ + ∑ i, ∑ i_1, mean (↑x✝) (ckey ↑x✝¹ ↑i) ↑i_1 * cz s b ↑i ↑i_1) = cz s a ↑x✝¹ ↑x✝ * ∑ x, ∑ x_1, mean (↑x✝) (ckey ↑x✝¹ ↑x) ↑x_1 * cz s b ↑x ↑x_1 + 6 * ↑NF * CR 2 * (cz s a ↑x✝¹ ↑x✝ * cz s b ↑x✝¹ ↑x✝)
  · push_cast; /-> ⊢ cz s a ↑x✝¹ ↑x✝ * (6 * ↑NF * CR 2 * cz s b ↑x✝¹ ↑x✝ + …) = … -/ ring

theorem gram_le (h : Facts) (s n) (f : ℕ → ℝ) : ‖comb (∑ a ∈ range n, f a • zz s a)‖ ^ 2 ≤ ∑ a ∈ range n, ∑ b ∈ range n, f a * cgram s a b * f b := by
  grw [sub_le_iff_le_add.1 (le_of_abs_le (gram_near h _))]
  --> ⊢ 6 * ↑NF * CR 2 * (∑ a ∈ range n, f a • zz s a) ⬝ᵥ ∑ a ∈ range n, f a • zz s a + (∑ a ∈ range n, f a • zz s a) ⬝ᵥ Gm *ᵥ ∑ a ∈ range n, f a • zz s a ≤ …
  simp only [sum_dotProduct]
  --> ⊢ 6 * ↑NF * CR 2 * ∑ i ∈ range n, f i • zz s i ⬝ᵥ ∑ a ∈ range n, f a • zz s a + ∑ i ∈ range n, f i • zz s i ⬝ᵥ Gm *ᵥ ∑ a ∈ range n, f a • zz s a ≤ …
  simp only [mulVec_sum, dotProduct_sum, mul_sum, ← sum_add_distrib]
  --> ⊢ ∑ x ∈ range n, ∑ x_1 ∈ range n, (6 * ↑NF * CR 2 * f x • zz s x ⬝ᵥ f x_1 • zz s x_1 + f x • zz s x ⬝ᵥ Gm *ᵥ f x_1 • zz s x_1) ≤ …
  gcongr 2; simp [cgram_eq, mulVec_smul]; /-> a✝¹ : x✝ ∈ range n;  x : ℕ;  a✝ : x ∈ range n  ⊢ 6 * ↑NF * CR 2 * (f x * (f x✝ * zz s x✝ ⬝ᵥ zz s x)) + f x * (f x✝ * zz s x✝ ⬝ᵥ Gm *ᵥ zz s x) ≤ f x✝ * (zz s x✝ ⬝ᵥ Gm *ᵥ zz s x + 6 * ↑NF * CR 2 * zz s x✝ ⬝ᵥ zz s x) * f x -/ linarith

theorem co_four (y z) : ⟪co 4 y, z⟫ = ⟪S y, z⟫ := by simpa [S, wflip] using co_step 0 y z

theorem axis_eq (h : Facts) (c x) (m : ℝ) : ⟪axis 4 c, x⟫ = ⟪comb (∑ a ∈ range 2, m ^ a • zz (c + 8) a), x⟫ + ⟪comb (zz (c + 8) 1), S x - m • x⟫ := by
  trans ∑ k ∈ range NF, (∑ l ∈ range (DF 4 1), dl k (DF 4 7 + l) * hvec 4 c l) * ⟪x, avg 2 k⟫
  --> ⊢ ⟪axis 4 c, x⟫ = ∑ k ∈ range NF, (∑ l ∈ range (DF 4 1), dl k (DF 4 7 + l) * hvec 4 c l) * ⟪x, avg 2 k⟫
  · simp only [axis, sum_inner, real_inner_smul_left, sum_mul, sum_comm (s := range NF)]
    --> ⊢ ∑ x_1 ∈ range (DF 4 1), hvec 4 c x_1 * ⟪avg 4 x_1, x⟫ = ∑ y ∈ range (DF 4 1), ∑ x_1 ∈ range NF, dl x_1 (DF 4 7 + y) * hvec 4 c y * ⟪x, avg 2 x_1⟫
    refine sum_congr rfl fun l hl => ?_
    --> l : ℕ;  hl : l ∈ range (DF 4 1)
    --> ⊢ hvec 4 c l * ⟪avg 4 l, x⟫ = ∑ x_1 ∈ range NF, dl x_1 (DF 4 7 + l) * hvec 4 c l * ⟪x, avg 2 x_1⟫
    have e := h.shared l (mem_range.1 hl)
    --> e : DF 4 7 + l < NF ∧ ∀ i < 3, MB 4 l i = MB 2 (DF 4 7 + l) i
    have : avg 4 l = avg 2 (DF 4 7 + l) := by unfold avg mem; /-> ⊢ 32⁻¹ • ∑ τ, (co (MB 4 l 0 % 2)) (kvec (ins (MB 4 l 0 / 2) (MB 4 l 1) (MB 4 l 2) τ)) = 32⁻¹ • ∑ τ, (co (MB 2 (DF 4 7 + l) 0 % 2)) (kvec (ins (MB 2 (DF 4 7 + l) 0 / 2) (MB 2 (DF 4 7 + l) 1) (MB 2 (DF 4 7 + l) 2) τ)) -/ rw [e.2 0, e.2 1, e.2 2] <;> decide
    simp [dl, e.1, this, real_inner_comm]
  --> ⊢ ∑ k ∈ range NF, (∑ l ∈ range (DF 4 1), dl k (DF 4 7 + l) * hvec 4 c l) * ⟪x, avg 2 k⟫ = …
  simp only [sum_range_succ, sum_range_zero, zero_add, map_add, map_smul, inner_add_left, real_inner_smul_left, inner_comb, Fintype.sum_prod_type_right,
    sum_range (n := NF), mul_sum, ← sum_add_distrib]
  --> ⊢ ∑ i, (∑ l ∈ range (DF 4 1), dl (↑i) (DF 4 7 + l) * hvec 4 c l) * ⟪x, avg 2 ↑i⟫ = ∑ x_1, ∑ x_2, (m ^ 0 * (zz (c + 8) 0 (x_2, x_1) * ⟪(co ↑x_2) x, avg 2 ↑x_1⟫) + m ^ 1 * (zz (c + 8) 1 (x_2, x_1) * ⟪(co ↑x_2) x, avg 2 ↑x_1⟫) + zz (c + 8) 1 (x_2, x_1) * ⟪(co ↑x_2) (S x - m • x), avg 2 ↑x_1⟫)
  congr! 1
  --> x✝ : Fin NF;  a✝ : x✝ ∈ univ
  --> ⊢ (∑ l ∈ range (DF 4 1), dl (↑x✝) (DF 4 7 + l) * hvec 4 c l) * ⟪x, avg 2 ↑x✝⟫ = ∑ x_1, (m ^ 0 * (zz (c + 8) 0 (x_1, x✝) * ⟪(co ↑x_1) x, avg 2 ↑x✝⟫) + m ^ 1 * (zz (c + 8) 1 (x_1, x✝) * ⟪(co ↑x_1) x, avg 2 ↑x✝⟫) + zz (c + 8) 1 (x_1, x✝) * ⟪(co ↑x_1) (S x - m • x), avg 2 ↑x✝⟫)
  simp [zz, cz, Fin.sum_univ_six, dl, co_four, show ¬c + 8 < 6 by omega, inner_sub_left, real_inner_smul_left]; /-> ⊢ (∑ l ∈ range (DF 4 1), if ↑x✝ = DF 4 7 + l then hvec 4 c l else 0) * ⟪x, avg 2 ↑x✝⟫ = (∑ l ∈ range (DF 4 1), if ↑x✝ = DF 4 7 + l then hvec 4 c l else 0) * ⟪x, avg 2 ↑x✝⟫ + m * (cfar (c + 8) ↑x✝ * ⟪x, avg 2 ↑x✝⟫) + cfar (c + 8) ↑x✝ * (⟪S x, avg 2 ↑x✝⟫ - m * ⟪x, avg 2 ↑x✝⟫) + -(cfar (c + 8) ↑x✝ * ⟪S x, avg 2 ↑x✝⟫) -/ ring

/-- An approximate eigenvector of `S` would be nearly orthogonal to the large part of `S ^ 5`. -/
theorem regular (h : Facts) (m) (a : CR 3 ≤ m) (b : m ≤ CR 8) : Regular m := fun s hs x hx => by
  --> ⊢ ‖x‖ ≤ 1000000 * ‖S x - ((-1) ^ s * m) • x‖
  by_contra! d
  --> d : 1000000 * ‖S x - ((-1) ^ s * m) • x‖ < ‖x‖  ⊢ False
  have x0 : 0 < ‖x‖ := d.trans_le' (by positivity)
  obtain ⟨c0, -, c, -⟩ := h.span
  --> c0 : 0 ≤ CR 3;  c : CR 8 ≤ min 1.25 (CR 3 + ↑(DF 1 7) / 1000000)
  rw [le_min_iff] at c
  --> c : CR 8 ≤ 1.25 ∧ CR 8 ≤ CR 3 + ↑(DF 1 7) / 1000000
  have sp := h.spectrum ⌊(m - CR 3) * 1000000⌋₊ (Nat.lt_succ_of_le (Nat.floor_le_of_le (by linarith))) s hs
  --> sp : allowed ((-1) ^ s) (CR 3 + ↑⌊(m - CR 3) * 1000000⌋₊ / 1000000) < (CR 3 + ↑⌊(m - CR 3) * 1000000⌋₊ / 1000000) ^ 5
  have j0 := Nat.floor_le (a := (m - CR 3) * 1000000) (by linarith)
  --> j0 : ↑⌊(m - CR 3) * 1000000⌋₊ ≤ (m - CR 3) * 1000000
  have j1 := Nat.lt_floor_add_one ((m - CR 3) * 1000000)
  --> j1 : (m - CR 3) * 1000000 < ↑⌊(m - CR 3) * 1000000⌋₊ + 1
  have s1 : |(-1 : ℝ) ^ s| = 1 := by simp
  generalize e : CR 3 + _ = n at sp
  --> n : ℝ;  e : CR 3 + ↑⌊(m - CR 3) * 1000000⌋₊ / 1000000 = n;  sp : allowed ((-1) ^ s) n < n ^ 5
  generalize (-1 : ℝ) ^ s = s at *
  --> hs : s✝ < 2;  s : ℝ;  d : 1000000 * ‖S x - (s * m) • x‖ < ‖x‖;  s1 : |s| = 1
  --> sp : allowed s n < n ^ 5
  replace d : ‖S x - (s * n) • x‖ ≤ 0.000002 * ‖x‖ := by
    grw [norm_sub_le_norm_sub_add_norm_sub _ ((s * m) • x), ← sub_smul, ← mul_sub, norm_smul, Real.norm_eq_abs, abs_mul, s1,
      show |m - n| ≤ 0.000001 from abs_le.2 ⟨by linarith, by linarith⟩]; /-> ⊢ ‖S x - (s * m) • x‖ + 1 * 1e-6 * ‖x‖ ≤ 2e-6 * ‖x‖ -/ linarith
  have p (k : ℕ) : ‖(S ^ k) x - (s * n) ^ k • x‖ ≤ 3 ^ k * (0.000002 * ‖x‖) := by
    induction k with
    --> ⊢ ‖(S ^ 0) x - (s * n) ^ 0 • x‖ ≤ 3 ^ 0 * (2e-6 * ‖x‖)
    | zero => simp; /-> ⊢ 0 ≤ 2e-6 * ‖x‖ -/ positivity
    | succ k ih =>
      --> ih : ‖(S ^ k) x - (s * n) ^ k • x‖ ≤ 3 ^ k * (2e-6 * ‖x‖)
      --> ⊢ ‖(S ^ (k + 1)) x - (s * n) ^ (k + 1) • x‖ ≤ 3 ^ (k + 1) * (2e-6 * ‖x‖)
      grw [show _ - _ = S ((S ^ k) x - (s * n) ^ k • x) + (s * n) ^ k • (S x - (s * n) • x) by simp [pow_succ']; module, norm_add_le, norm_S h, ih,
        norm_smul, d, norm_pow, Real.norm_eq_abs, abs_mul, s1, show |n| ≤ 3 from abs_le.2 ⟨by linarith, by linarith⟩, one_mul]; ring_nf; /-> ⊢ ‖x‖ * 3 ^ k * (3 / 500000) ≤ ‖x‖ * 3 ^ k * (3 / 500000) -/ rfl
  have f := fifth_near (x := x) (y := s • x) h
  --> f : ⟪s • x, (S ^ 5) x⟫ ≤ ⟪s • x, (lift (piece 124)) x⟫ + 0.9586 * ‖x‖ * ‖s • x‖
  have g := le_of_abs_le (deflated h (g := 4) (by simp) hx (still.smul_mem s hx))
  --> g : ∑ i ∈ range (DF 4 0), hcoef 4 i * ⟪s • x, (lift (piece (hword 4 i))) x⟫ - ∑ a ∈ range (DF 4 2), hsign 4 a * (⟪axis 4 a, s • x⟫ * ⟪axis 4 a, x⟫) ≤ DR 4 0 * ‖x‖ * ‖s • x‖
  have i := abs_real_inner_le_norm (s • x) ((S ^ 5) x - (s * n) ^ 5 • x)
  --> i : |⟪s • x, (S ^ 5) x - (s * n) ^ 5 • x⟫| ≤ ‖s • x‖ * ‖(S ^ 5) x - (s * n) ^ 5 • x‖
  grw [p] at i
  --> i : |⟪s • x, (S ^ 5) x - (s * n) ^ 5 • x⟫| ≤ ‖s • x‖ * (3 ^ 5 * (2e-6 * ‖x‖))
  have w := (h.single 4 (by simp)).resolve_left (by simp)
  --> w : DF 4 0 = 1 ∧ (hword 4 0 = if 4 % 3 = 1 then 124 else 94) ∧ hcoef 4 0 = 1 ∧ (4 = 4 ∨ DF 4 2 = 1 - 4 / 2)
  simp only [w, sum_range_one, Nat.reduceMod, if_true, real_inner_smul_left, real_inner_smul_right, inner_sub_right, norm_smul, Real.norm_eq_abs, s1,
    real_inner_self_eq_norm_sq] at f g i
  --> f : s * ⟪x, (S ^ 5) x⟫ ≤ s * ⟪x, (lift (piece 124)) x⟫ + 0.9586 * ‖x‖ * (1 * ‖x‖)
  --> g : 1 * (s * ⟪x, (lift (piece 124)) x⟫) - ∑ x_1 ∈ range (DF 4 2), hsign 4 x_1 * (s * ⟪axis 4 x_1, x⟫ * ⟪axis 4 x_1, x⟫) ≤ DR 4 0 * ‖x‖ * (1 * ‖x‖)
  --> i : |s * ⟪x, (S ^ 5) x⟫ - (s * n) ^ 5 * (s * ‖x‖ ^ 2)| ≤ 1 * ‖x‖ * (3 ^ 5 * (2e-6 * ‖x‖))
  have s6 : s ^ 6 * n ^ 5 * ‖x‖ ^ 2 = n ^ 5 * ‖x‖ ^ 2 := by rw [← Even.pow_abs (by decide), s1]; /-> ⊢ 1 ^ 6 * n ^ 5 * ‖x‖ ^ 2 = n ^ 5 * ‖x‖ ^ 2 -/ simp
  refine (mul_lt_mul_of_pos_right sp (pow_pos x0 2)).not_ge ?_
  --> ⊢ n ^ 5 * ‖x‖ ^ 2 ≤ allowed s n * ‖x‖ ^ 2
  grw [allowed, add_mul, sum_mul, ← sum_le_sum (f := fun c => hsign 4 c * (s * ⟪axis 4 c, x⟫ * ⟪axis 4 c, x⟫)) fun c _ => ?_]
  --> ⊢ n ^ 5 * ‖x‖ ^ 2 ≤ (0.9591 + DR 4 0) * ‖x‖ ^ 2 + ∑ i ∈ range (DF 4 2), hsign 4 i * (s * ⟪axis 4 i, x⟫ * ⟪axis 4 i, x⟫)
  · linarith only [f, g, neg_le_of_abs_le i, s6, sq_nonneg ‖x‖]
  --> c : ℕ;  x✝ : c ∈ range (DF 4 2)
  --> ⊢ hsign 4 c * (s * ⟪axis 4 c, x⟫ * ⟪axis 4 c, x⟫) ≤ max (s * hsign 4 c) 0 * (√(∑ a ∈ range 2, ∑ b ∈ range 2, (s * n) ^ a * cgram (c + 8) a b * (s * n) ^ b) + 2e-6 * √(cgram (c + 8) 1 1)) ^ 2 * ‖x‖ ^ 2
  have n1 : ‖comb (zz (c + 8) 1)‖ ^ 2 ≤ cgram (c + 8) 1 1 := by linarith only [le_of_abs_le (gram_near h (zz (c + 8) 1)), cgram_eq (c + 8) 1 1]
  grw [mul_assoc (max ..), ← mul_pow, ← Real.le_sqrt_of_sq_le (gram_le h ..), ← Real.le_sqrt_of_sq_le n1]
  --> ⊢ … ≤ max (s * hsign 4 c) 0 * ((‖comb (∑ a ∈ range 2, (s * n) ^ a • zz (c + 8) a)‖ + 2e-6 * ‖comb (zz (c + 8) 1)‖) * ‖x‖) ^ 2
  refine le_of_eq_of_le (b := s * hsign 4 c * |⟪axis 4 c, x⟫| ^ 2) (by rw [sq_abs]; ring) ?_
  --> ⊢ s * hsign 4 c * |⟪axis 4 c, x⟫| ^ 2 ≤ …
  gcongr ?_ * ?_ ^ 2
  --> ⊢ s * hsign 4 c ≤ max (s * hsign 4 c) 0
  · exact le_max_left ..
  --> ⊢ |⟪axis 4 c, x⟫| ≤ (‖comb (∑ a ∈ range 2, (s * n) ^ a • zz (c + 8) a)‖ + 2e-6 * ‖comb (zz (c + 8) 1)‖) * ‖x‖
  grw [axis_eq h c x (s * n), abs_add_le, abs_real_inner_le_norm, abs_real_inner_le_norm, d]; /-> ⊢ … * ‖x‖ + ‖comb (zz (c + 8) 1)‖ * (2e-6 * ‖x‖) ≤ (‖comb (∑ a ∈ range 2, (s * n) ^ a • zz (c + 8) a)‖ + 2e-6 * ‖comb (zz (c + 8) 1)‖) * ‖x‖ -/ linarith only

def poly (s n : ℕ) (X : ℕ → V) : V := ∑ v ∈ range n, cpoly s v • X v

def top : V := comb (zz 7 0)

theorem inner_top (x) : ⟪top, x⟫ = ⟪x, ∑ k : Fin NF, ctop k • avg 2 k⟫ := by
  simp [top, inner_comb, zz, cz, dl, Fintype.sum_prod_type, inner_sum, real_inner_smul_right]

theorem norm_top (h : Facts) {x} (hx : x ∈ still) : ‖S x‖ ^ 2 ≤ CR 6 * ‖x‖ ^ 2 + CR 7 * ⟪top, x⟫ ^ 2 := by
  obtain ⟨-, e, a, b, -⟩ := h.top
  --> e : 0 ≤ CR 5
  --> a : 1 + 2 * (↑(6 * NF) * CR 2) * ∑ v ∈ range 6, ∑ k ∈ range NF, cz 7 0 v k ^ 2 ≤ cgram 7 0 0
  --> b : cgram 7 1 1 ≤ CR 5 ^ 2
  refine localise h (regular h) (u := top) (sum_mem fun _ _ => still.smul_mem _ (co_still _ (avg_still _ _))) hx (le_of_sq_le_sq ?_ (by simp)) (le_of_sq_le_sq ?_ e)
  --> ⊢ 1 ^ 2 ≤ ‖top‖ ^ 2
  · have := neg_le_of_abs_le (gram_near h (zz 7 0))
    --> this : -(6 * ↑NF * CR 2 * zz 7 0 ⬝ᵥ zz 7 0) ≤ ‖comb (zz 7 0)‖ ^ 2 - zz 7 0 ⬝ᵥ Gm *ᵥ zz 7 0
    rw [cgram_eq, show ∑ v ∈ range 6, _ = zz 7 0 ⬝ᵥ zz 7 0 by simp only [dotProduct, Fintype.sum_prod_type, sum_range, zz, sq]] at a
    --> a : 1 + 2 * (↑(6 * NF) * CR 2) * zz 7 0 ⬝ᵥ zz 7 0 ≤ zz 7 0 ⬝ᵥ Gm *ᵥ zz 7 0 + 6 * ↑NF * CR 2 * zz 7 0 ⬝ᵥ zz 7 0
    push_cast at a; rw [top]; /-> a : 1 + 2 * (6 * ↑NF * CR 2) * zz 7 0 ⬝ᵥ zz 7 0 ≤ zz 7 0 ⬝ᵥ Gm *ᵥ zz 7 0 + 6 * ↑NF * CR 2 * zz 7 0 ⬝ᵥ zz 7 0  ⊢ 1 ^ 2 ≤ ‖comb (zz 7 0)‖ ^ 2 -/ linarith
  --> ⊢ ‖S top - CR 4 • top‖ ^ 2 ≤ CR 5 ^ 2
  rw [← norm_weak (x := comb (zz 7 1)) fun y => ?_]
  --> ⊢ ‖comb (zz 7 1)‖ ^ 2 ≤ CR 5 ^ 2
  · linarith [le_of_abs_le (gram_near h (zz 7 1)), cgram_eq 7 1 1]
  --> y : V  ⊢ ⟪comb (zz 7 1), y⟫ = ⟪S top - CR 4 • top, y⟫
  simp [inner_sub_left, S_symm top, real_inner_smul_left, inner_top, inner_comb, zz, cz, dl, Fintype.sum_prod_type, inner_sum,
    real_inner_smul_right, Fin.sum_univ_six, co_four, mul_assoc, ← mul_sum]; /-> ⊢ -(CR 4 * ∑ i, ctop ↑i * ⟪y, avg 2 ↑i⟫) + ∑ x, ctop ↑x * ⟪S y, avg 2 ↑x⟫ = ∑ x, ctop ↑x * ⟪S y, avg 2 ↑x⟫ - CR 4 * ∑ x, ctop ↑x * ⟪y, avg 2 ↑x⟫ -/ ring

theorem sum_avg (h : Facts) {x} (hx : x ∈ still) : ∑ k ∈ range (chi (MB 2 0 0 / 2) + 1), ⟪x, avg 2 k⟫ = ⟪vec (bath (MB 2 0 0 / 2)), x⟫ := by
  simp only [sum_range, real_inner_comm _ x, ← inner_avg hx _ _ 0, mem, fun k : Fin _ => h.plane.2 k k.2, h.plane.1, co_zero]
  --> ⊢ ∑ x_1, ⟪kvec (ins (MB 2 0 0 / 2) (↑x_1) (↑x_1) 0), x⟫ = ⟪vec (bath (MB 2 0 0 / 2)), x⟫
  generalize _ / 2 = a
  --> a : ℕ  ⊢ ∑ x_1, ⟪kvec (ins a (↑x_1) (↑x_1) 0), x⟫ = ⟪vec (bath a), x⟫
  obtain ⟨s, c, rfl⟩ := spanned x
  --> s : Finset Ket;  c : Ket → ℝ;  hx : ∑ i ∈ s, c i • kvec i ∈ still
  --> ⊢ ∑ x, ⟪kvec (ins a (↑x) (↑x) 0), ∑ i ∈ s, c i • kvec i⟫ = ⟪vec (bath a), ∑ i ∈ s, c i • kvec i⟫
  simp only [inner_sum, real_inner_smul_right, sum_comm (t := s), ← mul_sum, vec, inner_kvec]
  --> ⊢ ∑ x ∈ s, c x * ∑ i, ov (ins a (↑i) (↑i) 0) x = ∑ x ∈ s, c x * ov { s := bath a, Y := fun x => 1, par := ⋯ } x
  congr! 2 with y
  --> y : Ket;  a✝ : y ∈ s
  --> ⊢ ∑ i, ov (ins a (↑i) (↑i) 0) y = ov { s := bath a, Y := fun x => 1, par := ⋯ } y
  have := congrArg trace ((MultilinearMap.mkPiAlgebraFin ℝ 32 _).map_update_sum univ 0
    (fun k : Fin (chi a + 1) => unit a k k ⊗ₖ y.Y 0 * heat (K (bath a) y.s)) fun τ => 1 ⊗ₖ y.Y τ * heat (K (bath a) y.s))
  rw [trace_sum, ← sum_mul, show ∑ k : Fin (chi a + 1), unit a k k ⊗ₖ y.Y 0 = 1 ⊗ₖ y.Y 0 by
    ext; simp [Matrix.sum_apply, unit, ← two_mul, ite_and, Fin.val_inj, one_apply]; simp [eq_comm]] at this
  refine (sum_congr rfl fun _ _ => ?_).trans (this.symm.trans ?_) <;>
    exact congrArg loop (funext fun τ => by by_cases e : τ = 0 <;> simp [e])

theorem bessel_le (h : Facts) {x} (hx : x ∈ still) (l : ⟪vec (bath (MB 2 0 0 / 2)), x⟫ = 0) :
    ∑ s ∈ range 6, CR 7 * ⟪top, poly (20 + s) 6 (co · x)⟫ ^ 2 ≤
      CR 1 * ‖x‖ ^ 2 + ∑ s ∈ range 6, ‖poly s 6 (co · x)‖ ^ 2 + ∑ a ∈ range (DF 2 2), hsign 2 a * ⟪axis 2 a, x⟫ ^ 2 := by
  obtain ⟨f, hf⟩ : ∃ f : ℕ → ℝ, ∀ a, f a = ∑ p : Ix, cform a p.1 p.2 * ⟪co p.1 x, avg 2 p.2⟫ := ⟨_, fun _ => rfl⟩
  obtain ⟨d, p⟩ := h.bessel
  --> d : 0 < CR 1
  --> p : psd NR fun a b => 2 * cmix a b + csign a * dl a b - ∑ s ∈ range 6, cgram s a b - cgram 6 a b / CR 1
  specialize p f
  have b (s y) {c : ℝ} (c0 : 0 < c) : 2 * ∑ a ∈ range NR, f a * ⟪comb (zz s a), y⟫ ≤
      c * ‖y‖ ^ 2 + (∑ a ∈ range NR, ∑ b ∈ range NR, f a * cgram s a b * f b) / c := by
    let z := ∑ a ∈ range NR, f a • zz s a
    have := gram_le h s NR f
    --> this : ‖comb (∑ a ∈ range NR, f a • zz s a)‖ ^ 2 ≤ ∑ a ∈ range NR, ∑ b ∈ range NR, f a * cgram s a b * f b
    grw [← this, show ∑ a ∈ range NR, f a * ⟪comb (zz s a), y⟫ = ⟪comb z, y⟫ by simp [z, sum_inner, real_inner_smul_left], real_inner_le_norm]
    --> ⊢ 2 * (‖comb z‖ * ‖y‖) ≤ c * ‖y‖ ^ 2 + ‖comb (∑ a ∈ range NR, f a • zz s a)‖ ^ 2 / c
    field_simp; /-> ⊢ 2 * ‖comb z‖ * ‖y‖ * c ≤ ‖y‖ ^ 2 * c ^ 2 + ‖comb (∑ a ∈ range NR, f a • zz s a)‖ ^ 2 -/ linarith [sq_nonneg (c * ‖y‖ - ‖comb z‖)]
  have e (a) : ⟪comb (zz 6 a), x⟫ = ∑ b ∈ range NR, cmix a b * f b - ∑ s ∈ range 6, ⟪comb (zz s a), poly s 6 (co · x)⟫ := by
    simp only [inner_comb, zz, cz.eq_1 6, lt_irrefl, ↓reduceIte, sub_mul, sum_mul, sum_sub_distrib, hf, mul_sum, sum_comm (s := range _) (t := univ), mul_assoc]
    --> ⊢ ∑ x_1, ∑ x_2 ∈ range NR, cmix a x_2 * (cform x_2 ↑x_1.1 ↑x_1.2 * ⟪(co ↑x_1.1) x, avg 2 ↑x_1.2⟫) - ∑ x_1, ∑ x_2 ∈ range 6, cpoly x_2 ↑x_1.1 * (cvec x_2 a ↑x_1.2 * ⟪(co ↑x_1.1) x, avg 2 ↑x_1.2⟫) = ∑ y, ∑ x_1 ∈ range NR, cmix a x_1 * (cform x_1 ↑y.1 ↑y.2 * ⟪(co ↑y.1) x, avg 2 ↑y.2⟫) - ∑ y, ∑ x_1 ∈ range 6, cz x_1 a ↑y.1 ↑y.2 * ⟪(co ↑y.1) (poly x_1 6 fun x_2 => (co x_2) x), avg 2 ↑y.2⟫
    rw [sum_comm (t := range 6), sum_comm (t := range 6)]
    --> ⊢ … - ∑ y ∈ range 6, ∑ x_1, cpoly y ↑x_1.1 * (cvec y a ↑x_1.2 * ⟪(co ↑x_1.1) x, avg 2 ↑x_1.2⟫) = … - ∑ y ∈ range 6, ∑ x_1, cz y a ↑x_1.1 ↑x_1.2 * ⟪(co ↑x_1.1) (poly y 6 fun x_2 => (co x_2) x), avg 2 ↑x_1.2⟫
    congr! 2 with s hs
    --> s : ℕ;  hs : s ∈ range 6
    --> ⊢ ∑ x_1, cpoly s ↑x_1.1 * (cvec s a ↑x_1.2 * ⟪(co ↑x_1.1) x, avg 2 ↑x_1.2⟫) = ∑ x_1, cz s a ↑x_1.1 ↑x_1.2 * ⟪(co ↑x_1.1) (poly s 6 fun x_2 => (co x_2) x), avg 2 ↑x_1.2⟫
    simp [cz, mem_range.1 hs, dl, Fintype.sum_prod_type_right, poly, sum_inner, real_inner_smul_left, sum_range, mul_sum, mul_left_comm]
  have cut {n} (b : n ≤ NF) (g : ℕ → ℝ) : ∑ p : Ix, dl p.1 0 * (if p.2 < n then g p.2 else 0) * ⟪co p.1 x, avg 2 p.2⟫ = ∑ k ∈ range n, g k * ⟪x, avg 2 k⟫ := by
    rw [show range n = {k ∈ range NF | k < n} by ext; simp; omega, sum_filter, sum_range, Fintype.sum_prod_type, Fin.sum_univ_six]; simp [dl]
  have s : ∑ a ∈ range NR, csign a * f a ^ 2 = ∑ a ∈ range (DF 2 2), hsign 2 a * ⟪axis 2 a, x⟫ ^ 2 +
      (∑ s ∈ range 6, -CR 7 * ⟪top, poly (20 + s) 6 (co · x)⟫ ^ 2 + csign (DF 2 2 + 6) * 0 ^ 2) := by
    rw [NR, sum_range_add, sum_range_succ]
    --> ⊢ ∑ x ∈ range (DF 2 2), csign x * f x ^ 2 + (∑ x ∈ range 6, csign (DF 2 2 + x) * f (DF 2 2 + x) ^ 2 + csign (DF 2 2 + 6) * f (DF 2 2 + 6) ^ 2) = …
    refine congrArg₂ _ (sum_congr rfl fun a ha => ?_) (congrArg₂ _ (sum_congr rfl fun a ha => ?_) ?_)
    --> a : ℕ;  ha : a ∈ range (DF 2 2)  ⊢ csign a * f a ^ 2 = hsign 2 a * ⟪axis 2 a, x⟫ ^ 2
    · simp only [csign, hf, cform, if_pos (mem_range.1 ha), cut (h.members 2 (by simp)).1, axis, sum_inner, real_inner_smul_left]
      --> ⊢ hsign 2 a * (∑ k ∈ range (DF 2 1), hvec 2 a k * ⟪x, avg 2 k⟫) ^ 2 = hsign 2 a * (∑ x_1 ∈ range (DF 2 1), hvec 2 a x_1 * ⟪avg 2 x_1, x⟫) ^ 2
      simp only [real_inner_comm x]
    --> a : ℕ;  ha : a ∈ range 6
    --> ⊢ csign (DF 2 2 + a) * f (DF 2 2 + a) ^ 2 = -CR 7 * ⟪top, poly (20 + a) 6 fun x_1 => (co x_1) x⟫ ^ 2
    · rw [csign, if_neg (by simp), if_pos (by simpa using ha), inner_top]; congr 2
      --> ⊢ f (DF 2 2 + a) = ⟪poly (20 + a) 6 fun x_1 => (co x_1) x, ∑ k, ctop ↑k • avg 2 ↑k⟫
      simp [hf, cform, mem_range.1 ha, poly, sum_inner, inner_sum, real_inner_smul_left, real_inner_smul_right, sum_range,
        Fintype.sum_prod_type_right, mul_sum, mul_left_comm, mul_assoc]
    --> ⊢ csign (DF 2 2 + 6) * f (DF 2 2 + 6) ^ 2 = csign (DF 2 2 + 6) * 0 ^ 2
    · simp only [hf, cform, lt_irrefl, (Nat.le_add_right ..).not_gt, if_false, cut (h.plane.2 _ (lt_add_one _)).1 fun _ => 1, one_mul, sum_avg h hx, l]
  have b6 := b 6 x d
  --> b6 : 2 * ∑ a ∈ range NR, f a * ⟪comb (zz 6 a), x⟫ ≤ CR 1 * ‖x‖ ^ 2 + (∑ a ∈ range NR, ∑ b ∈ range NR, f a * cgram 6 a b * f b) / CR 1
  have bs := sum_le_sum (s := range 6) fun s _ => b s (poly s 6 (co · x)) one_pos
  --> bs : ∑ i ∈ range 6, 2 * ∑ a ∈ range NR, f a * ⟪comb (zz i a), poly i 6 fun x_1 => (co x_1) x⟫ ≤ ∑ i ∈ range 6, (1 * ‖poly i 6 fun x_1 => (co x_1) x‖ ^ 2 + (∑ a ∈ range NR, ∑ b ∈ range NR, f a * cgram i a b * f b) / 1)
  have o : ∑ a ∈ range NR, ∑ b ∈ range NR, f a * (csign a * dl a b) * f b = ∑ a ∈ range NR, csign a * f a ^ 2 :=
    sum_congr rfl fun a ha => by simp [dl, mem_range.1 ha]; /-> a : ℕ;  ha : a ∈ range NR  ⊢ f a * csign a * f a = csign a * f a ^ 2 -/ ring
  simp only [e, mul_sub, sub_mul, mul_add, add_mul, sum_add_distrib, sum_sub_distrib, o, s, mul_sum (range 6) _ (f _), sum_mul (range 6),
    sum_comm (t := range 6)] at p b6 bs
  --> b6 : 2 * ∑ x ∈ range NR, f x * ∑ b ∈ range NR, cmix x b * f b - 2 * ∑ y ∈ range 6, ∑ x_1 ∈ range NR, f x_1 * ⟪comb (zz y x_1), poly y 6 fun x_2 => (co x_2) x⟫ ≤ …
  --> bs : … ≤ ∑ x_1 ∈ range 6, 1 * ‖poly x_1 6 fun x_2 => (co x_2) x‖ ^ 2 + ∑ x ∈ range 6, (∑ a ∈ range NR, ∑ b ∈ range NR, f a * cgram x a b * f b) / 1
  simp only [mul_assoc, mul_left_comm (f _) 2, div_eq_inv_mul, mul_left_comm (f _) _⁻¹, ← mul_sum] at p b6 bs ⊢
  --> p : 0 ≤ 2 * ∑ i ∈ range NR, f i * ∑ i_1 ∈ range NR, cmix i i_1 * f i_1 + (… + (-CR 7 * ∑ i ∈ range 6, ⟪top, poly (20 + i) 6 fun x_1 => (co x_1) x⟫ ^ 2 + csign (DF 2 2 + 6) * 0 ^ 2)) - ∑ x ∈ range 6, ∑ x_1 ∈ range NR, f x_1 * ∑ i ∈ range NR, cgram x x_1 i * f i - (CR 1)⁻¹ * ∑ i ∈ range NR, f i * ∑ i_1 ∈ range NR, cgram 6 i i_1 * f i_1
  --> b6 : … ≤ CR 1 * ‖x‖ ^ 2 + (CR 1)⁻¹ * ∑ x ∈ range NR, f x * ∑ i ∈ range NR, cgram 6 x i * f i
  --> bs : 2 * ∑ i ∈ range 6, … ≤ 1 * ∑ i ∈ range 6, ‖poly i 6 fun x_1 => (co x_1) x‖ ^ 2 + 1⁻¹ * ∑ i ∈ range 6, ∑ x ∈ range NR, f x * ∑ i_1 ∈ range NR, cgram i x i_1 * f i_1
  --> ⊢ CR 7 * ∑ i ∈ range 6, ⟪top, poly (20 + i) 6 fun x_1 => (co x_1) x⟫ ^ 2 ≤ …
  linarith only [p, b6, bs]

theorem norm_co (h : Facts) (w x) : ‖co w x‖ ≤ (w + 1 : ℕ) * ‖x‖ := by
  induction w using Nat.strong_induction_on with | _ w ih
  --> ih : ∀ m < w, ‖(co m) x‖ ≤ ↑(m + 1) * ‖x‖
  obtain rfl | e | ⟨w, rfl⟩ : w = 0 ∨ w % 2 = 1 ∨ ∃ v, w = 2 * v + 2 := .imp_right (.imp_right (.intro (w / 2 - 1))) (by omega)
  --> ⊢ ‖(co 0) x‖ ≤ ↑(0 + 1) * ‖x‖
  · simp
  · grw [co_odd e, norm_J, ih _ (by omega), Nat.sub_le]
  --> ⊢ ‖(co (2 * w + 2)) x‖ ≤ ↑(2 * w + 2 + 1) * ‖x‖
  · rw [co_even]; refine (norm_S h (J (co w x))).trans ?_
    --> ⊢ 2 * ‖J ((co w) x)‖ ≤ ↑(2 * w + 2 + 1) * ‖x‖
    grw [norm_J, ih _ (by omega)]; push_cast; /-> ⊢ 2 * ((↑w + 1) * ‖x‖) ≤ (2 * ↑w + 2 + 1) * ‖x‖ -/ linarith [norm_nonneg x]

theorem positive (h : Facts) {x} (hx : x ∈ still) (l : ⟪vec (bath (MB 2 0 0 / 2)), x⟫ = 0) :
    1.2e-4 * ‖x‖ ^ 2 ≤ CR 0 * ‖(1.009625 : ℝ) • x - T x‖ ^ 2 - SIGN * ⟪J x, (1.009625 : ℝ) • x - T x⟫ := by
  have a : -(0.000001 * ‖x‖ ^ 2) ≤ ∑ k ∈ range 62, crest k * ⟪co k x, x⟫ := neg_le_of_abs_le <| by
    --> ⊢ |∑ k ∈ range 62, crest k * ⟪(co k) x, x⟫| ≤ 1e-6 * ‖x‖ ^ 2
    grw [← h.moments.2, abs_sum_le_sum_abs, sum_mul]; gcongr with k
    --> k : ℕ;  a✝ : k ∈ range 62  ⊢ |crest k * ⟪(co k) x, x⟫| ≤ |crest k| * ↑(k + 1) * ‖x‖ ^ 2
    grw [abs_mul, abs_real_inner_le_norm, norm_co h]; /-> ⊢ |crest k| * (↑(k + 1) * ‖x‖ * ‖x‖) ≤ |crest k| * ↑(k + 1) * ‖x‖ ^ 2 -/ linarith
  have m {v w} (b : wkey v w < 62) : ∑ k ∈ range 62, mom k v w * ⟪co k x, x⟫ = ⟪co v x, co w x⟫ := by
    simp [mom, dl, b]; rw [min_def]; split <;> rw [co_key]; /-> h✝ : ¬wkey v w ≤ wkey w v  ⊢ ⟪(co w) x, (co v) x⟫ = ⟪(co v) x, (co w) x⟫ -/ apply real_inner_comm
  have m1 {v w} (a b) := m ((by decide +kernel : ∀ v < 14, ∀ w < 14, wkey v w < 62) v a w b)
  --> m1 : ∀ {v w : ℕ}, v < 14 → w < 14 → ∑ k ∈ range 62, mom k v w * ⟪(co k) x, x⟫ = ⟪(co v) x, (co w) x⟫
  have m2 (i) (hi : i ∈ range _) := m (v := hword 2 i) (w := 0) (by rw [wkey]; /-> i : ℕ;  hi : i ∈ range (?m.430 i)  ⊢ (if 0 = 0 then hword 2 i else if 0 % 2 = 1 then wkey (wflip (hword 2 i)) (0 - 1) else wkey (2 * wflip (hword 2 i) + 3) (0 / 2 - 1)) < 62 -/ exact h.moments.1 i (mem_range.1 hi))
  --> m2 : ∀ i ∈ range (DF 2 0), ∑ k ∈ range 62, mom k (hword 2 i) 0 * ⟪(co k) x, x⟫ = ⟪(co (hword 2 i)) x, (co 0) x⟫
  have n : ∀ v ∈ range 6, v < 14 ∧ 2 * wflip v + 2 < 14 := by decide
  have q (s n) (X : ℕ → V) : ∑ v ∈ range n, cpoly s v * ∑ w ∈ range n, cpoly s w * ⟪X v, X w⟫ = ‖poly s n X‖ ^ 2 := by
    rw [← real_inner_self_eq_norm_sq, poly, sum_inner]; simp only [real_inner_smul_left]; /-> ⊢ … = ∑ x ∈ range n, cpoly s x * ⟪X x, ∑ v ∈ range n, cpoly s v • X v⟫ -/ simp only [inner_sum, real_inner_smul_right]
  have r (s) : ‖poly s 6 fun v => co (2 * wflip v + 2) x‖ = ‖S (poly s 6 (co · x))‖ :=
    norm_weak (by simp [poly, sum_inner, real_inner_smul_left, co_step, S])
  simp only [crest, sub_mul, add_mul, sum_mul, mul_assoc, sum_add_distrib, sum_sub_distrib, sum_comm (s := range 62)] at a
  simp +contextual only [← mul_sum, sum_add_distrib, sum_sub_distrib, m1, m2, n, @Iff.mp _ _ (@mem_range 14 _), Nat.reduceLT] at a
  simp only [mul_sub (cpoly ..), sum_sub_distrib, mul_left_comm (cpoly ..) (CR 6), ← mul_sum, q, r] at a
  have b := neg_le_of_abs_le (deflated h (g := 2) (by simp) hx hx)
  --> b : -(DR 2 0 * ‖x‖ * ‖x‖) ≤ ∑ i ∈ range (DF 2 0), hcoef 2 i * ⟪x, (lift (piece (hword 2 i))) x⟫ - ∑ a ∈ range (DF 2 2), hsign 2 a * (⟪axis 2 a, x⟫ * ⟪axis 2 a, x⟫)
  rw [sum_congr rfl fun i hi => by rw [piece_eq (h.moments.1 i (mem_range.1 hi)), lift_word]] at b
  --> b : -(DR 2 0 * ‖x‖ * ‖x‖) ≤ ∑ i ∈ range (DF 2 0), hcoef 2 i * ⟪(co (hword 2 i)) x, x⟫ - …
  have c := sum_le_sum (s := range 6) fun s _ => norm_top h (x := poly (20 + s) 6 (co · x)) (sum_mem fun _ _ => still.smul_mem _ (co_still _ hx))
  --> c : ∑ i ∈ range 6, ‖S (poly (20 + i) 6 fun x_1 => (co x_1) x)‖ ^ 2 ≤ ∑ i ∈ range 6, (CR 6 * ‖poly (20 + i) 6 fun x_1 => (co x_1) x‖ ^ 2 + CR 7 * ⟪top, poly (20 + i) 6 fun x_1 => (co x_1) x⟫ ^ 2)
  have e (y) : ⟪y, co 4 x⟫ = ⟪J (T x), y⟫ := by rw [real_inner_comm]; /-> ⊢ ⟪(co 4) x, y⟫ = ⟪J (T x), y⟫ -/ simpa [wflip] using co_step 0 x y
  simp only [e, co_zero, co_one, J_iso] at a
  have d := bessel_le h hx l
  --> d : ∑ s ∈ range 6, CR 7 * ⟪top, poly (20 + s) 6 fun x_1 => (co x_1) x⟫ ^ 2 ≤ CR 1 * ‖x‖ ^ 2 + ∑ s ∈ range 6, ‖poly s 6 fun x_1 => (co x_1) x‖ ^ 2 + ∑ a ∈ range (DF 2 2), hsign 2 a * ⟪axis 2 a, x⟫ ^ 2
  simp only [norm_sub_sq_real, norm_smul_of_nonneg (by norm_num : (0 : ℝ) ≤ 1.009625), real_inner_smul_left, inner_sub_right, real_inner_smul_right,
    real_inner_self_eq_norm_sq, ← sq, sum_add_distrib, ← mul_sum, real_inner_comm (T x), J_symm _ x] at a b c d ⊢
  --> b : -(DR 2 0 * ‖x‖ * ‖x‖) ≤ … - ∑ x_1 ∈ range (DF 2 2), hsign 2 x_1 * ⟪axis 2 x_1, x⟫ ^ 2
  --> c : … ≤ CR 6 * ∑ i ∈ range 6, … + CR 7 * ∑ i ∈ range 6, …
  --> d : CR 7 * ∑ i ∈ range 6, ⟪top, poly (20 + i) 6 fun x_1 => (co x_1) x⟫ ^ 2 ≤ …
  --> ⊢ 12e-5 * ‖x‖ ^ 2 ≤ CR 0 * ((1.009625 * ‖x‖) ^ 2 - 2 * (1.009625 * ⟪T x, x⟫) + ‖T x‖ ^ 2) - SIGN * (1.009625 * ⟪x, J x⟫ - ⟪T x, J x⟫)
  linarith only [a, b, c, d, (by positivity : 0 ≤ ∑ s ∈ range 14, ‖poly (6 + s) 14 (co · x)‖ ^ 2)]

end
end Q
end
section

/-! The real and integer matrices of a task, and the spectrum of the second. -/
namespace Q
noncomputable section
open Matrix Finset Numerics
open scoped Kronecker

abbrev Cell (t : ℕ) := Fin (TK t 4)

def emb {R : Type} [Zero R] (t e : ℕ) (f : ℕ → ℕ → R) : Matrix (Cell t) (Cell t) R :=
  of fun i j => if out t e i = out t e j then f (inn t e i) (inn t e j) else 0

def whole {R : Type} [AddCommMonoid R] (t : ℕ) (f : ℕ → ℕ → ℕ → R) := ∑ e ∈ range 3, emb t e (f (TK t e))

def aint (b i j : ℕ) : ℤ := ent (mrow b i 0) j - ent (mrow b i 1) j

theorem amat_eq (b i j) : amat b i j = aint b i j := by simp [aint, amat]

theorem whole_cast (t) : whole t amat = (Int.castRingHom ℝ).mapMatrix (whole t aint) := by
  ext; /-> i✝ j✝ : Cell t  ⊢ whole t amat i✝ j✝ = (Int.castRingHom ℝ).mapMatrix (whole t aint) i✝ j✝ -/ simp [whole, emb, Matrix.sum_apply, amat_eq]

variable (h : Facts) {t e : ℕ} (ht : t < NT)
include h ht

theorem cell_ext (he : e < 3) {i j} (hi : i < TK t 4) (hj : j < TK t 4) (a : out t e i = out t e j)
    (b : inn t e i = inn t e j) : i = j := by
  rw [← (h.split t ht e he i hi).2.2, a, b, (h.split t ht e he j hj).2.2]

theorem cell_equiv (he : e < 3) {m n} (hm : nout t e = m) (hn : bdim (TK t e) = n) :
    ∃ φ : Cell t ≃ Fin m × Fin n, ∀ i : Cell t, out t e i = (φ i).1 ∧ inn t e i = (φ i).2 := by
  subst hm hn
  have s (i : Cell t) := h.split t ht e he i i.2
  --> s : ∀ (i : Cell t), out t e ↑i < nout t e ∧ inn t e ↑i < bdim (TK t e) ∧ join t e (out t e ↑i) (inn t e ↑i) = ↑i
  refine ⟨.ofBijective (fun i => (⟨_, (s i).1⟩, ⟨_, (s i).2.1⟩)) ?_, fun i => ⟨rfl, rfl⟩⟩
  --> ⊢ Function.Bijective fun i => (⟨out t e ↑i, ⋯⟩, ⟨inn t e ↑i, ⋯⟩)
  exact (Fintype.bijective_iff_injective_and_card _).2 ⟨fun i j a =>
    Fin.ext (cell_ext h ht he i.2 j.2 (congrArg (·.1.1) a) (congrArg (·.2.1) a)), by simpa using (h.part t ht e he).2.2⟩

theorem emb_eq (he : e < 3) (f : ℕ → ℕ → ℝ) : ∃ φ : Cell t ≃ Fin (nout t e) × Fin (bdim (TK t e)),
    ((1 : Mat _) ⊗ₖ of fun i j : Fin _ => f i j).submatrix φ φ = emb t e f :=
  (cell_equiv h ht he rfl rfl).imp fun φ a => by ext; /-> i✝ j✝ : Cell t  ⊢ (kroneckerMap (fun x1 x2 => x1 * x2) 1 (of fun i j => f ↑i ↑j)).submatrix (⇑φ) (⇑φ) i✝ j✝ = emb t e f i✝ j✝ -/ simp [emb, a, one_apply, Fin.val_inj]

theorem whole_top {f : ℕ → ℕ → ℕ → ℝ} (hf : ∀ b < NB, psd (bdim b) fun i j => BL b 6 * dl i j - f b i j) :
    Top (whole t f) (PL (TK t 3) 1) := by
  have this (e) (he : e < 3 := by decide) : Top (emb t e (f (TK t e))) (BL (TK t e) 6) := by
    obtain ⟨φ, a⟩ := emb_eq h ht he (f (TK t e))
    --> φ : Cell t ≃ Fin (nout t e) × Fin (bdim (TK t e))
    --> a : (kroneckerMap (fun x1 x2 => x1 * x2) 1 (of fun i j => f (TK t e) ↑i ↑j)).submatrix ⇑φ ⇑φ = emb t e (f (TK t e))
    refine ((Top.right fun x => ?_).sub φ).mono a le_rfl
    --> x : Fin (bdim (TK t e)) → ℝ
    --> ⊢ ∑ i, ∑ j, x i * of (fun i j => f (TK t e) ↑i ↑j) i j * x j ≤ ↑(BL (TK t e) 6) * ∑ i, x i ^ 2
    have := hf _ (h.part t ht e he).1 fun i => if p : _ then x ⟨i, p⟩ else 0
    --> this : 0 ≤ ∑ i ∈ range (bdim (TK t e)), ∑ j ∈ range (bdim (TK t e)), (if p : i < bdim (TK t e) then x ⟨i, p⟩ else 0) * (fun i j => ↑(BL (TK t e) 6) * dl i j - f (TK t e) i j) i j * if p : j < bdim (TK t e) then x ⟨j, p⟩ else 0
    simp [sum_range, mul_sub, sub_mul, dl, Fin.val_inj, mul_sum] at this ⊢
    --> this : ∑ x_1, ∑ x_2, x x_1 * f (TK t e) ↑x_1 ↑x_2 * x x_2 ≤ ∑ x_1, x x_1 * ↑(BL (TK t e) 6) * x x_1
    --> ⊢ ∑ i, ∑ j, x i * f (TK t e) ↑i ↑j * x j ≤ ∑ i, ↑(BL (TK t e) 6) * x i ^ 2
    exact this.trans (sum_le_sum fun i _ => by linarith)
  refine (((this 0).add (this 1)).add (this 2)).mono (by simp [whole, sum_range_succ]) ?_
  --> ⊢ ↑(BL (TK t 0) 6) + ↑(BL (TK t 1) 6) + ↑(BL (TK t 2) 6) ≤ ↑(PL (TK t 3) 1)
  norm_cast; /-> ⊢ BL (TK t 0) 6 + BL (TK t 1) 6 + BL (TK t 2) 6 ≤ PL (TK t 3) 1 -/ simpa [sum_range_succ] using (h.task t ht).2.2

theorem whole_symm (i j) : whole t amat i j = whole t amat j i := by
  simp only [whole, Matrix.sum_apply, emb, of_apply, eq_comm (a := out t _ i)]
  --> ⊢ (∑ c ∈ range 3, if out t c ↑j = out t c ↑i then amat (TK t c) (inn t c ↑i) (inn t c ↑j) else 0) = ∑ c ∈ range 3, if out t c ↑j = out t c ↑i then amat (TK t c) (inn t c ↑j) (inn t c ↑i) else 0
  congr! 2 with e he
  --> e : ℕ;  he : e ∈ range 3;  a✝ : out t e ↑j = out t e ↑i
  --> ⊢ amat (TK t e) (inn t e ↑i) (inn t e ↑j) = amat (TK t e) (inn t e ↑j) (inn t e ↑i)
  rw [mem_range] at he
  --> he : e < 3
  have s (i j : Cell t) := h.symmetric _ (h.part t ht e he).1 _ (h.split t ht e he i i.2).2.1 (inn t e j)
  --> s : ∀ (i j : Cell t), inn t e ↑j < inn t e ↑i + 1 → amat (TK t e) (inn t e ↑i) (inn t e ↑j) = amat (TK t e) (inn t e ↑j) (inn t e ↑i)
  by_cases c : inn t e j < inn t e i + 1
  --> c : inn t e ↑j < inn t e ↑i + 1
  exacts [s i j c, (s j i (by omega)).symm]

theorem whole_near : Row (whole t kmat - (PL (TK t 3) 2 : ℝ)⁻¹ • whole t amat - tshift t • 1) (terr t) := by
  have this (e) (he : e < 3 := by decide) : Row (emb t e (kmat (TK t e)) - (PL (TK t 3) 2 : ℝ)⁻¹ • emb t e (amat (TK t e)) -
      bshift (TK t e) • 1) (berr (TK t e)) := by
    obtain ⟨φ, a⟩ := cell_equiv h ht he rfl rfl
    --> φ : Cell t ≃ Fin (nout t e) × Fin (bdim (TK t e))
    --> a : ∀ (i : Cell t), out t e ↑i = ↑(φ i).1 ∧ inn t e ↑i = ↑(φ i).2
    obtain ⟨hb, u, -⟩ := h.part t ht e he
    --> hb : TK t e < NB;  u : BL (TK t e) 5 = PL (TK t 3) 2
    have n := h.near _ hb
    --> n : 0 ≤ berr (TK t e) ∧ ∀ i < bdim (TK t e), ∑ j ∈ range (bdim (TK t e)), |kmat (TK t e) i j - amat (TK t e) i j / ↑(BL (TK t e) 5) - bshift (TK t e) * dl i j| ≤ berr (TK t e)
    simp only [sum_range, u] at n
    --> n : 0 ≤ berr (TK t e) ∧ ∀ i < bdim (TK t e), ∑ i_1, |kmat (TK t e) i ↑i_1 - amat (TK t e) i ↑i_1 / ↑(PL (TK t 3) 2) - bshift (TK t e) * dl i ↑i_1| ≤ berr (TK t e)
    refine ((row_one.kron (B := fun i j : Fin _ => _) ⟨n.1, fun i => n.2 i i.2⟩).reindex φ).mono ?_ (one_mul _).le
    --> ⊢ (kroneckerMap (fun x1 x2 => x1 * x2) 1 fun i j => kmat (TK t e) ↑i ↑j - amat (TK t e) ↑i ↑j / ↑(PL (TK t 3) 2) - bshift (TK t e) * dl ↑i ↑j).submatrix ⇑φ ⇑φ = … - bshift (TK t e) • 1
    ext i j
    --> i j : Cell t  ⊢ … (⇑φ) (⇑φ) i j = (… - bshift (TK t e) • 1) i j
    by_cases c : (φ i).1 = (φ j).1 <;>
      simp [emb, a, one_apply, kroneckerMap, dl, Fin.val_inj, ← φ.injective.eq_iff, -EmbeddingLike.apply_eq_iff_eq, Prod.ext_iff, c, div_eq_inv_mul]
  refine (((this 0).add (this 1)).add (this 2)).mono ?_ (by simp [terr, sum_range_succ])
  --> ⊢ emb t 0 (kmat (TK t 0)) - (↑(PL (TK t 3) 2))⁻¹ • emb t 0 (amat (TK t 0)) - bshift (TK t 0) • 1 + (emb t 1 (kmat (TK t 1)) - (↑(PL (TK t 3) 2))⁻¹ • emb t 1 (amat (TK t 1)) - bshift (TK t 1) • 1) + (emb t 2 (kmat (TK t 2)) - (↑(PL (TK t 3) 2))⁻¹ • emb t 2 (amat (TK t 2)) - bshift (TK t 2) • 1) = … - tshift t • 1
  simp only [whole, tshift, sum_range_succ, sum_range_zero]; /-> ⊢ … = 0 + emb t 0 (kmat (TK t 0)) + emb t 1 (kmat (TK t 1)) + emb t 2 (kmat (TK t 2)) - (↑(PL (TK t 3) 2))⁻¹ • (0 + emb t 0 (amat (TK t 0)) + emb t 1 (amat (TK t 1)) + emb t 2 (amat (TK t 2))) - (0 + bshift (TK t 0) + bshift (TK t 1) + bshift (TK t 2)) • 1 -/ module

/-- The integer that Arthur checks. -/
def ptrace (t : ℕ) (c : ℕ → ℤ) : ℤ := ∑ k ∈ range (PL (TK t 3) 0), c k * (whole t aint ^ k).trace

theorem task_spectrum (hK : ∀ i j, whole t kmat i j = whole t kmat j i) : ∃ a : Cell t → ℝ, (∀ i, |a i| ≤ 1) ∧
    (∀ c, ptrace t c = ∑ i, ∑ k ∈ range (PL (TK t 3) 0), c k * (PL (TK t 3) 1) ^ k * a i ^ k) ∧
    ∃ d, |d| ≤ terr t ∧ Z (whole t kmat) = Real.exp (-8 * (tshift t + d)) * ∑ i, Real.exp (rate (TK t 3) * a i) := by
  have : Nonempty (Cell t) := ⟨0, (h.task t ht).2.1⟩
  have ρ : (0 : ℝ) < PL (TK t 3) 1 := mod_cast (h.poly _ (h.task t ht).1).2.1
  obtain ⟨a, a1, a2, a3⟩ := eigenvalues (whole_symm h ht) ((whole_top h ht fun b hb => (h.radius b hb).2).mono
    (by ext; simp [whole, emb, Matrix.sum_apply, ← sum_neg_distrib, neg_ite]) (neg_neg _).ge)
    (whole_top h ht fun b hb => (h.radius b hb).1)
  --> a : Cell t → ℝ;  a1 : ∀ (i : Cell t), -↑(PL (TK t 3) 1) ≤ a i ∧ a i ≤ ↑(PL (TK t 3) 1)
  --> a2 : ∀ (c : ℝ), Z (c • whole t amat) = ∑ i, Real.exp (-8 * (c * a i))
  --> a3 : ∀ (k : ℕ), trace (whole t amat ^ k) = ∑ i, a i ^ k
  refine ⟨fun i => a i / PL (TK t 3) 1, fun i => ?_, fun c => ?_, ?_⟩
  --> i : Cell t  ⊢ |(fun i => a i / ↑(PL (TK t 3) 1)) i| ≤ 1
  · rw [abs_div, abs_of_pos ρ, div_le_one ρ]; /-> ⊢ |a i| ≤ ↑(PL (TK t 3) 1) -/ exact abs_le.2 (a1 i)
  --> c : ℕ → ℤ
  --> ⊢ ↑(ptrace t c) = ∑ i, ∑ k ∈ range (PL (TK t 3) 0), ↑(c k) * ↑(PL (TK t 3) 1) ^ k * (fun i => a i / ↑(PL (TK t 3) 1)) i ^ k
  · rw [sum_comm, ptrace, Int.cast_sum]
    --> ⊢ ∑ x ∈ range (PL (TK t 3) 0), ↑(c x * (whole t aint ^ x).trace) = ∑ y ∈ range (PL (TK t 3) 0), ∑ x, ↑(c y) * ↑(PL (TK t 3) 1) ^ y * (fun i => a i / ↑(PL (TK t 3) 1)) x ^ y
    simp only [mul_assoc, ← mul_pow, mul_div_cancel₀ _ ρ.ne', ← mul_sum, ← a3, whole_cast, ← map_pow]
    --> ⊢ … = ∑ x ∈ range (PL (TK t 3) 0), ↑(c x) * trace ((Int.castRingHom ℝ).mapMatrix (whole t aint ^ x))
    simp [trace, -map_pow]
  --> ⊢ ∃ d, |d| ≤ terr t ∧ Z (whole t kmat) = Real.exp (-8 * (tshift t + d)) * ∑ i, Real.exp (rate (TK t 3) * (fun i => a i / ↑(PL (TK t 3) 1)) i)
  set B := (PL (TK t 3) 2 : ℝ)⁻¹ • whole t amat
  have s (i j) : B i j = B j i := congrArg (_ * ·) (whole_symm h ht i j)
  rw [show ∑ i, Real.exp (rate (TK t 3) * (a i / PL (TK t 3) 1)) = Z B by rw [a2, rate]; congr! 2; /-> x✝ : Cell t;  a✝ : x✝ ∈ univ  ⊢ -8 * (↑(PL (TK t 3) 1) / ↑(PL (TK t 3) 2)) * (a x✝ / ↑(PL (TK t 3) 1)) = -8 * ((↑(PL (TK t 3) 2))⁻¹ * a x✝) -/ field_simp]
  --> ⊢ ∃ d, |d| ≤ terr t ∧ Z (whole t kmat) = Real.exp (-8 * (tshift t + d)) * Z B
  have n := abs_le.1 (Z_near hK s (whole_near h ht))
  --> n : -(8 * terr t) ≤ Real.log (Z (whole t kmat)) + 8 * tshift t - Real.log (Z B) ∧ Real.log (Z (whole t kmat)) + 8 * tshift t - Real.log (Z B) ≤ 8 * terr t
  refine ⟨(Real.log (Z B) - Real.log (Z (whole t kmat))) / 8 - tshift t, abs_le.2 ⟨by linarith, by linarith⟩, ?_⟩
  --> ⊢ Z (whole t kmat) = Real.exp (-8 * (tshift t + ((Real.log (Z B) - Real.log (Z (whole t kmat))) / 8 - tshift t))) * Z B
  rw [← div_eq_iff (Z_pos s).ne', ← Real.exp_log (div_pos (Z_pos hK) (Z_pos s)), Real.log_div (Z_pos hK).ne' (Z_pos s).ne']
  --> ⊢ Real.exp (Real.log (Z (whole t kmat)) - Real.log (Z B)) = …
  congr 1; /-> ⊢ Real.log (Z (whole t kmat)) - Real.log (Z B) = -8 * … -/ ring

/-- Of two sectors that are mirror images, one is counted twice. -/
theorem weighted_trace (k : ℕ) : (whole t aint ^ k).trace = ∑ i : Cell t, weight t i * (whole t aint ^ k) i i := by
  have w := h.twins t ht
  --> w : if TK t 12 = 0 then ∀ c < TK t 4, weight t c = 1 else (∀ c < TK t 4, twin t c < TK t 4 ∧ twin t (twin t c) = c ∧ weight t c + weight t (twin t c) = 2 ∧ ∀ e < 3, out t (other e) (twin t c) = turn e (TK t 10) (out t e c) ∧ inn t (other e) (twin t c) = turn e (TK t 9) (inn t e c)) ∧ ∀ e < 3, ∀ i < bdim (TK t e), ∀ j < bdim (TK t e), amat (TK t (other e)) (turn e (TK t 9) i) (turn e (TK t 9) j) = amat (TK t e) i j
  split at w
  --> h✝ : TK t 12 = 0;  w : ∀ c < TK t 4, weight t c = 1
  · simp [w, trace]
  --> h✝ : ¬TK t 12 = 0
  --> w : (∀ c < TK t 4, twin t c < TK t 4 ∧ twin t (twin t c) = c ∧ weight t c + weight t (twin t c) = 2 ∧ ∀ e < 3, out t (other e) (twin t c) = turn e (TK t 10) (out t e c) ∧ inn t (other e) (twin t c) = turn e (TK t 9) (inn t e c)) ∧ ∀ e < 3, ∀ i < bdim (TK t e), ∀ j < bdim (TK t e), amat (TK t (other e)) (turn e (TK t 9) i) (turn e (TK t 9) j) = amat (TK t e) i j
  obtain ⟨w, s⟩ := w
  --> w : ∀ c < TK t 4, …
  --> s : ∀ e < 3, ∀ i < bdim (TK t e), ∀ j < bdim (TK t e), amat (TK t (other e)) (turn e (TK t 9) i) (turn e (TK t 9) j) = amat (TK t e) i j
  let m (i : Cell t) : Cell t := ⟨_, (w i i.2).1⟩
  have mm : m.Involutive := fun i => Fin.ext (w i i.2).2.1
  have o {e} (he : e < 3) (i : Cell t) : out t _ (m i) = _ ∧ inn t _ (m i) = _ := (w i i.2).2.2.2 e he
  --> o : ∀ {e : ℕ}, e < 3 → ∀ (i : Cell t), out t (other e) ↑(m i) = turn e (TK t 10) (out t e ↑i) ∧ inn t (other e) ↑(m i) = turn e (TK t 9) (inn t e ↑i)
  have oo : ∀ e < 3, other e < 3 ∧ other (other e) = e := by decide
  have a (i j) (e) (he : e < 3 := by decide) :
      emb t (other e) (aint (TK t (other e))) (m i) (m j) = emb t e (aint (TK t e)) i j := by
    refine if_congr ⟨fun c => ?_, fun c => by simp [o he, c]⟩ ?_ rfl
    --> c : out t (other e) ↑(m i) = out t (other e) ↑(m j)  ⊢ out t e ↑i = out t e ↑j
    · rw [← mm i, ← mm j, ← (oo e he).2, (o (oo e he).1 _).1, (o (oo e he).1 _).1, c]
    --> ⊢ aint (TK t (other e)) (inn t (other e) ↑(m i)) (inn t (other e) ↑(m j)) = aint (TK t e) (inn t e ↑i) (inn t e ↑j)
    · simpa [o he, amat_eq] using s e he _ (h.split t ht e he i i.2).2.1 _ (h.split t ht e he j j.2).2.1
  have b (i j) : whole t aint (m i) (m j) = whole t aint i j := by
    simp [whole, sum_range_succ, ← a i j 0, ← a i j 1, ← a i j 2, other]; /-> ⊢ emb t 0 (aint (TK t 0)) (m i) (m j) + emb t 1 (aint (TK t 1)) (m i) (m j) = emb t 1 (aint (TK t 1)) (m i) (m j) + emb t 0 (aint (TK t 0)) (m i) (m j) -/ ring
  have c (i j) : (whole t aint ^ k) (m i) (m j) = (whole t aint ^ k) i j := by
    induction k generalizing j with
    --> ⊢ (whole t aint ^ 0) (m i) (m j) = (whole t aint ^ 0) i j
    | zero => simp [one_apply, mm.injective.eq_iff]
    --> ih : ∀ (j : Cell t), (whole t aint ^ k) (m i) (m j) = (whole t aint ^ k) i j
    --> ⊢ (whole t aint ^ (k + 1)) (m i) (m j) = (whole t aint ^ (k + 1)) i j
    | succ k ih => rw [pow_succ, Matrix.mul_apply, ← mm.bijective.sum_comp]; simp only [ih, b]; /-> ⊢ ∑ x, (whole t aint ^ k) i x * whole t aint x j = (whole t aint ^ k * whole t aint) i j -/ rfl
  have d := mm.bijective.sum_comp fun i => weight t i * (whole t aint ^ k) i i
  --> d : ∑ i, ↑(weight t ↑(m i)) * (whole t aint ^ k) (m i) (m i) = ∑ i, ↑(weight t ↑i) * (whole t aint ^ k) i i
  have e (i : Cell t) : (weight t (m i) : ℤ) = 2 - weight t i := by have := (w i i.2).2.2.1; simp only [m]; /-> this : weight t ↑i + weight t (twin t ↑i) = 2  ⊢ ↑(weight t (twin t ↑i)) = 2 - ↑(weight t ↑i) -/ omega
  simp only [c, e, sub_mul, sum_sub_distrib, ← mul_sum, trace, Matrix.diag] at d ⊢
  --> d : 2 * ∑ i, (whole t aint ^ k) i i - ∑ x, ↑(weight t ↑x) * (whole t aint ^ k) x x = …
  --> ⊢ ∑ i, (whole t aint ^ k) i i = ∑ i, ↑(weight t ↑i) * (whole t aint ^ k) i i
  linarith

end
end Q
end
section

/-! The polynomials bound the exponential. -/
namespace Q
noncomputable section
open Matrix Finset Numerics

def digitsZ (p : ℕ) : ℕ → ℤ
  | 0 => 0
  | l + 1 => digitsZ p l * 256 + byte (p + (l + 1)) - 128

def bigZ (k : ℕ) : ℤ := digitsZ (bptr k) (nbytes k)

theorem big_eq (k) : big k = bigZ k := by
  rw [big, bigZ]
  --> ⊢ digits (bptr k) (nbytes k) = ↑(digitsZ (bptr k) (nbytes k))
  induction nbytes k <;> rw [digits] <;> simp [digitsZ, *]

theorem red_eq {q} (hq : 1 ≤ q) (k) : (red q k : ZMod q) = bigZ k := by
  rw [red, bigZ]
  --> ⊢ ↑(residue q (bptr k) (nbytes k)) = ↑(digitsZ (bptr k) (nbytes k))
  induction nbytes k <;> rw [residue] <;> simp [digitsZ, sub_eq_add_neg, *]

theorem convolution (N : ℕ) (f g : ℕ → ℝ) (x : ℝ) (h : ∀ i j, N ≤ i + j → f i = 0 ∨ g j = 0) :
    ∑ k ∈ range N, (∑ i ∈ range (k + 1), f i * g (k - i)) * x ^ k =
      (∑ k ∈ range N, f k * x ^ k) * ∑ k ∈ range N, g k * x ^ k := by
  convert sum_range_diag_flip N fun i j => f i * x ^ i * (g j * x ^ j) using 1
  --> ⊢ … = ∑ m ∈ range N, ∑ k ∈ range (m + 1), f k * x ^ k * (g (m - k) * x ^ (m - k))
  · simp only [sum_mul]; congr! 2 with k _ i hi
    --> k : ℕ;  a✝ : k ∈ range N;  i : ℕ;  hi : i ∈ range (k + 1)
    --> ⊢ f i * g (k - i) * x ^ k = f i * x ^ i * (g (k - i) * x ^ (k - i))
    rw [mul_mul_mul_comm, pow_mul_pow_sub _ (mem_range_succ_iff.1 hi)]
  --> ⊢ … = ∑ m ∈ range N, ∑ k ∈ range (N - m), f m * x ^ m * (g k * x ^ k)
  rw [sum_mul_sum]
  --> ⊢ ∑ i ∈ range N, ∑ j ∈ range N, f i * x ^ i * (g j * x ^ j) = …
  refine sum_congr rfl fun i _ => (sum_subset (by simp) fun j _ hj => ?_).symm
  --> i : ℕ;  x✝¹ : i ∈ range N;  j : ℕ;  x✝ : j ∈ range N;  hj : j ∉ range (N - i)
  --> ⊢ f i * x ^ i * (g j * x ^ j) = 0
  rcases h i j (by simp at hj; omega) with h | h <;> simp [h]

theorem cos_power (θ : ℝ) (k : ℕ) :
    Real.cos θ ^ k = ∑ j ∈ range (k + 1), k.choose j / 2 ^ k * Real.cos ((k - 2 * j) * θ) := by
  simp only [← Complex.exp_ofReal_mul_I_re (_ * _), ← Complex.re_ofReal_mul, ← Complex.re_sum]
  --> ⊢ Real.cos θ ^ k = (∑ i ∈ range (k + 1), ↑(↑(k.choose i) / 2 ^ k) * Complex.exp (↑((↑k - 2 * ↑i) * θ) * Complex.I)).re
  rw [← Complex.ofReal_re (_ ^ k)]
  --> ⊢ (↑(Real.cos θ ^ k)).re = …
  congr 1; push_cast
  --> ⊢ Complex.cos ↑θ ^ k = ∑ x ∈ range (k + 1), ↑(k.choose x) / 2 ^ k * Complex.exp ((↑k - 2 * ↑x) * ↑θ * Complex.I)
  rw [Complex.cos, div_pow, add_comm, add_pow, sum_div]
  --> ⊢ ∑ i ∈ range (k + 1), Complex.exp (-↑θ * Complex.I) ^ i * Complex.exp (↑θ * Complex.I) ^ (k - i) * ↑(k.choose i) / 2 ^ k = …
  refine sum_congr rfl fun j hj => ?_
  --> j : ℕ;  hj : j ∈ range (k + 1)
  --> ⊢ Complex.exp (-↑θ * Complex.I) ^ j * Complex.exp (↑θ * Complex.I) ^ (k - j) * ↑(k.choose j) / 2 ^ k = ↑(k.choose j) / 2 ^ k * Complex.exp ((↑k - 2 * ↑j) * ↑θ * Complex.I)
  rw [← Complex.exp_nat_mul, ← Complex.exp_nat_mul, ← Complex.exp_add, Nat.cast_sub (mem_range_succ_iff.1 hj)]
  --> ⊢ Complex.exp (↑j * (-↑θ * Complex.I) + (↑k - ↑j) * (↑θ * Complex.I)) * ↑(k.choose j) / 2 ^ k = …
  ring_nf

theorem chebyshev (f : ℕ → ℝ) {x : ℝ} (hx : |x| ≤ 1) :
    |∑ k ∈ range 404, f k * x ^ k| ≤ ∑ m ∈ range 808, |∑ k ∈ range 404, f k * cosine k m| := by
  obtain ⟨θ, -, rfl⟩ := Real.surjOn_cos (abs_le.1 hx)
  --> θ : ℝ;  hx : |Real.cos θ| ≤ 1
  --> ⊢ |∑ k ∈ range 404, f k * Real.cos θ ^ k| ≤ ∑ m ∈ range 808, |∑ k ∈ range 404, f k * cosine k m|
  have this (k) (hk : k ∈ range 404) : Real.cos θ ^ k = ∑ m ∈ range 808, cosine k m * Real.cos ((m - 404) * θ) := by
    rw [mem_range] at hk
    --> hk : k < 404
    refine (cos_power θ k).trans (sum_of_injOn (404 + k - 2 * ·) ?_ ?_ (fun m _ hm => ?_) fun j hj => ?_)
    --> ⊢ Set.InjOn (fun x => 404 + k - 2 * x) ↑(range (k + 1))
    · simp [Set.InjOn]; /-> ⊢ ∀ ⦃x₁ : ℕ⦄, x₁ ≤ k → ∀ ⦃x₂ : ℕ⦄, x₂ ≤ k → 404 + k - 2 * x₁ = 404 + k - 2 * x₂ → x₁ = x₂ -/ omega
    --> ⊢ Set.MapsTo (fun x => 404 + k - 2 * x) ↑(range (k + 1)) ↑(range 808)
    · simp [Set.MapsTo]; /-> ⊢ ∀ ⦃x : ℕ⦄, x ≤ k → 404 + k - 2 * x < 808 -/ omega
    --> m : ℕ;  x✝ : m ∈ range 808;  hm : m ∉ (fun x => 404 + k - 2 * x) '' ↑(range (k + 1))
    --> ⊢ cosine k m * Real.cos ((↑m - 404) * θ) = 0
    · suffices m + 2 * ((404 + k - m) / 2) = 404 + k → k < (404 + k - m) / 2 by simp +contextual [cosine, Nat.choose_eq_zero_iff, this]
      simp at hm; have := hm ((404 + k - m) / 2); /-> hm : ∀ x ≤ k, ¬404 + k - 2 * x = m;  this : (404 + k - m) / 2 ≤ k → ¬404 + k - 2 * ((404 + k - m) / 2) = m -/ omega
    --> j : ℕ;  hj : j ∈ range (k + 1)
    --> ⊢ ↑(k.choose j) / 2 ^ k * Real.cos ((↑k - 2 * ↑j) * θ) = cosine k (404 + k - 2 * j) * Real.cos ((↑(404 + k - 2 * j) - 404) * θ)
    · rw [mem_range] at hj
      --> hj : j < k + 1
      rw [cosine, if_pos (by omega), Nat.cast_sub (by omega), show (_ - _) / 2 = j by omega]
      --> ⊢ … = ↑(k.choose j) / 2 ^ k * Real.cos ((↑(404 + k) - ↑(2 * j) - 404) * θ)
      push_cast; /-> ⊢ … = ↑(k.choose j) / 2 ^ k * Real.cos ((404 + ↑k - 2 * ↑j - 404) * θ) -/ ring_nf
  simp +contextual only [this, mul_sum]
  --> ⊢ |∑ x ∈ range 404, ∑ i ∈ range 808, f x * (cosine x i * Real.cos ((↑i - 404) * θ))| ≤ …
  rw [sum_comm]
  --> ⊢ |∑ y ∈ range 808, ∑ x ∈ range 404, f x * (cosine x y * Real.cos ((↑y - 404) * θ))| ≤ …
  refine (abs_sum_le_sum_abs ..).trans (sum_le_sum fun m _ => ?_)
  --> m : ℕ;  x✝ : m ∈ range 808
  --> ⊢ |∑ x ∈ range 404, f x * (cosine x m * Real.cos ((↑m - 404) * θ))| ≤ |∑ k ∈ range 404, f k * cosine k m|
  simp only [← mul_assoc, ← sum_mul]
  --> ⊢ |(∑ i ∈ range 404, f i * cosine i m) * Real.cos ((↑m - 404) * θ)| ≤ |∑ k ∈ range 404, f k * cosine k m|
  grw [abs_mul, Real.abs_cos_le_one, mul_one]

theorem poly_bound (h : Facts) {p} (hp : p < NP) {x : ℝ} (hx : |x| ≤ 1) :
    ∃ s ≥ 0, |(∑ k ∈ range 404, pcoef p k * x ^ k) / pscale p - Real.exp (rate p * x) - kappa p 3 * s| ≤ eps p := by
  obtain ⟨-, -, -, r, κ⟩ := h.poly p hp
  --> r : |rate p| ≤ 200;  κ : |kappa p 1| + |kappa p 2| ≤ kappa p 0
  have a (i j) (h : 400 ≤ i + j) : proot p i = 0 ∨ proot p j = 0 :=
    (show ¬i < 200 ∨ ¬j < 200 by omega).imp (if_neg ·) (if_neg ·)
  have b : ∑ k ∈ _, psquare p k * _ = _ := convolution 404 _ _ x fun i j h => a i j (by omega)
  --> b : ∑ k ∈ range 404, psquare p k * x ^ k = (∑ k ∈ range 404, proot p k * x ^ k) * ∑ k ∈ range 404, proot p k * x ^ k
  have c := convolution 404 (fun i => if i < 3 then kappa p i else 0) (psquare p) x fun i j h =>
    (em' (i < 3)).imp (if_neg ·) fun _ => sum_eq_zero fun k _ => mul_eq_zero.2 (a _ _ (by omega))
  --> c : ∑ k ∈ range 404, (∑ i ∈ range (k + 1), (if i < 3 then kappa p i else 0) * psquare p (k - i)) * x ^ k = (∑ k ∈ range 404, (if k < 3 then kappa p k else 0) * x ^ k) * ∑ k ∈ range 404, psquare p k * x ^ k
  refine ⟨_, c.ge.trans' ?_, ?_⟩
  --> ⊢ 0 ≤ (∑ k ∈ range 404, (if k < 3 then kappa p k else 0) * x ^ k) * ∑ k ∈ range 404, psquare p k * x ^ k
  · rw [b, sum_range_add _ 3 401, sum_eq_zero (s := range 401) (by simp)]
    --> ⊢ 0 ≤ (∑ x_1 ∈ range 3, (if x_1 < 3 then kappa p x_1 else 0) * x ^ x_1 + 0) * ((∑ k ∈ range 404, proot p k * x ^ k) * ∑ k ∈ range 404, proot p k * x ^ k)
    refine mul_nonneg ?_ (mul_self_nonneg _)
    --> ⊢ 0 ≤ ∑ x_1 ∈ range 3, (if x_1 < 3 then kappa p x_1 else 0) * x ^ x_1 + 0
    have this (k) : -|kappa p k| ≤ kappa p k * x ^ k := neg_le_of_abs_le (by grw [abs_mul, abs_pow, hx]; /-> k : ℕ  ⊢ |kappa p k| * 1 ^ k ≤ |kappa p k| -/ simp)
    simp [sum_range_succ]; /-> ⊢ 0 ≤ kappa p 0 + kappa p 1 * x + kappa p 2 * x ^ 2 -/ linarith [this 1, this 2]
  --> ⊢ |… - kappa p 3 * ∑ k ∈ range 404, (∑ i ∈ range (k + 1), (if i < 3 then kappa p i else 0) * psquare p (k - i)) * x ^ k| ≤ eps p
  have y : |rate p * x| ≤ |rate p| := by grw [abs_mul, hx, mul_one]
  have e := Complex.exp_bound' (x := (rate p * x : ℝ)) (n := 404) (by grw [Complex.norm_real, Real.norm_eq_abs, y, r]; /-> ⊢ 200 / ↑(Nat.succ 404) ≤ 1 / 2 -/ norm_num)
  --> e : ‖Complex.exp ↑(rate p * x) - ∑ m ∈ range 404, ↑(rate p * x) ^ m / ↑m.factorial‖ ≤ ‖↑(rate p * x)‖ ^ 404 / ↑(Nat.factorial 404) * 2
  grw [eps, ← chebyshev _ hx, ← y]
  --> ⊢ … ≤ |∑ k ∈ range 404, prest p k * x ^ k| + |rate p * x| ^ 404 / ↑(Nat.factorial 404) * 2
  generalize 404 = N at e ⊢
  --> N : ℕ
  --> e : ‖Complex.exp ↑(rate p * x) - ∑ m ∈ range N, ↑(rate p * x) ^ m / ↑m.factorial‖ ≤ ‖↑(rate p * x)‖ ^ N / ↑N.factorial * 2
  --> ⊢ |(∑ k ∈ range N, pcoef p k * x ^ k) / pscale p - Real.exp (rate p * x) - kappa p 3 * ∑ k ∈ range N, …| ≤ |∑ k ∈ range N, prest p k * x ^ k| + |rate p * x| ^ N / ↑N.factorial * 2
  simp only [← Complex.ofReal_exp, ← Complex.ofReal_pow, ← Complex.ofReal_natCast, ← Complex.ofReal_div,
    ← Complex.ofReal_sum, ← Complex.ofReal_sub, Complex.norm_real, Real.norm_eq_abs] at e
  --> e : |Real.exp (rate p * x) - ∑ i ∈ range N, (rate p * x) ^ i / ↑i.factorial| ≤ |rate p * x| ^ N / ↑N.factorial * 2
  grw [← e, ← abs_sub]
  --> ⊢ … ≤ |∑ k ∈ range N, prest p k * x ^ k - (Real.exp (rate p * x) - ∑ i ∈ range N, (rate p * x) ^ i / ↑i.factorial)|
  refine (congrArg _ ?_).le
  --> ⊢ (∑ k ∈ range N, pcoef p k * x ^ k) / pscale p - Real.exp (rate p * x) - kappa p 3 * ∑ k ∈ range N, (∑ i ∈ range (k + 1), (if i < 3 then kappa p i else 0) * psquare p (k - i)) * x ^ k = ∑ k ∈ range N, prest p k * x ^ k - (Real.exp (rate p * x) - ∑ i ∈ range N, (rate p * x) ^ i / ↑i.factorial)
  simp only [prest, sub_mul, sum_sub_distrib, div_mul_eq_mul_div, ← sum_div, mul_assoc, ← mul_sum, mul_pow]; /-> ⊢ … = (∑ i ∈ range N, pcoef p i * x ^ i) / pscale p - ∑ x_1 ∈ range N, rate p ^ x_1 * x ^ x_1 / ↑x_1.factorial - kappa p 3 * ∑ i ∈ range N, (∑ i_1 ∈ range (i + 1), (if i_1 < 3 then kappa p i_1 else 0) * psquare p (i - i_1)) * x ^ i - (Real.exp (rate p * x) - ∑ x_1 ∈ range N, rate p ^ x_1 * x ^ x_1 / ↑x_1.factorial) -/ ring

def truth (t : ℕ) : ℤ := ptrace t fun k => bigZ (PL (TK t 3) 3 + k)

def Symmetric (t : ℕ) : Prop := ∀ i j, whole t kmat i j = whole t kmat j i

theorem term_bound (h : Facts) {c k} (hc : c < 2) (hk : k < nterms c) (hK : Symmetric (term c k)) :
    |(truth (term c k) : ℝ)| ≤ TK (term c k) 4 * psize (tpoly c k) ∧ tcoef c k * Z (whole (term c k) kmat) ≤
      big (CB c 0 + k) * truth (term c k) / 2 ^ CB c 2 + TK (term c k) 4 * (|tweight c k| * eps (tpoly c k)) := by
  obtain ⟨ht, w, w1, w2⟩ := h.weights c hc k hk
  --> ht : term c k < NT;  w : 0 ≤ tweight c k * kappa (tpoly c k) 3
  --> w1 : tcoef c k * Real.exp (-8 * (tshift (term c k) + terr (term c k))) ≤ tweight c k
  --> w2 : tcoef c k * Real.exp (-8 * (tshift (term c k) - terr (term c k))) ≤ tweight c k
  have y : tweight c k = _ := tweight.eq_1 ..
  --> y : tweight c k = big (CB c 0 + k) * pscale (tpoly c k) / 2 ^ CB c 2
  unfold tpoly at *
  --> w : 0 ≤ tweight c k * kappa (TK (term c k) 3) 3
  --> y : tweight c k = big (CB c 0 + k) * pscale (TK (term c k) 3) / 2 ^ CB c 2
  --> ⊢ |↑(truth (term c k))| ≤ ↑(TK (term c k) 4) * psize (TK (term c k) 3) ∧ … ≤ … + ↑(TK (term c k) 4) * (|tweight c k| * eps (TK (term c k) 3))
  generalize term c k = t at *
  --> t : ℕ;  hK : Symmetric t;  ht : t < NT;  w : 0 ≤ tweight c k * kappa (TK t 3) 3
  --> w1 : tcoef c k * Real.exp (-8 * (tshift t + terr t)) ≤ tweight c k
  --> w2 : tcoef c k * Real.exp (-8 * (tshift t - terr t)) ≤ tweight c k
  --> y : tweight c k = big (CB c 0 + k) * pscale (TK t 3) / 2 ^ CB c 2
  --> ⊢ |↑(truth t)| ≤ ↑(TK t 4) * psize (TK t 3) ∧ tcoef c k * Z (whole t kmat) ≤ big (CB c 0 + k) * ↑(truth t) / 2 ^ CB c 2 + ↑(TK t 4) * (|tweight c k| * eps (TK t 3))
  obtain ⟨a, a1, a2, d, d1, d2⟩ := task_spectrum h ht hK
  --> a : Cell t → ℝ;  a1 : ∀ (i : Cell t), |a i| ≤ 1
  --> a2 : ∀ (c : ℕ → ℤ), ↑(ptrace t c) = ∑ i, ∑ k ∈ range (PL (TK t 3) 0), ↑(c k) * ↑(PL (TK t 3) 1) ^ k * a i ^ k
  --> d : ℝ;  d1 : |d| ≤ terr t
  --> d2 : Z (whole t kmat) = Real.exp (-8 * (tshift t + d)) * ∑ i, Real.exp (rate (TK t 3) * a i)
  have hp := (h.task t ht).1
  --> hp : TK t 3 < NP
  obtain ⟨D, -, S, -⟩ := h.poly _ hp
  --> D : PL (TK t 3) 0 ≤ 404;  S : 0 < pscale (TK t 3)
  have e : truth t = ∑ i, ∑ k ∈ range 404, pcoef (TK t 3) k * a i ^ k := by
    rw [truth, a2]
    --> ⊢ ∑ i, ∑ k ∈ range (PL (TK t 3) 0), ↑(bigZ (PL (TK t 3) 3 + k)) * ↑(PL (TK t 3) 1) ^ k * a i ^ k = …
    refine sum_congr rfl fun i _ => sum_subset_zero_on_sdiff (by simpa) ?_ ?_ <;> simp +contextual [pcoef, big_eq, -not_lt]
  have n (x : ℝ) : TK t 4 * x = ∑ _ : Cell t, x := by simp
  --> n : ∀ (x : ℝ), ↑(TK t 4) * x = ∑ x_1, x
  rw [e, n, n, d2]
  --> ⊢ |∑ i, ∑ k ∈ range 404, pcoef (TK t 3) k * a i ^ k| ≤ ∑ x, psize (TK t 3) ∧ tcoef c k * (Real.exp (-8 * (tshift t + d)) * ∑ i, Real.exp (rate (TK t 3) * a i)) ≤ (big (CB c 0 + k) * ∑ i, ∑ k ∈ range 404, pcoef (TK t 3) k * a i ^ k) / 2 ^ CB c 2 + ∑ x, |tweight c k| * eps (TK t 3)
  constructor
  --> ⊢ |∑ i, ∑ k ∈ range 404, pcoef (TK t 3) k * a i ^ k| ≤ ∑ x, psize (TK t 3)
  · refine (abs_sum_le_sum_abs ..).trans (sum_le_sum fun i _ => (abs_sum_le_sum_abs ..).trans (sum_le_sum fun k _ => ?_))
    --> hk : k✝ < nterms c;  w : 0 ≤ tweight c k✝ * kappa (TK t 3) 3
    --> w1 : tcoef c k✝ * Real.exp (-8 * (tshift t + terr t)) ≤ tweight c k✝
    --> w2 : tcoef c k✝ * Real.exp (-8 * (tshift t - terr t)) ≤ tweight c k✝
    --> y : tweight c k✝ = big (CB c 0 + k✝) * pscale (TK t 3) / 2 ^ CB c 2;  i : Cell t;  x✝¹ : i ∈ univ
    --> x✝ : k ∈ range 404  ⊢ |pcoef (TK t 3) k * a i ^ k| ≤ |pcoef (TK t 3) k|
    grw [abs_mul, abs_pow, a1]; /-> ⊢ |pcoef (TK t 3) k| * 1 ^ k ≤ |pcoef (TK t 3) k| -/ simp
  --> ⊢ tcoef c k * (Real.exp (-8 * (tshift t + d)) * ∑ i, Real.exp (rate (TK t 3) * a i)) ≤ (big (CB c 0 + k) * ∑ i, ∑ k ∈ range 404, pcoef (TK t 3) k * a i ^ k) / 2 ^ CB c 2 + ∑ x, |tweight c k| * eps (TK t 3)
  have : tcoef c k * Real.exp (-8 * (tshift t + d)) ≤ tweight c k := by
    rw [abs_le] at d1
    --> d1 : -terr t ≤ d ∧ d ≤ terr t
    rcases le_total (tcoef c k) 0 with s | s
    --> s : tcoef c k ≤ 0
    · exact w1.trans' (mul_le_mul_of_nonpos_left (Real.exp_le_exp.2 (by linarith)) s)
    --> s : 0 ≤ tcoef c k
    · exact w2.trans' (mul_le_mul_of_nonneg_left (Real.exp_le_exp.2 (by linarith)) s)
  grw [← mul_assoc, this]
  --> ⊢ tweight c k * ∑ i, Real.exp (rate (TK t 3) * a i) ≤ …
  rw [mul_sum, mul_sum, sum_div, ← sum_add_distrib]
  --> ⊢ ∑ i, tweight c k * Real.exp (rate (TK t 3) * a i) ≤ ∑ x, ((big (CB c 0 + k) * ∑ k ∈ range 404, pcoef (TK t 3) k * a x ^ k) / 2 ^ CB c 2 + |tweight c k| * eps (TK t 3))
  refine sum_le_sum fun i _ => ?_
  --> i : Cell t;  x✝ : i ∈ univ
  --> ⊢ … ≤ (big (CB c 0 + k) * ∑ k ∈ range 404, pcoef (TK t 3) k * a i ^ k) / 2 ^ CB c 2 + |tweight c k| * eps (TK t 3)
  obtain ⟨s, s0, s1⟩ := poly_bound h hp (a1 i)
  --> s : ℝ;  s0 : s ≥ 0
  --> s1 : |(∑ k ∈ range 404, pcoef (TK t 3) k * a i ^ k) / pscale (TK t 3) - Real.exp (rate (TK t 3) * a i) - kappa (TK t 3) 3 * s| ≤ eps (TK t 3)
  grw [← s1, ← abs_mul, ← neg_le_abs]
  --> ⊢ … ≤ … + -(tweight c k * ((∑ k ∈ range 404, pcoef (TK t 3) k * a i ^ k) / pscale (TK t 3) - Real.exp (rate (TK t 3) * a i) - kappa (TK t 3) 3 * s))
  refine (le_add_of_nonneg_right (mul_nonneg w s0)).trans_eq ?_
  --> ⊢ … + tweight c k * kappa (TK t 3) 3 * s = …
  rw [y]; field_simp; /-> ⊢ big (CB c 0 + k) * pscale (TK t 3) * (Real.exp (rate (TK t 3) * a i) + kappa (TK t 3) 3 * s) = big (CB c 0 + k) * (∑ x ∈ range 404, pcoef (TK t 3) x * a i ^ x + -(∑ x ∈ range 404, pcoef (TK t 3) x * a i ^ x - pscale (TK t 3) * Real.exp (rate (TK t 3) * a i) - pscale (TK t 3) * kappa (TK t 3) 3 * s)) -/ ring

end
end Q
end
section

/-! What the unrolled inner loop computes. -/
namespace Q
noncomputable section
open Finset Numerics

def shrink (q x : ℕ) : ℕ := x % 18014398509481984 + x / 18014398509481984 * (18014398509481984 % q % 8796093022208)

theorem shrink_eq {q} (q0 : 0 < q) (q1 : q ≤ 8796093022208) (x) : (shrink q x : ZMod q) = x := by
  conv_rhs => rw [← x.mod_add_div' 18014398509481984]
  --> ⊢ ↑(shrink q x) = ↑(x % 18014398509481984 + x / 18014398509481984 * 18014398509481984)
  simp [shrink, Nat.mod_eq_of_lt ((Nat.mod_lt _ q0).trans_le q1)]

theorem shrink_le (q) {x} (h : x ≤ 2 ^ 64 * 100) : shrink q x ≤ 2 ^ 60 := by
  grw [shrink, Nat.mod_lt (_ % q)] <;> omega

def four (f : ℕ → ℕ) (j r : ℕ) : ℕ :=
  if j < 24 then f j + (f (j + 1) + (f (j + 2) + (f (j + 3) + r))) else f j + f (j + 1) + (f (j + 2) + f (j + 3)) + r

def product (U : ℕ → ℕ) (b w d k : ℕ) : ℕ :=
  U ((b % 4294967296 + w / 17592186044416 + hpos w d k) % 4294967296) % 8796093022208 * hval w d k

def long (q : ℕ) (f : ℕ → ℕ) (n : ℕ) : ℕ := shrink q (chain (fun j => four f (4 * j)) (n / 4) 2 17) + shrink q (four f 0 (four f 4 100))

def Adds (q x : ℕ) (f : ℕ → ℕ) (n c m : ℕ) : Prop := (∀ k < n, f k ≤ 2 ^ 64) → (x : ZMod q) = (∑ k ∈ range n, f k + c : ℕ) ∧ x ≤ m

theorem sum_below {f : ℕ → ℕ} {n m} (h : ∀ k < n, f k ≤ m) : ∑ k ∈ range n, f k ≤ n * m := by
  simpa using sum_le_card_nsmul (range n) f m (by simpa)

theorem long_eq {q f n} (hq : ∀ x, (shrink q x : ZMod q) = x) (h : 8 ≤ n ∧ n ≤ 76 ∧ n % 4 = 0) : Adds q (long q f n) f n 200 (2 ^ 61) := fun b => by
  --> ⊢ ↑(long q f n) = ↑(∑ k ∈ range n, f k + 200) ∧ long q f n ≤ 2 ^ 61
  have g (j r) : ∑ k ∈ range j, f k + four f j r = ∑ k ∈ range (j + 4), f k + r := by simp [four, sum_range_succ, add_assoc]
  have c := chain_eq (fun j => ∑ k ∈ range (4 * j), f k) (fun j => g (4 * j)) (n / 4) 2 17 (by omega)
  --> c : ∑ k ∈ range (4 * 2), f k + chain (fun j => four f (4 * j)) (n / 4) 2 17 = ∑ k ∈ range (4 * min (n / 4) (2 + 17)), f k + 100
  have d := (g 0 _).trans (g 4 100)
  --> d : ∑ k ∈ range 0, f k + four f 0 (four f 4 100) = ∑ k ∈ range (4 + 4), f k + 100
  simp only [show 4 * min (n / 4) 19 = n by omega, sum_range_zero, zero_add, Nat.reduceMul, Nat.reduceAdd] at c d
  --> c : ∑ k ∈ range 8, f k + chain (fun j => four f (4 * j)) (n / 4) 2 17 = ∑ k ∈ range n, f k + 100
  --> d : four f 0 (four f 4 100) = ∑ k ∈ range 8, f k + 100
  replace b := sum_below b
  --> b : ∑ k ∈ range n, f k ≤ n * 2 ^ 64
  refine ⟨by rw [long, Nat.cast_add, hq, hq, ← Nat.cast_add]; exact congrArg _ (by omega), ?_⟩
  --> ⊢ long q f n ≤ 2 ^ 61
  grw [long, shrink_le, shrink_le] <;> omega

theorem few_eq {q n} {f : ℕ → ℕ} (h : n ≤ 5) : Adds q (chain (f · + ·) n 0 5) f n 100 (2 ^ 67) := fun b => by
  --> ⊢ ↑(chain (fun x1 x2 => f x1 + x2) n 0 5) = ↑(∑ k ∈ range n, f k + 100) ∧ chain (fun x1 x2 => f x1 + x2) n 0 5 ≤ 2 ^ 67
  have c := chain_eq (g := (f · + ·)) (∑ k ∈ range ·, f k) (by simp [sum_range_succ, add_assoc]) n 0 5 (by omega)
  --> c : ∑ k ∈ range 0, f k + chain (fun x1 x2 => f x1 + x2) n 0 5 = ∑ k ∈ range (min n (0 + 5)), f k + 100
  rw [sum_range_zero, zero_add, min_eq_left h] at c
  --> c : chain (fun x1 x2 => f x1 + x2) n 0 5 = ∑ k ∈ range n, f k + 100
  replace b := sum_below b
  --> b : ∑ k ∈ range n, f k ≤ n * 2 ^ 64
  exact ⟨by rw [c], by omega⟩

def rowsum (q : ℕ) (U : ℕ → ℕ) (b h : ℕ) : ℕ :=
  let w := CODE (h % 268435456 + 80)
  let x := CODE (h % 268435456 + 82)
  long q (product U b w 0) (hlen w 0) + chain (product U b x 0 · + ·) (hlen x 0) 0 5 + (2305843009213693952 - long q (product U b w 1) (hlen w 1))

abbrev state (q f n st) := job.T q f n (18014398509481984 % q) st

theorem unroll (q f n st i) : ∃ U : ℕ → ℕ, (∀ p < i - 1, U p = state q f n st p) ∧ state q f n st i =
    if i % n + 1 = n then 0 else if i < n then st i else
      (rowsum q U (i - i % n - n) (9 * (f + i % n)) + (2305843009213693952 - shrink q (2305843009213693952 + rowsum q U (i - i % n - n) (9 * (f + i % n) + 1)))) % q := by
  obtain ⟨U, e⟩ : ∃ U : ℕ → ℕ, ∀ p z, (if p < i - 1 then if p < i then state q f n st p else z else 18446744073709552115) = U p :=
    ⟨_, fun p z => ite_congr rfl (fun _ => if_pos (by omega)) fun _ => rfl⟩
  refine ⟨U, fun p h => by rw [← e p 0, if_pos h, if_pos (by omega)], (job.T.eq_1 ..).trans ?_⟩
  simp only [same, gt_iff_lt, lt_irrefl, false_and, and_false, ↓reduceIte, Nat.reduceAdd, e, rowsum, long, chain, product,
    hlen, hpos, hval, place, Nat.reduceSub, Nat.reduceLT, Nat.reduceEqDiff, Nat.reduceMul, four, shrink]

def head (t c e s : ℕ) : ℕ := CODE ((9 * (TK t 5 + c) + if e = 2 then s else e) % 268435456 + if e = 2 then 82 else 80)
def way (e s : ℕ) : ℕ := if e = 2 then 0 else (e + s) % 2
def pos (t c e s k : ℕ) : ℕ := head t c e s / 17592186044416 + hpos (head t c e s) (way e s) k
def lst (t c e s : ℕ) : ℕ := mrow (TK t e) (inn t e c) s

theorem lists (h : Facts) {t c e s} (ht : t < NT) (hc : c < TK t 4) (he : e < 3) (hs : s < 2) :
    hlen (head t c e s) (way e s) = mlen (lst t c e s) ∧ (let n := mlen (lst t c e s); e = 2 ∧ n ≤ 5 ∨ e < 2 ∧ 8 ≤ n ∧ n ≤ 76 ∧ n % 4 = 0) ∧
    ∀ k < mlen (lst t c e s), let p := sec t c + pos t c e s k; p < TK t 4 ∧ sec t p = sec t c ∧ out t e p = out t e c ∧
      inn t e p = mcol (mptr (lst t c e s) + k) ∧ hval (head t c e s) (way e s) k = mval (mptr (lst t c e s) + k) ∧ mval (mptr (lst t c e s) + k) ≤ 2097152 :=
  (ite_one (h.lists t ht c hc e he s hs)).imp_right (.imp_right fun a k hk => ite_one (a k hk))

theorem T_lt {q f n} {st : ℕ → ℕ} (h : ∀ i, st i < q) (i) : state q f n st i < q := by
  obtain ⟨U, -, e⟩ := unroll q f n st i
  --> U : ℕ → ℕ
  --> e : state q f n st i = if i % n + 1 = n then 0 else if i < n then st i else (rowsum q U (i - i % n - n) (9 * (f + i % n)) + (2305843009213693952 - shrink q (2305843009213693952 + rowsum q U (i - i % n - n) (9 * (f + i % n) + 1)))) % q
  rw [e]; split_ifs
  --> h✝ : i % n + 1 = n  ⊢ 0 < q
  exacts [(h 0).pos, h i, Nat.mod_lt _ (h 0).pos]

theorem T_start {q f n st c} (h : c < n) : state q f (n + 1) st c = st c := by
  obtain ⟨U, -, e⟩ := unroll q f (n + 1) st c
  --> U : ℕ → ℕ
  --> e : state q f (n + 1) st c = if c % (n + 1) + 1 = n + 1 then 0 else if c < n + 1 then st c else (rowsum q U (c - c % (n + 1) - (n + 1)) (9 * (f + c % (n + 1))) + (2305843009213693952 - shrink q (2305843009213693952 + rowsum q U (c - c % (n + 1) - (n + 1)) (9 * (f + c % (n + 1)) + 1)))) % q
  rw [e, Nat.mod_eq_of_lt (by omega), if_neg (by omega), if_pos (by omega)]

theorem neg_mod {q} (h : 0 < q) (a : ℕ) : ((q - a % q : ℕ) : ZMod q) = -a := by simp [(Nat.mod_lt a h).le]

theorem T_step (h : Facts) {t q z n c k} {st : ℕ → ℕ} (ht : t < NT) (hs : ∀ i, st i < q) (hq : q ≤ 2 ^ 43)
    (hk : (n + 1) * (k + 1) < 2 ^ 32) (hc : c < n) (hn : z + n ≤ TK t 4) (w : ∀ p < TK t 4, sec t p = z ↔ z ≤ p ∧ p < z + n) :
    (state q (TK t 5 + z) (n + 1) st ((n + 1) * (k + 1) + c) : ZMod q) = ∑ e ∈ range 3, ∑ s ∈ range 2, (-1) ^ s *
      ∑ j ∈ range (mlen (lst t (z + c) e s)), (mval (mptr (lst t (z + c) e s) + j) : ZMod q) *
        state q (TK t 5 + z) (n + 1) st ((n + 1) * k + pos t (z + c) e s j) := by
  obtain ⟨U, u, e⟩ := unroll q (TK t 5 + z) (n + 1) st ((n + 1) * (k + 1) + c)
  --> U : ℕ → ℕ;  u : ∀ p < (n + 1) * (k + 1) + c - 1, U p = state q (TK t 5 + z) (n + 1) st p
  have m := mul_add_one (n + 1) k
  --> m : (n + 1) * (k + 1) = (n + 1) * k + (n + 1)
  rw [e, Nat.mul_add_mod, Nat.mod_eq_of_lt (a := c) (by omega), if_neg (by omega), if_neg (by omega), add_assoc _ z,
    show _ - c - _ = (n + 1) * k by omega]
  --> ⊢ ↑((rowsum q U ((n + 1) * k) (9 * (TK t 5 + (z + c))) + (2305843009213693952 - shrink q (2305843009213693952 + rowsum q U ((n + 1) * k) (9 * (TK t 5 + (z + c)) + 1)))) % q) = …
  clear e
  have l (e s) (he : e < 3 := by decide) (hs : s < 2 := by decide) := lists h (c := z + c) ht (by omega) he hs
  have b (e s) (he : e < 3 := by decide) (hs : s < 2 := by decide) : ∀ j < hlen (head t (z + c) e s) (way e s),
      product U ((n + 1) * k) (head t (z + c) e s) (way e s) j ≤ 2 ^ 64 := fun j hj => by
    --> e s : ℕ;  he : e < 3;  hs : s < 2;  j : ℕ;  hj : j < hlen (head t (z + c) e s) (way e s)
    --> ⊢ product U ((n + 1) * k) (head t (z + c) e s) (way e s) j ≤ 2 ^ 64
    obtain ⟨-, -, -, -, a, b⟩ := (l e s he hs).2.2 j (hj.trans_eq (l e s he hs).1)
    --> a : hval (head t (z + c) e s) (way e s) j = mval (mptr (lst t (z + c) e s) + j)
    --> b : mval (mptr (lst t (z + c) e s) + j) ≤ 2097152
    grw [product, a, b]; /-> ⊢ U (((n + 1) * k % 4294967296 + head t (z + c) e s / 17592186044416 + hpos (head t (z + c) e s) (way e s) j) % 4294967296) % 8796093022208 * 2097152 ≤ 2 ^ 64 -/ omega
  trans ∑ e ∈ range 3, ∑ s ∈ range 2, (-1) ^ s * ∑ j ∈ range (hlen (head t (z + c) e s) (way e s)),
    (product U ((n + 1) * k) (head t (z + c) e s) (way e s) j : ZMod q)
  --> ⊢ … = ∑ e ∈ range 3, ∑ s ∈ range 2, (-1) ^ s * ∑ j ∈ range (hlen (head t (z + c) e s) (way e s)), ↑(product U ((n + 1) * k) (head t (z + c) e s) (way e s) j)
  · have s := shrink_eq (hs 0).pos hq
    --> s : ∀ (x : ℕ), ↑(shrink q x) = ↑x
    have a (e r : ℕ) (he : e < 2 := by decide) (hr : r < 2 := by decide) :=
      long_eq s (by obtain ⟨_, a, -⟩ := l e r (Nat.le.step he) hr; dsimp only at a; omega) (b e r (Nat.le.step he) hr)
    have x (r) (hr : r < 2 := by decide) := few_eq (q := q) (by obtain ⟨_, a, -⟩ := l 2 r (hs := hr); dsimp only at a; omega) (b 2 r (hs := hr))
    have v := And.intro (a 0 0) <| And.intro (a 0 1) <| And.intro (a 1 0) <| And.intro (a 1 1) <| And.intro (x 0) (x 1)
    clear * - v s
    simp [head, way] at v
    rw [ZMod.natCast_mod, Nat.cast_add, Nat.cast_sub ((shrink_le q (by unfold rowsum; dsimp only; omega)).trans (by norm_num))]
    --> ⊢ ↑(rowsum q U ((n + 1) * k) (9 * (TK t 5 + (z + c)))) + (↑2305843009213693952 - ↑(shrink q …)) = …
    simp [sum_range_succ, head, way, rowsum, s, v]; ring
  --> ⊢ ∑ e ∈ range 3, ∑ s ∈ range 2, (-1) ^ s * ∑ j ∈ range (hlen (head t (z + c) e s) (way e s)), ↑(product U ((n + 1) * k) (head t (z + c) e s) (way e s) j) = …
  congr! 3 with e he s hs'
  --> e : ℕ;  he : e ∈ range 3;  s : ℕ;  hs' : s ∈ range 2
  --> ⊢ ∑ j ∈ range (hlen (head t (z + c) e s) (way e s)), ↑(product U ((n + 1) * k) (head t (z + c) e s) (way e s) j) = ∑ j ∈ range (mlen (lst t (z + c) e s)), ↑(mval (mptr (lst t (z + c) e s) + j)) * ↑(state q (TK t 5 + z) (n + 1) st ((n + 1) * k + pos t (z + c) e s j))
  obtain ⟨l1, -, l2⟩ := l e s (mem_range.1 he) (mem_range.1 hs')
  --> l1 : hlen (head t (z + c) e s) (way e s) = mlen (lst t (z + c) e s)
  --> l2 : ∀ k < mlen (lst t (z + c) e s), have p := sec t (z + c) + pos t (z + c) e s k; p < TK t 4 ∧ sec t p = sec t (z + c) ∧ out t e p = out t e (z + c) ∧ inn t e p = mcol (mptr (lst t (z + c) e s) + k) ∧ hval (head t (z + c) e s) (way e s) k = mval (mptr (lst t (z + c) e s) + k) ∧ mval (mptr (lst t (z + c) e s) + k) ≤ 2097152
  refine sum_congr (congrArg _ l1) fun j hj => ?_
  --> j : ℕ;  hj : j ∈ range (mlen (lst t (z + c) e s))
  --> ⊢ ↑(product U ((n + 1) * k) (head t (z + c) e s) (way e s) j) = ↑(mval (mptr (lst t (z + c) e s) + j)) * ↑(state q (TK t 5 + z) (n + 1) st ((n + 1) * k + pos t (z + c) e s j))
  obtain ⟨p1, p2, -, -, p3, -⟩ := l2 j (mem_range.1 hj)
  --> p1 : sec t (z + c) + pos t (z + c) e s j < TK t 4
  --> p2 : sec t (sec t (z + c) + pos t (z + c) e s j) = sec t (z + c)
  --> p3 : hval (head t (z + c) e s) (way e s) j = mval (mptr (lst t (z + c) e s) + j)
  rw [(w (z + c) (by omega)).2 (by omega)] at p1 p2
  --> p1 : z + pos t (z + c) e s j < TK t 4;  p2 : sec t (z + pos t (z + c) e s j) = z
  have := (w _ p1).1 p2
  --> this : z ≤ z + pos t (z + c) e s j ∧ z + pos t (z + c) e s j < z + n
  clear l b
  rw [product, p3, show (_ + _) % _ = (n + 1) * k + pos t (z + c) e s j by unfold pos at this ⊢; omega, u _ (by omega),
    Nat.mod_eq_of_lt (by exact (T_lt hs _).trans_le hq), Nat.cast_mul, mul_comm]

end
end Q
end
section

/-! A job evaluates a quadratic form modulo `q`. -/
namespace Q
noncomputable section
open Matrix Finset Numerics

variable {R : Type} [CommRing R] {q t : ℕ}

def φ (n i : ℕ) (x : R) : R := x ^ (n + (i + 1)) - x ^ (n - (i + 1))
def ψ (n i : ℕ) (x : R) : R := x ^ (n + (i + 1)) + x ^ (n - (i + 1)) - 2 * x ^ n

@[simp] theorem mulmod_eq (a b) : (mulmod q a b : ZMod q) = a * b := by
  conv_rhs => rw [← b.div_add_mod 1650688]
  --> ⊢ ↑(mulmod q a b) = ↑a * ↑(1650688 * (b / 1650688) + b % 1650688)
  simp [mulmod]; /-> ⊢ ↑a * ↑(b / 1650688) * 1650688 + ↑a * ↑(b % 1650688) = ↑a * (1650688 * ↑(b / 1650688) + ↑(b % 1650688)) -/ ring

@[simp] theorem powmod_eq (x k) : (powmod q x k : ZMod q) = x ^ k := by
  fun_induction powmod with
  --> ⊢ ↑1 = ↑x✝ ^ 0
  | case1 => simp
  --> h✝ : ¬k = 0;  ih : ↑(powmod q (mulmod q x x) (k / 2)) = ↑(mulmod q x x) ^ (k / 2)
  --> ⊢ ↑(mulmod q (powmod q (mulmod q x x) (k / 2)) (x ^ (k % 2))) = ↑x ^ k
  | case2 x k _ ih => simp [ih, ← sq, ← pow_mul, ← pow_add, Nat.div_add_mod]

theorem phi_eq (h : 0 < q) (x n i) : phi q x n i = φ n i (x : ZMod q) := by simp [phi, φ, neg_mod h, sub_eq_add_neg]
theorem psi_eq (h : 0 < q) (x n i) : psi q x n i = ψ n i (x : ZMod q) := by simp [psi, ψ, neg_mod h, sub_eq_add_neg]

theorem row_eq (h : Facts) (ht : t < NT) (u : ℕ → R) (i : Cell t) :
    ∑ j, whole t aint i j * u j = ∑ e ∈ range 3, ∑ s ∈ range 2, (-1) ^ s *
      ∑ k ∈ range (mlen (lst t i e s)), mval (mptr (lst t i e s) + k) * u (sec t i + pos t i e s k) := by
  simp only [whole, Matrix.sum_apply, Int.cast_sum, sum_mul]
  --> ⊢ ∑ x, ∑ i_1 ∈ range 3, ↑(emb t i_1 (aint (TK t i_1)) i x) * u ↑x = …
  rw [sum_comm]
  --> ⊢ ∑ y ∈ range 3, ∑ x, ↑(emb t y (aint (TK t y)) i x) * u ↑x = …
  refine sum_congr rfl fun e he => ?_
  --> e : ℕ;  he : e ∈ range 3  ⊢ ∑ x, ↑(emb t e (aint (TK t e)) i x) * u ↑x = …
  rw [mem_range] at he
  --> he : e < 3
  trans ∑ s ∈ range 2, (-1) ^ s * ∑ j : Cell t, ent (lst t i e s) (inn t e j) * if out t e i = out t e j then u j else 0
  --> ⊢ … = ∑ s ∈ range 2, (-1) ^ s * ∑ j, ↑(ent (lst t (↑i) e s) (inn t e ↑j)) * if out t e ↑i = out t e ↑j then u ↑j else 0
  · simp [sum_range_succ, emb, aint, lst, ← sum_filter, add_mul, sum_add_distrib, sub_eq_add_neg]
  --> ⊢ (∑ s ∈ range 2, (-1) ^ s * ∑ j, ↑(ent (lst t (↑i) e s) (inn t e ↑j)) * if out t e ↑i = out t e ↑j then u ↑j else 0) = …
  congr! 2 with s hs
  --> s : ℕ;  hs : s ∈ range 2
  --> ⊢ (∑ j, ↑(ent (lst t (↑i) e s) (inn t e ↑j)) * if out t e ↑i = out t e ↑j then u ↑j else 0) = ∑ k ∈ range (mlen (lst t (↑i) e s)), ↑(mval (mptr (lst t (↑i) e s) + k)) * u (sec t ↑i + pos t (↑i) e s k)
  simp only [ent, Nat.cast_sum, sum_mul]
  --> ⊢ (∑ x, ∑ i_1 ∈ range (mlen (lst t (↑i) e s)), ↑(if mcol (mptr (lst t (↑i) e s) + i_1) = inn t e ↑x then mval (mptr (lst t (↑i) e s) + i_1) else 0) * if out t e ↑i = out t e ↑x then u ↑x else 0) = …
  rw [sum_comm]
  --> ⊢ (∑ y ∈ range (mlen (lst t (↑i) e s)), ∑ x, ↑(if mcol (mptr (lst t (↑i) e s) + y) = inn t e ↑x then mval (mptr (lst t (↑i) e s) + y) else 0) * …) = …
  refine sum_congr rfl fun k hk => ?_
  --> k : ℕ;  hk : k ∈ range (mlen (lst t (↑i) e s))
  --> ⊢ (∑ x, ↑(if mcol (mptr (lst t (↑i) e s) + k) = inn t e ↑x then mval (mptr (lst t (↑i) e s) + k) else 0) * …) = …
  obtain ⟨p, -, a, b, -⟩ := (lists h ht i.2 he (mem_range.1 hs)).2.2 k (mem_range.1 hk)
  --> p : sec t ↑i + pos t (↑i) e s k < TK t 4;  a : out t e (sec t ↑i + pos t (↑i) e s k) = out t e ↑i
  --> b : inn t e (sec t ↑i + pos t (↑i) e s k) = mcol (mptr (lst t (↑i) e s) + k)
  refine (Fintype.sum_eq_single ⟨_, p⟩ fun j hj => ?_).trans (by simp [a, b])
  --> j : Cell t;  hj : j ≠ ⟨sec t ↑i + pos t (↑i) e s k, p⟩
  --> ⊢ (↑(if mcol (mptr (lst t (↑i) e s) + k) = inn t e ↑j then mval (mptr (lst t (↑i) e s) + k) else 0) * if out t e ↑i = out t e ↑j then u ↑j else 0) = 0
  split_ifs with c d <;> try simp
  --> c : mcol (mptr (lst t (↑i) e s) + k) = inn t e ↑j;  d : out t e ↑i = out t e ↑j
  --> ⊢ ↑(mval (mptr (lst t (↑i) e s) + k)) * u ↑j = 0
  exact (hj (Fin.ext (cell_ext h ht he j.2 p (by rw [a, d]) (by rw [b, c])))).elim

def probe (t g : ℕ) (x y : R) (i : ℕ) : R := if grp t i = g then φ 64 (cx t i) x * φ 96 (cy t i) y else 0

theorem job_eq (h : Facts) (ht : t < NT) {g} (hg : g < NG) (hw : GR t g 2 ≠ 0) (q0 : 0 < q) (q1 : q ≤ 2 ^ 43) (x y : ℕ) :
    (job q x y t g : ZMod q) = ∑ k ∈ range (PL (TK t 3) 0), bigZ (PL (TK t 3) 3 + k) *
      ∑ i, ∑ j, (whole t aint ^ k) i j * (probe t g (x : ZMod q) y i * probe t g (x : ZMod q) y j) := by
  obtain ⟨hn, w⟩ := ite_one ((h.windows t ht g hg).resolve_left hw)
  --> hn : GR t g 0 + GR t g 1 ≤ TK t 4
  --> w : ∀ c < TK t 4, if GR t g 0 ≤ c ∧ c < GR t g 0 + GR t g 1 then SEC (TK t 5 + c) = GR t g 0 else SEC (TK t 5 + c) ≠ GR t g 0
  have sup (i : Cell t) (e : grp t i = g) : sec t i = GR t g 0 := e ▸ (h.classes t ht i i.2).2.2.2.2
  have sz := h.short t ht
  --> sz : (TK t 4 + 1) * (PL (TK t 3) 0 / 2) < 2 ^ 32
  simp only [job, same, gt_iff_lt, lt_irrefl, false_and, and_false, ↓reduceIte, ← mulmod.eq_1, Nat.cast_sum, mulmod_eq, red_eq q0]
  generalize GR t g 0 = z, GR t g 1 = n at *
  --> z n : ℕ;  hn : z + n ≤ TK t 4
  --> w : ∀ c < TK t 4, if z ≤ c ∧ c < z + n then SEC (TK t 5 + c) = z else SEC (TK t 5 + c) ≠ z
  --> sup : ∀ (i : Cell t), grp t ↑i = g → sec t ↑i = z  ⊢ (long)
  replace w (p) (hp : p < TK t 4) : sec t p = z ↔ z ≤ p ∧ p < z + n := by
    have := w p hp; split at this; /-> h✝ : z ≤ p ∧ p < z + n;  this : SEC (TK t 5 + p) = z -/ exacts [iff_of_true this ‹_›, iff_of_false this ‹_›]
  set T := job.T q _ _ _ _
  --> ⊢ ∑ x ∈ range (PL (TK t 3) 0), ↑(bigZ (PL (TK t 3) 3 + x)) * ↑(if x ≤ PL (TK t 3) 0 / 2 then (∑ x_1 ∈ range n, if T ((n + 1) * 0 + x_1) = 0 then 0 else mulmod q (T ((n + 1) * 0 + x_1)) (T ((n + 1) * x + x_1))) % q else (∑ x_1 ∈ range n, if T ((n + 1) * (PL (TK t 3) 0 / 2) + x_1) = 0 then 0 else mulmod q (T ((n + 1) * (PL (TK t 3) 0 / 2) + x_1)) (T ((n + 1) * (x - PL (TK t 3) 0 / 2) + x_1))) % q) = …
  set A := (Int.castRingHom (ZMod q)).mapMatrix (whole t aint)
  let v (i : Cell t) := probe t g (x : ZMod q) y i
  have a (k) (hk : k ≤ PL (TK t 3) 0 / 2) (i) : (A ^ k *ᵥ v) i = if sec t i = z then (T ((n + 1) * k + (i - z)) : ZMod q) else 0 := by
    induction k generalizing i with
    | zero =>
      --> hk : 0 ≤ PL (TK t 3) 0 / 2
      --> ⊢ (A ^ 0 *ᵥ v) i = if sec t ↑i = z then ↑(T ((n + 1) * 0 + (↑i - z))) else 0
      split <;> rename_i e
      --> e : sec t ↑i = z  ⊢ (A ^ 0 *ᵥ v) i = ↑(T ((n + 1) * 0 + (↑i - z)))
      · rw [w _ i.2] at e
        --> e : z ≤ ↑i ∧ ↑i < z + n
        simp [T, T_start (show i - z < n by omega), e, v, probe, phi_eq q0]
      --> e : ¬sec t ↑i = z  ⊢ (A ^ 0 *ᵥ v) i = 0
      · simp [v, probe, mt (sup i) e]
    | succ k ih =>
      --> ih : k ≤ PL (TK t 3) 0 / 2 → ∀ (i : Cell t), (A ^ k *ᵥ v) i = if sec t ↑i = z then ↑(T ((n + 1) * k + (↑i - z))) else 0
      --> hk : k + 1 ≤ PL (TK t 3) 0 / 2
      --> ⊢ (A ^ (k + 1) *ᵥ v) i = if sec t ↑i = z then ↑(T ((n + 1) * (k + 1) + (↑i - z))) else 0
      rw [pow_succ', ← mulVec_mulVec, funext (ih (by omega))]
      --> ⊢ (A *ᵥ fun x => if sec t ↑x = z then ↑(T ((n + 1) * k + (↑x - z))) else 0) i = …
      refine (row_eq h ht (fun i => if sec t i = z then (T ((n + 1) * k + (i - z)) : ZMod q) else 0) i).trans ?_
      --> ⊢ (∑ e ∈ range 3, ∑ s ∈ range 2, (-1) ^ s * ∑ k_1 ∈ range (mlen (lst t (↑i) e s)), ↑(mval (mptr (lst t (↑i) e s) + k_1)) * if sec t (sec t ↑i + pos t (↑i) e s k_1) = z then ↑(T ((n + 1) * k + (sec t ↑i + pos t (↑i) e s k_1 - z))) else 0) = …
      have l (e s j) (he : e ∈ range 3) (hs : s ∈ range 2) (hj : j ∈ range _) :=
        ((lists h ht i.2 (mem_range.1 he) (mem_range.1 hs)).2.2 j (mem_range.1 hj)).2.1
      --> l : ∀ (e s j : ℕ), e ∈ range 3 → s ∈ range 2 → j ∈ range (mlen (lst t (↑i) e s)) → sec t (sec t ↑i + pos t (↑i) e s j) = sec t ↑i
      simp +contextual only [l]
      --> ⊢ (∑ x ∈ range 3, ∑ x_1 ∈ range 2, (-1) ^ x_1 * ∑ x_2 ∈ range (mlen (lst t (↑i) x x_1)), ↑(mval (mptr (lst t (↑i) x x_1) + x_2)) * if sec t ↑i = z then ↑(T ((n + 1) * k + (z + pos t (↑i) x x_1 x_2 - z))) else 0) = …
      split <;> rename_i e
      swap; /-> e : ¬sec t ↑i = z  ⊢ ∑ x ∈ range 3, ∑ x_1 ∈ range 2, (-1) ^ x_1 * ∑ x_2 ∈ range (mlen (lst t (↑i) x x_1)), … * 0 = 0 -/ simp
      --> e : sec t ↑i = z
      --> ⊢ ∑ x ∈ range 3, ∑ x_1 ∈ range 2, (-1) ^ x_1 * ∑ x_2 ∈ range (mlen (lst t (↑i) x x_1)), … * … = ↑(T ((n + 1) * (k + 1) + (↑i - z)))
      have b := (w _ i.2).1 e
      --> b : z ≤ ↑i ∧ ↑i < z + n
      simp only [T]
      rw [T_step h ht (fun _ => by split; exacts [Nat.mod_lt _ q0, q0]) q1 (sz.trans_le' (by gcongr; omega)) (by omega) hn w]
      simp only [e, Nat.add_sub_cancel_left, Nat.add_sub_cancel' b.1]
  have s : Aᵀ = A := by
    ext i j; /-> i j : Cell t  ⊢ Aᵀ i j = A i j -/ exact congrArg (Int.cast (R := ZMod q)) (by simpa [whole_cast] using whole_symm h ht j i)
  have b (k l) (hk : k ≤ PL (TK t 3) 0 / 2) (hl : l ≤ PL (TK t 3) 0 / 2) : (((∑ c ∈ range n,
      if T ((n + 1) * k + c) = 0 then 0 else mulmod q (T ((n + 1) * k + c)) (T ((n + 1) * l + c))) % q : ℕ) : ZMod q) =
      ∑ i, ∑ j, (whole t aint ^ (k + l)) i j * (v i * v j) := by
    trans A ^ k *ᵥ v ⬝ᵥ A ^ l *ᵥ v
    --> ⊢ … = A ^ k *ᵥ v ⬝ᵥ A ^ l *ᵥ v
    · rw [ZMod.natCast_mod, Nat.cast_sum, sum_range]
      --> ⊢ ∑ i, ↑(if T ((n + 1) * k + ↑i) = 0 then 0 else mulmod q (T ((n + 1) * k + ↑i)) (T ((n + 1) * l + ↑i))) = A ^ k *ᵥ v ⬝ᵥ A ^ l *ᵥ v
      refine Fintype.sum_of_injective (fun c => ⟨z + c, by omega⟩) (fun _ _ e => Fin.ext (Nat.add_left_cancel (congrArg Fin.val e))) _ _ (fun i hi => ?_) fun c => ?_
      --> i : Fin (TK t 4);  hi : i ∉ Set.range fun c => ⟨z + ↑c, ⋯⟩  ⊢ (A ^ k *ᵥ v) i * (A ^ l *ᵥ v) i = 0
      · rw [a k hk, if_neg fun e => hi ?_, zero_mul]
        --> e : sec t ↑i = z  ⊢ i ∈ Set.range fun c => ⟨z + ↑c, ⋯⟩
        rw [w _ i.2] at e; /-> e : z ≤ ↑i ∧ ↑i < z + n -/ exact ⟨⟨i - z, by omega⟩, by simp [e]⟩
      --> c : Fin n
      --> ⊢ ↑(if T ((n + 1) * k + ↑c) = 0 then 0 else mulmod q (T ((n + 1) * k + ↑c)) (T ((n + 1) * l + ↑c))) = (A ^ k *ᵥ v) ⟨z + ↑c, ⋯⟩ * (A ^ l *ᵥ v) ⟨z + ↑c, ⋯⟩
      · split <;> rename_i e <;> simp [a k hk, a l hl, w (z + c) (by omega), e]
    --> ⊢ A ^ k *ᵥ v ⬝ᵥ A ^ l *ᵥ v = ∑ i, ∑ j, ↑((whole t aint ^ (k + l)) i j) * (v i * v j)
    rw [dotProduct_mulVec, vecMul_mulVec, transpose_pow, s, ← pow_add, ← dotProduct_mulVec, ← map_pow]
    --> ⊢ v ⬝ᵥ (Int.castRingHom (ZMod q)).mapMatrix (whole t aint ^ (k + l)) *ᵥ v = …
    simp only [dotProduct, mulVec, mul_sum, mul_left_comm (v _)]; /-> ⊢ ∑ x, ∑ x_1, … (whole t aint ^ (k + l)) x x_1 * (v x * v x_1) = … -/ rfl
  congr! 2 with k hk
  --> k : ℕ;  hk : k ∈ range (PL (TK t 3) 0)
  --> ⊢ ↑(if k ≤ PL (TK t 3) 0 / 2 then (∑ x ∈ range n, if T ((n + 1) * 0 + x) = 0 then 0 else mulmod q (T ((n + 1) * 0 + x)) (T ((n + 1) * k + x))) % q else (∑ x ∈ range n, if T ((n + 1) * (PL (TK t 3) 0 / 2) + x) = 0 then 0 else mulmod q (T ((n + 1) * (PL (TK t 3) 0 / 2) + x)) (T ((n + 1) * (k - PL (TK t 3) 0 / 2) + x))) % q) = …
  rw [mem_range] at hk
  --> hk : k < PL (TK t 3) 0
  split <;> rw [b _ _ (by omega) (by omega)]
  --> h✝ : k ≤ PL (TK t 3) 0 / 2  ⊢ ∑ i, ∑ j, ↑((whole t aint ^ (0 + k)) i j) * (v i * v j) = …
  · rw [zero_add]
  --> h✝ : ¬k ≤ PL (TK t 3) 0 / 2
  --> ⊢ ∑ i, ∑ j, ↑((whole t aint ^ (PL (TK t 3) 0 / 2 + (k - PL (TK t 3) 0 / 2))) i j) * (v i * v j) = …
  · rw [Nat.add_sub_cancel' (by omega)]

end
end Q
end
section

/-! A nonzero polynomial is rarely zero at a random point modulo a random prime. -/
namespace Q
noncomputable section
open Finset Numerics Polynomial

variable {R : Type} [CommRing R] {n : ℕ}

/-- `f` is a polynomial of degree at most `2 n`, with middle coefficient `z`. -/
def Uni (n : ℕ) (f : R → R) (z : R) : Prop := ∃ p : R[X], p.natDegree ≤ 2 * n ∧ p.coeff n = z ∧ ∀ x, f x = p.eval x

def Bi (f : R → R → R) (z : R) : Prop := ∃ g, Uni 128 g z ∧ ∀ x, Uni 192 (f x) (g x)

theorem Uni.add {f g : R → R} {a b} : Uni n f a → Uni n g b → Uni n (fun x => f x + g x) (a + b)
  | ⟨p, a⟩, ⟨q, b⟩ => ⟨p + q, natDegree_add_le_of_degree_le a.1 b.1, by simp [a.2, b.2]⟩

theorem Uni.mul {f : R → R} {a} (c) : Uni n f a → Uni n (fun x => c * f x) (c * a)
  | ⟨p, a⟩ => ⟨c • p, (natDegree_smul_le ..).trans a.1, by simp [a.2]⟩

theorem Uni.congr {f g : R → R} {a b} (h : Uni n f a) (e : ∀ x, f x = g x) (c : a = b) : Uni n g b := by
  rwa [← funext e, ← c]

theorem uni_pow (k) (h : k ≤ 2 * n := by omega) : Uni n (fun x : R => x ^ k) (if n = k then 1 else 0) :=
  ⟨X ^ k, (natDegree_X_pow_le k).trans h, by simp⟩

theorem Uni.bi {f g : R → R} {a b} (hf : Uni 128 f a) (hg : Uni 192 g b) : Bi (fun x y => f x * g y) (a * b) :=
  ⟨_, (hf.mul b).congr (fun _ => mul_comm ..) (mul_comm ..), fun _ => hg.mul _⟩

theorem Bi.add {f g : R → R → R} {a b} : Bi f a → Bi g b → Bi (fun x y => f x y + g x y) (a + b)
  | ⟨_, a⟩, ⟨_, b⟩ => ⟨_, a.1.add b.1, fun x => (a.2 x).add (b.2 x)⟩

theorem Bi.mul {f : R → R → R} {a} (c) : Bi f a → Bi (fun x y => c * f x y) (c * a)
  | ⟨_, a⟩ => ⟨_, a.1.mul c, fun x => (a.2 x).mul c⟩

theorem Bi.congr {f g : R → R → R} {a b} (h : Bi f a) (e : ∀ x y, f x y = g x y) (c : a = b) : Bi g b := by
  rwa [← funext₂ e, ← c]

theorem Bi.sub {f g : R → R → R} {a b} (hf : Bi f a) (hg : Bi g b) : Bi (fun x y => f x y - g x y) (a - b) := by
  simpa [sub_eq_add_neg] using hf.add (hg.mul (-1))

theorem Bi.sum {ι : Type} {s : Finset ι} {f : ι → R → R → R} {a : ι → R} (h : ∀ i ∈ s, Bi (f i) (a i)) :
    Bi (fun x y => ∑ i ∈ s, f i x y) (∑ i ∈ s, a i) := by
  induction s using Finset.cons_induction with
  --> h : ∀ i ∈ ∅, Bi (f i) (a i)  ⊢ Bi (fun x y => ∑ i ∈ ∅, f i x y) (∑ i ∈ ∅, a i)
  | empty => exact ⟨0, ⟨0, by simp⟩, fun _ => ⟨0, by simp⟩⟩
  --> i : ι;  h✝ : i ∉ s;  ih : (∀ i ∈ s, Bi (f i) (a i)) → Bi (fun x y => ∑ i ∈ s, f i x y) (∑ i ∈ s, a i)
  --> h : ∀ i_1 ∈ cons i s h✝, Bi (f i_1) (a i_1)
  --> ⊢ Bi (fun x y => ∑ i ∈ cons i s h✝, f i x y) (∑ i ∈ cons i s h✝, a i)
  | cons i s _ ih => rw [forall_mem_cons] at h; /-> h : Bi (f i) (a i) ∧ ∀ x ∈ s, Bi (f x) (a x) -/ simpa using h.1.add (ih h.2)

theorem Uni.count {q a : ℕ} [Fact q.Prime] {f : ZMod q → ZMod q} {z} (ha : a ≤ q) (h : Uni n f z) :
    (∑ x ∈ range a, if f x = 0 then 1 else 0) ≤ 2 * n + a * if z = 0 then 1 else 0 := by
  rw [← card_filter]
  --> ⊢ #({i ∈ range a | f ↑i = 0}) ≤ 2 * n + a * if z = 0 then 1 else 0
  split
  --> h✝ : z = 0  ⊢ #({i ∈ range a | f ↑i = 0}) ≤ 2 * n + a * 1
  · grw [card_filter_le]; /-> ⊢ #(range a) ≤ 2 * n + a * 1 -/ simp
  --> h✝ : ¬z = 0  ⊢ #({i ∈ range a | f ↑i = 0}) ≤ 2 * n + a * 0
  obtain ⟨p, d, rfl, e⟩ := h
  --> p : (ZMod q)[X];  d : p.natDegree ≤ 2 * n;  e : ∀ (x : ZMod q), f x = eval x p;  h✝ : ¬p.coeff n = 0
  have : p ≠ 0 := by rintro rfl; /-> d : natDegree 0 ≤ 2 * n;  e : ∀ (x : ZMod q), f x = eval x 0;  h✝ : ¬coeff 0 n = 0  ⊢ False -/ simp_all
  grw [mul_zero, add_zero, ← d, ← card_roots', ← Multiset.toFinset_card_le]
  --> ⊢ #({i ∈ range a | f ↑i = 0}) ≤ #p.roots.toFinset
  exact card_le_card_of_injOn Nat.cast (fun x => by simp [this, e])
    ((CharP.natCast_injOn_Iio _ q).mono fun x => by simp; /-> x : ℕ  ⊢ x < a → f ↑x = 0 → x < q -/ omega)

theorem Bi.count {q a : ℕ} [Fact q.Prime] {f : ZMod q → ZMod q → ZMod q} {z} (ha : a ≤ q) (h : Bi f z) :
    (∑ x ∈ range a, ∑ y ∈ range a, if f x y = 0 then 1 else 0) ≤ 640 * a + a * a * if z = 0 then 1 else 0 := by
  obtain ⟨g, h1, h2⟩ := h
  --> g : ZMod q → ZMod q;  h1 : Uni 128 g z;  h2 : ∀ (x : ZMod q), Uni 192 (f x) (g x)
  grw [sum_le_sum fun (x : ℕ) _ => (h2 x).count ha, sum_add_distrib, ← mul_sum (range a) _ a, h1.count ha, sum_const,
    card_range, smul_eq_mul]
  --> ⊢ a * (2 * 192) + a * (2 * 128 + a * if z = 0 then 1 else 0) ≤ 640 * a + a * a * if z = 0 then 1 else 0
  exact le_of_eq (by ring)

open Chance in
theorem law_four (p : ℕ → ℕ → ℕ → ℕ → ℕ) {a b c e : ℕ} (h : 0 < a ∧ 0 < b ∧ 0 < c ∧ 0 < e) :
    law.real {d | p (randint d 0 a) (randint d 1 b) (randint d 2 c) (randint d 3 e) = 1} ≤
      (∑ s ∈ range a, ∑ j ∈ range b, ∑ x ∈ range c, ∑ y ∈ range e, if p s j x y = 1 then 1 else 0 : ℕ) / (a * b * c * e) := by
  simp only [← sum_product']
  --> ⊢ … ≤ ↑(∑ x ∈ range a ×ˢ range b ×ˢ range c ×ˢ range e, if p x.1 x.2.1 x.2.2.1 x.2.2.2 = 1 then 1 else 0) / (↑a * ↑b * ↑c * ↑e)
  rw [← card_filter, div_eq_mul_inv, ← nsmul_eq_mul]
  --> ⊢ … ≤ #({i ∈ … | p i.1 i.2.1 i.2.2.1 i.2.2.2 = 1}) • (↑a * ↑b * ↑c * ↑e)⁻¹
  refine ((MeasureTheory.measureReal_biUnion_finset_le (μ := law) _ fun k : ℕ × ℕ × ℕ × ℕ =>
    ⋂ i : Fin 4, {d | randint d i (![a, b, c, e] i) = ![k.1, k.2.1, k.2.2.1, k.2.2.2] i}).trans
    (sum_le_card_nsmul _ _ _ fun k hk => ?_)).trans' (MeasureTheory.measureReal_mono (fun d hd => ?_) (MeasureTheory.measure_ne_top _ _))
  --> k : ℕ × ℕ × ℕ × ℕ
  --> hk : k ∈ {i ∈ range a ×ˢ range b ×ˢ range c ×ˢ range e | p i.1 i.2.1 i.2.2.1 i.2.2.2 = 1}
  --> ⊢ law.real (⋂ i, {d | randint d (↑i) (![a, b, c, e] i) = ![k.1, k.2.1, k.2.2.1, k.2.2.2] i}) ≤ (↑a * ↑b * ↑c * ↑e)⁻¹
  · have := (indep_uniform.precomp (Fin.val_injective (n := 4))).comp (fun i u => ⌊![a, b, c, e] i * u⌋₊ % ![a, b, c, e] i)
      fun i => (measurable_from_nat (f := … (left out)
    rw [MeasureTheory.Measure.real, this.meas_iInter fun i => ⟨{_}, trivial, by rfl⟩]
    --> ⊢ (∏ i, law …).toReal ≤ (↑a * ↑b * ↑c * ↑e)⁻¹
    simp only [mem_filter, mem_product, mem_range] at hk
    --> hk : (k.1 < a ∧ k.2.1 < b ∧ k.2.2.1 < c ∧ k.2.2.2 < e) ∧ p k.1 k.2.1 k.2.2.1 k.2.2.2 = 1
    simp [← MeasureTheory.measureReal_def, Fin.prod_univ_four, law_randint, hk]; /-> ⊢ (↑a)⁻¹ * (↑b)⁻¹ * (↑c)⁻¹ * (↑e)⁻¹ ≤ (↑e)⁻¹ * ((↑c)⁻¹ * ((↑b)⁻¹ * (↑a)⁻¹)) -/ linarith
  --> d : Draw;  hd : d ∈ {d | p (randint d 0 a) (randint d 1 b) (randint d 2 c) (randint d 3 e) = 1}
  --> ⊢ d ∈ ⋃ b_1 ∈ {i ∈ … | p i.1 i.2.1 i.2.2.1 i.2.2.2 = 1}, ⋂ i, {d | randint d (↑i) (![a, b, c, e] i) = ![b_1.1, b_1.2.1, b_1.2.2.1, b_1.2.2.2] i}
  · refine Set.mem_iUnion₂.2 ⟨(randint d 0 a, randint d 1 b, randint d 2 c, randint d 3 e), ?_, ?_⟩
    --> ⊢ (randint d 0 a, randint d 1 b, randint d 2 c, randint d 3 e) ∈ …
    · simpa [randint_lt, h] using hd
    --> ⊢ d ∈ ⋂ i, {d_1 | randint d_1 (↑i) (![a, b, c, e] i) = ![(randint d 0 a, randint d 1 b, randint d 2 c, randint d 3 e).1, (randint d 0 a, randint d 1 b, randint d 2 c, randint d 3 e).2.1, (randint d 0 a, randint d 1 b, randint d 2 c, randint d 3 e).2.2.1, (randint d 0 a, randint d 1 b, randint d 2 c, randint d 3 e).2.2.2] i}
    · simp [Fin.forall_fin_succ]

theorem few_primes {z a k : ℕ} (h : z < a ^ (k + 1)) (z0 : z ≠ 0) : #{q ∈ z.primeFactors | a ≤ q} ≤ k := by
  have := (pow_card_le_prod _ _ a fun q hq => (mem_filter.1 hq).2).trans
    (Nat.le_of_dvd z0.bot_lt ((prod_dvd_prod_of_subset _ _ _ (filter_subset (a ≤ ·) _)).trans z.prod_primeFactors_dvd))
  --> this : a ^ #({q ∈ z.primeFactors | a ≤ q}) ≤ z
  by_contra! c
  --> c : k < #({q ∈ z.primeFactors | a ≤ q})  ⊢ False
  exact (this.trans_lt h).not_ge (Nat.pow_le_pow_right (Nat.pos_of_ne_zero (by rintro rfl; simp at h)) c)

theorem few_passes {a b J W k : ℕ} {z : ℤ} (z0 : z ≠ 0) (hz : z.natAbs < a ^ (k + 1)) (p : ℕ → ℕ → ℕ → ℕ → ℕ)
    (d c : ℕ → ℕ → ℕ) (f : ∀ q, ZMod q → ZMod q → ZMod q) (hf : ∀ q, Bi (f q) z)
    (h : ∀ s < b, ∀ j x y, p s j x y = 1 → d s j < W ∧ c s (d s j) = j ∧ (a + s + d s j).Prime ∧ f (a + s + d s j) x y = 0) :
    (∑ s ∈ range b, ∑ j ∈ range J, ∑ x ∈ range a, ∑ y ∈ range a, if p s j x y = 1 then 1 else 0) ≤
      b * J * (640 * a) + a * a * (k * W) := by
  rw [← sum_product']
  --> ⊢ (∑ x ∈ range b ×ˢ range J, ∑ x_1 ∈ range a, ∑ y ∈ range a, if p x.1 x.2 x_1 y = 1 then 1 else 0) ≤ b * J * (640 * a) + a * a * (k * W)
  trans ∑ i ∈ range b ×ˢ range J, (640 * a + a * a *
    if d i.1 i.2 < W ∧ c i.1 (d i.1 i.2) = i.2 ∧ a + i.1 + d i.1 i.2 ∈ z.natAbs.primeFactors then 1 else 0)
  --> ⊢ … ≤ ∑ i ∈ range b ×ˢ range J, (640 * a + a * a * if d i.1 i.2 < W ∧ c i.1 (d i.1 i.2) = i.2 ∧ a + i.1 + d i.1 i.2 ∈ z.natAbs.primeFactors then 1 else 0)
  · refine sum_le_sum fun ⟨s, j⟩ hs => ?_
    --> x✝ : ℕ × ℕ;  s j : ℕ;  hs : (s, j) ∈ range b ×ˢ range J
    --> ⊢ (∑ x ∈ range a, ∑ y ∈ range a, if p (s, j).1 (s, j).2 x y = 1 then 1 else 0) ≤ 640 * a + a * a * if d (s, j).1 (s, j).2 < W ∧ c (s, j).1 (d (s, j).1 (s, j).2) = (s, j).2 ∧ a + (s, j).1 + d (s, j).1 (s, j).2 ∈ z.natAbs.primeFactors then 1 else 0
    replace h := h s (mem_range.1 (mem_product.1 hs).1) j
    --> h : ∀ (x y : ℕ), …
    by_cases! e : ∀ x y, p s j x y ≠ 1
    --> e : ∀ (x y : ℕ), p s j x y ≠ 1
    · simp [e]
    --> e : ∃ x y, p s j x y = 1
    obtain ⟨x, y, e⟩ := e
    --> x y : ℕ;  e : p s j x y = 1
    obtain ⟨h1, h2, h3, -⟩ := h x y e
    --> h1 : d s j < W;  h2 : c s (d s j) = j;  h3 : Nat.Prime (a + s + d s j)
    have := Fact.mk h3
    --> this : Fact (Nat.Prime (a + s + d s j))
    refine (((hf (a + s + d s j)).count (a := a) (by omega)).trans ?_).trans' ?_
    --> ⊢ (640 * a + a * a * if ↑z = 0 then 1 else 0) ≤ …
    · simp [h1, h2, h3, z0, ZMod.intCast_zmod_eq_zero_iff_dvd, ← Int.natCast_dvd]
    --> ⊢ … ≤ ∑ x ∈ range a, ∑ y ∈ range a, if f (a + s + d s j) ↑x ↑y = 0 then 1 else 0
    · gcongr with x _ y; /-> e : p s j x✝ y✝ = 1;  a✝¹ : x ∈ range a;  a✝ : y ∈ range a  ⊢ (if p (s, j).1 (s, j).2 x y = 1 then 1 else 0) ≤ if f (a + s + d s j) ↑x ↑y = 0 then 1 else 0 -/ split <;> simp [*]
  --> ⊢ ∑ i ∈ range b ×ˢ range J, (640 * a + a * a * if d i.1 i.2 < W ∧ c i.1 (d i.1 i.2) = i.2 ∧ a + i.1 + d i.1 i.2 ∈ z.natAbs.primeFactors then 1 else 0) ≤ b * J * (640 * a) + a * a * (k * W)
  rw [sum_add_distrib, sum_const, ← mul_sum, ← card_filter]
  --> ⊢ #(range b ×ˢ range J) • (640 * a) + a * a * #({i ∈ range b ×ˢ range J | …}) ≤ b * J * (640 * a) + a * a * (k * W)
  gcongr
  --> ⊢ #(range b ×ˢ range J) • (640 * a) ≤ b * J * (640 * a)
  · simp
  --> ⊢ #({i ∈ range b ×ˢ range J | d i.1 i.2 < W ∧ c i.1 (d i.1 i.2) = i.2 ∧ a + i.1 + d i.1 i.2 ∈ z.natAbs.primeFactors}) ≤ k * W
  grw [← few_primes hz (by simpa), ← card_range W, ← card_product, card_range]
  --> ⊢ … ≤ #({q ∈ z.natAbs.primeFactors | a ≤ q} ×ˢ range W)
  refine card_le_card_of_injOn (fun i => (a + i.1 + d i.1 i.2, d i.1 i.2)) (fun i => by simp +contextual [add_assoc]) ?_
  --> ⊢ Set.InjOn (fun i => (a + i.1 + d i.1 i.2, d i.1 i.2)) ↑…
  rintro ⟨s, j⟩ h1 ⟨s', j'⟩ h2 e
  --> s j : ℕ
  --> h1 : (s, j) ∈ ↑({i ∈ range b ×ˢ range J | d i.1 i.2 < W ∧ c i.1 (d i.1 i.2) = i.2 ∧ a + i.1 + d i.1 i.2 ∈ z.natAbs.primeFactors})
  --> s' j' : ℕ
  --> h2 : (s', j') ∈ ↑({i ∈ range b ×ˢ range J | d i.1 i.2 < W ∧ c i.1 (d i.1 i.2) = i.2 ∧ a + i.1 + d i.1 i.2 ∈ z.natAbs.primeFactors})
  --> e : (fun i => (a + i.1 + d i.1 i.2, d i.1 i.2)) (s, j) = (fun i => (a + i.1 + d i.1 i.2, d i.1 i.2)) (s', j')
  --> ⊢ (s, j) = (s', j')
  simp only [Prod.mk.injEq, coe_filter] at e h1 h2 ⊢
  --> e : a + s + d s j = a + s' + d s' j' ∧ d s j = d s' j'
  --> h1 : (s, j) ∈ {x | x ∈ range b ×ˢ range J ∧ d x.1 x.2 < W ∧ c x.1 (d x.1 x.2) = x.2 ∧ a + x.1 + d x.1 x.2 ∈ z.natAbs.primeFactors}
  --> h2 : (s', j') ∈ {x | x ∈ range b ×ˢ range J ∧ d x.1 x.2 < W ∧ c x.1 (d x.1 x.2) = x.2 ∧ a + x.1 + d x.1 x.2 ∈ z.natAbs.primeFactors}
  --> ⊢ s = s' ∧ j = j'
  obtain rfl : s = s' := by omega
  --> ⊢ s = s ∧ j = j'
  exact ⟨rfl, h1.2.2.1.symm.trans ((congrArg _ e.2).trans h2.2.2.1)⟩

theorem must_vanish (h : Facts) {z : ℤ} (hz : z.natAbs < LOW ^ (FEW + 1)) (f : ∀ q, ZMod q → ZMod q → ZMod q)
    (hf : ∀ q, Bi (f q) z) (ha : ∀ q > 0, q ≤ 2 ^ 43 → ∀ x y, agree q x y = 1 → f q x y = 0) : z = 0 := by
  by_contra z0
  --> z0 : ¬z = 0  ⊢ False
  obtain ⟨_, _, _, _, _, o⟩ := h.odds
  --> left✝⁴ : 4 < LOW;  left✝³ : 0 < SPAN;  left✝² : 0 < SKIP;  left✝¹ : LOW + SPAN + FAR ≤ ROOT * ROOT
  --> left✝ : ROOT * ROOT ≤ 8796093022208
  --> o : (↑SPAN * ↑SKIP * (640 * ↑LOW) + ↑LOW * ↑LOW * (↑FEW * ↑FAR)) / (↑SPAN * ↑SKIP * ↑LOW * ↑LOW) ≤ 1e-9
  refine h.chance.not_ge ?_
  --> ⊢ Chance.law.real {d | Passes d} ≤ 1 / 10 ^ 9
  simp only [Passes, and_true]
  --> ⊢ Chance.law.real {d | test (LOW + Chance.randint d 0 SPAN) (Chance.randint d 1 SKIP) (Chance.randint d 2 LOW) (Chance.randint d 3 LOW) = 1} ≤ 1 / 10 ^ 9
  grw [law_four (fun s => test (LOW + s)) (by omega), few_passes (W := FAR) z0 hz _
    (fun s j => seek (LOW + s) j (SZ 16)) (fun s => Numerics.count (LOW + s)) f hf]
  --> ⊢ ↑(SPAN * SKIP * (640 * LOW) + LOW * LOW * (FEW * FAR)) / (↑SPAN * ↑SKIP * ↑LOW * ↑LOW) ≤ 1 / 10 ^ 9
  · push_cast; /-> ⊢ (↑SPAN * ↑SKIP * (640 * ↑LOW) + ↑LOW * ↑LOW * (↑FEW * ↑FAR)) / (↑SPAN * ↑SKIP * ↑LOW * ↑LOW) ≤ 1 / 10 ^ 9 -/ exact o.trans (by norm_num)
  --> ⊢ ∀ s < SPAN, ∀ (j x y : ℕ), test (LOW + s) j x y = 1 → seek (LOW + s) j (SZ 16) < FAR ∧ count (LOW + s) (seek (LOW + s) j (SZ 16)) = j ∧ Nat.Prime (LOW + s + seek (LOW + s) j (SZ 16)) ∧ f (LOW + s + seek (LOW + s) j (SZ 16)) ↑x ↑y = 0
  intro s hs j x y e
  --> s : ℕ;  hs : s < SPAN;  j x y : ℕ;  e : test (LOW + s) j x y = 1
  simp only [test, Ne.ite_eq_left_iff one_ne_zero] at e
  --> e : seek (LOW + s) j (SZ 16) < FAR ∧ count (LOW + s) (seek (LOW + s) j (SZ 16)) = j ∧ (∀ i < ROOT, (LOW + s + seek (LOW + s) j (SZ 16)) % (i + 2) ≠ 0) ∧ agree (LOW + s + seek (LOW + s) j (SZ 16)) x y = 1
  obtain ⟨a, b, c, e⟩ := e
  --> a : seek (LOW + s) j (SZ 16) < FAR;  b : count (LOW + s) (seek (LOW + s) j (SZ 16)) = j
  --> c : ∀ i < ROOT, (LOW + s + seek (LOW + s) j (SZ 16)) % (i + 2) ≠ 0
  --> e : agree (LOW + s + seek (LOW + s) j (SZ 16)) x y = 1
  refine ⟨a, b, Nat.prime_def_le_sqrt.2 ⟨by omega, fun m m2 hm d => c (m - 2) ?_ ?_⟩, ha _ (by omega) (by omega) _ _ e⟩
  --> m : ℕ;  m2 : 2 ≤ m;  hm : m ≤ (LOW + s + seek (LOW + s) j (SZ 16)).sqrt
  --> d : m ∣ LOW + s + seek (LOW + s) j (SZ 16)  ⊢ m - 2 < ROOT
  · exact (m.sub_le 2).trans_lt (hm.trans_lt (Nat.sqrt_lt.2 (by omega)))
  --> m : ℕ;  m2 : 2 ≤ m;  hm : m ≤ (LOW + s + seek (LOW + s) j (SZ 16)).sqrt
  --> d : m ∣ LOW + s + seek (LOW + s) j (SZ 16)  ⊢ (LOW + s + seek (LOW + s) j (SZ 16)) % (m - 2 + 2) = 0
  · rw [Nat.sub_add_cancel m2, Nat.mod_eq_zero_of_dvd d]

end
end Q
end
section

/-! The advice gives the true traces, so each combination of partition functions is negative. -/
namespace Q
noncomputable section
open Matrix Finset Numerics

variable {R : Type} [CommRing R] {n i j c t : ℕ}

theorem uni_ψ (hi : i < n) : Uni n (ψ n i) (-2 : R) :=
  (((uni_pow (n + (i + 1))).add (uni_pow (n - (i + 1)))).add ((uni_pow n).mul (-2))).congr
    (fun x => by rw [ψ]; ring) (by rw [if_neg (by omega), if_neg (by omega)]; /-> ⊢ (0 + 0 + -2 * if n = n then 1 else 0) = -2 -/ simp)

theorem uni_φ (hi : i < n) (hj : j < n) : Uni (2 * n) (fun x : R => φ n i x * φ n j x) (if i = j then -2 else 0) :=
  (((uni_pow (n + (i + 1) + (n + (j + 1)))).add (uni_pow (n - (i + 1) + (n - (j + 1))))).add
    (((uni_pow (n + (i + 1) + (n - (j + 1)))).add (uni_pow (n - (i + 1) + (n + (j + 1))))).mul (-1))).congr
    (fun x => by rw [φ, φ]; ring) (by split_ifs <;> first | omega | norm_num)

theorem bi_probe (h : Facts) (ht : t < NT) (g) (i j : Cell t) :
    Bi (fun x y : R => probe t g x y i * probe t g x y j) (if i = j then if grp t i = g then 4 else 0 else 0) := by
  obtain ⟨-, a1, a2, a3, -⟩ := h.classes t ht i i.2
  --> a1 : cx t ↑i < 64;  a2 : cy t ↑i < 96;  a3 : GR t (grp t ↑i) 3 + unclass (cx t ↑i) (cy t ↑i) = ↑i
  obtain ⟨-, b1, b2, b3, -⟩ := h.classes t ht j j.2
  --> b1 : cx t ↑j < 64;  b2 : cy t ↑j < 96;  b3 : GR t (grp t ↑j) 3 + unclass (cx t ↑j) (cy t ↑j) = ↑j
  refine (((uni_φ a1 b1).bi (uni_φ a2 b2)).mul (if grp t i = g ∧ grp t j = g then 1 else 0)).congr (fun x y => ?_) ?_
  --> x y : R
  --> ⊢ (if grp t ↑i = g ∧ grp t ↑j = g then 1 else 0) * (φ 64 (cx t ↑i) x * φ 64 (cx t ↑j) x * (φ 96 (cy t ↑i) y * φ 96 (cy t ↑j) y)) = probe t g x y ↑i * probe t g x y ↑j
  · simp only [probe, ite_and]; /-> ⊢ (if grp t ↑i = g then if grp t ↑j = g then 1 else 0 else 0) * … = (if grp t ↑i = g then φ 64 (cx t ↑i) x * φ 96 (cy t ↑i) y else 0) * if grp t ↑j = g then φ 64 (cx t ↑j) x * φ 96 (cy t ↑j) y else 0 -/ split_ifs <;> ring
  --> ⊢ (if grp t ↑i = g ∧ grp t ↑j = g then 1 else 0) * ((if cx t ↑i = cx t ↑j then -2 else 0) * if cy t ↑i = cy t ↑j then -2 else 0) = if i = j then if grp t ↑i = g then 4 else 0 else 0
  by_cases e : i = j
  --> e : i = j
  · norm_num [e]
  --> e : ¬i = j
  rw [if_neg e]
  --> ⊢ (if grp t ↑i = g ∧ grp t ↑j = g then 1 else 0) * ((if cx t ↑i = cx t ↑j then -2 else 0) * if cy t ↑i = cy t ↑j then -2 else 0) = 0
  split_ifs with a b c <;> try simp
  --> a : grp t ↑i = g ∧ grp t ↑j = g;  b : cx t ↑i = cx t ↑j;  c : cy t ↑i = cy t ↑j  ⊢ 2 * 2 = 0
  exact (e (Fin.ext (by rw [← a3, b, c, a.1, ← a.2, b3]))).elim

def defect (c : ℕ) (x y : R) : R :=
  ∑ k ∈ range (nterms c), bigZ (CB c 0 + k) * ∑ g ∈ range NG, GR (term c k) g 2 *
    ∑ l ∈ range (PL (TK (term c k) 3) 0), bigZ (PL (TK (term c k) 3) 3 + l) *
      ∑ i, ∑ j, (whole (term c k) aint ^ l) i j * (probe (term c k) g x y i * probe (term c k) g x y j) -
  ∑ i ∈ range 128, ∑ j ∈ range 192, bigZ (advice c i j) * (ψ 128 i x * ψ 192 j y)

def gap (c : ℕ) : ℤ :=
  ∑ k ∈ range (nterms c), bigZ (CB c 0 + k) * truth (term c k) - ∑ i ∈ range 128, ∑ j ∈ range 192, bigZ (advice c i j)

theorem bi_defect (h : Facts) (hc : c < 2) : Bi (defect c) ((gap c * 4 : ℤ) : R) := by
  simp only [gap, sub_mul, sum_mul, mul_assoc]
  --> ⊢ Bi (defect c) ↑(∑ x ∈ range (nterms c), bigZ (CB c 0 + x) * (truth (term c x) * 4) - ∑ x ∈ range 128, ∑ i ∈ range 192, bigZ (advice c x i) * 4)
  push_cast
  --> ⊢ Bi (defect c) (∑ x ∈ range (nterms c), ↑(bigZ (CB c 0 + x)) * (↑(truth (term c x)) * 4) - ∑ x ∈ range 128, ∑ x_1 ∈ range 192, ↑(bigZ (advice c x x_1)) * 4)
  refine .sub (.sum fun k hk => .mul _ ?_) (.sum fun i hi => .sum fun j hj => .mul _
    (((uni_ψ (mem_range.1 hi)).bi (uni_ψ (mem_range.1 hj))).congr (fun _ _ => rfl) (by norm_num)))
  --> k : ℕ;  hk : k ∈ range (nterms c)
  --> ⊢ Bi (fun x y => ∑ g ∈ range NG, ↑(GR (term c k) g 2) * ∑ l ∈ range (PL (TK (term c k) 3) 0), ↑(bigZ (PL (TK (term c k) 3) 3 + l)) * ∑ i, ∑ j, ↑((whole (term c k) aint ^ l) i j) * (probe (term c k) g x y ↑i * probe (term c k) g x y ↑j)) (↑(truth (term c k)) * 4)
  have ht := (h.weights c hc k (mem_range.1 hk)).1
  --> ht : term c k < NT
  refine .congr (.sum fun g _ => .mul _ (.sum fun l _ => .mul _ (.sum fun i _ => .sum fun j _ => .mul _
    (bi_probe h ht g i j)))) (fun _ _ => rfl) ?_
  --> ⊢ (∑ i ∈ range NG, ↑(GR (term c k) i 2) * ∑ i_1 ∈ range (PL (TK (term c k) 3) 0), ↑(bigZ (PL (TK (term c k) 3) 3 + i_1)) * ∑ i_2, ∑ i_3, ↑((whole (term c k) aint ^ i_1) i_2 i_3) * if i_2 = i_3 then if grp (term c k) ↑i_2 = i then 4 else 0 else 0) = ↑(truth (term c k)) * 4
  simp only [truth, ptrace, weighted_trace h ht, mul_sum, sum_comm (s := range NG)]
  --> ⊢ ∑ x ∈ range (PL (TK (term c k) 3) 0), ∑ x_1, ∑ y, ∑ x_2 ∈ range NG, ↑(GR (term c k) x_2 2) * (↑(bigZ (PL (TK (term c k) 3) 3 + x)) * (↑((whole (term c k) aint ^ x) x_1 y) * if x_1 = y then if grp (term c k) ↑x_1 = x_2 then 4 else 0 else 0)) = ↑(∑ x ∈ range (PL (TK (term c k) 3) 0), ∑ i, bigZ (PL (TK (term c k) 3) 3 + x) * (↑(weight (term c k) ↑i) * (whole (term c k) aint ^ x) i i)) * 4
  simp [fun i : Cell _ => (h.classes _ ht i i.2).1, sum_mul, weight]
  --> ⊢ ∑ x ∈ range (PL (TK (term c k) 3) 0), ∑ x_1, ↑(GR (term c k) (grp (term c k) ↑x_1) 2) * (… * (↑((whole (term c k) aint ^ x) x_1 x_1) * 4)) = ∑ x ∈ range (PL (TK (term c k) 3) 0), ∑ i, ↑(bigZ (PL (TK (term c k) 3) 3 + x)) * (↑(GR (term c k) (grp (term c k) ↑i) 2) * ↑((whole (term c k) aint ^ x) i i)) * 4
  congr! 2; /-> a✝¹ : x✝¹ ∈ range (PL (TK (term c k) 3) 0);  x✝ : Cell (term c k);  a✝ : x✝ ∈ univ  ⊢ ↑(GR (term c k) (grp (term c k) ↑x✝) 2) * (↑(bigZ (PL (TK (term c k) 3) 3 + x✝¹)) * (↑((whole (term c k) aint ^ x✝¹) x✝ x✝) * 4)) = ↑(bigZ (PL (TK (term c k) 3) 3 + x✝¹)) * (↑(GR (term c k) (grp (term c k) ↑x✝) 2) * ↑((whole (term c k) aint ^ x✝¹) x✝ x✝)) * 4 -/ ring

theorem combination (h : Facts) (hc : c < 2) (hK : ∀ k < nterms c, Symmetric (term c k)) :
    ∑ k ∈ range (nterms c), tcoef c k * Z (whole (term c k) kmat) < 0 := by
  have b (k) (hk : k ∈ range _) := term_bound h hc (mem_range.1 hk) (hK k (mem_range.1 hk))
  --> b : ∀ k ∈ range (nterms c), |↑(truth (term c k))| ≤ ↑(TK (term c k) 4) * psize (tpoly c k) ∧ tcoef c k * Z (whole (term c k) kmat) ≤ big (CB c 0 + k) * ↑(truth (term c k)) / 2 ^ CB c 2 + ↑(TK (term c k) 4) * (|tweight c k| * eps (tpoly c k))
  have e : gap c = ∑ k ∈ range (nterms c), big (CB c 0 + k) * truth (term c k) - claimed c := by simp [gap, claimed, big_eq]
  have : gap c * 4 = 0 := by
    refine must_vanish h ?_ (fun _ => defect c) (fun _ => bi_defect h hc) fun q q0 q1 x y a => ?_
    --> ⊢ (gap c * 4).natAbs < LOW ^ (FEW + 1)
    · suffices |(gap c : ℝ)| ≤ LOW ^ FEW by
        --> this : |↑(gap c)| ≤ ↑LOW ^ FEW
        norm_cast at this; rw [abs_le] at this
        --> this : -↑(LOW ^ FEW) ≤ gap c ∧ gap c ≤ ↑(LOW ^ FEW)
        have := Nat.mul_lt_mul_of_pos_left h.odds.1 (pow_pos h.odds.1.pos FEW)
        --> this : LOW ^ FEW * 4 < LOW ^ FEW * LOW
        rw [pow_succ]; /-> ⊢ (gap c * 4).natAbs < LOW ^ FEW * LOW -/ omega
      grw [← h.sizes c hc, e, abs_sub, add_comm, abs_sum_le_sum_abs]
      --> ⊢ |claimed c| + ∑ i ∈ range (nterms c), |big (CB c 0 + i) * ↑(truth (term c i))| ≤ |claimed c| + ∑ k ∈ range (nterms c), |big (CB c 0 + k)| * (↑(TK (term c k) 4) * psize (tpoly c k))
      gcongr with k hk
      --> k : ℕ;  hk : k ∈ range (nterms c)
      --> ⊢ |big (CB c 0 + k) * ↑(truth (term c k))| ≤ |big (CB c 0 + k)| * (↑(TK (term c k) 4) * psize (tpoly c k))
      grw [abs_mul, (b k hk).1]
    --> q : ℕ;  q0 : q > 0;  q1 : q ≤ 2 ^ 43;  x y : ℕ;  a : agree q x y = 1  ⊢ defect c ↑x ↑y = 0
    have := (ZMod.natCast_eq_natCast_iff' ..).2 (ite_one a c hc)
    --> this : ↑(∑ k ∈ range (nterms c), mulmod q (red q (CB c 0 + k)) ((∑ g ∈ range NG, (fun g t => if GR t g 2 = 0 then 0 else GR t g 2 * job q x y t g % q) g (term c k)) % q)) = ↑(∑ i ∈ range 128, ∑ j ∈ range 192, mulmod q (red q (advice c i j)) (mulmod q (psi q x 128 i) (psi q y 192 j)))
    simp only [Nat.cast_sum, mulmod_eq, red_eq q0, psi_eq q0, ZMod.natCast_mod] at this
    --> this : ∑ x_1 ∈ range (nterms c), ↑(bigZ (CB c 0 + x_1)) * ∑ x_2 ∈ range NG, ↑(if GR (term c x_1) x_2 2 = 0 then 0 else GR (term c x_1) x_2 2 * job q x y (term c x_1) x_2 % q) = ∑ x_1 ∈ range 128, ∑ x_2 ∈ range 192, ↑(bigZ (advice c x_1 x_2)) * (ψ 128 x_1 ↑x * ψ 192 x_2 ↑y)
    rw [defect, ← this, sub_eq_zero]
    congr! 3 with k hk g hg
    --> k : ℕ;  hk : k ∈ range (nterms c);  g : ℕ;  hg : g ∈ range NG
    --> ⊢ ↑(GR (term c k) g 2) * ∑ l ∈ range (PL (TK (term c k) 3) 0), ↑(bigZ (PL (TK (term c k) 3) 3 + l)) * ∑ i, ∑ j, ↑((whole (term c k) aint ^ l) i j) * (probe (term c k) g ↑x ↑y ↑i * probe (term c k) g ↑x ↑y ↑j) = ↑(if GR (term c k) g 2 = 0 then 0 else GR (term c k) g 2 * job q x y (term c k) g % q)
    split <;> rename_i w
    --> w : GR (term c k) g 2 = 0
    --> ⊢ ↑(GR (term c k) g 2) * ∑ l ∈ range (PL (TK (term c k) 3) 0), ↑(bigZ (PL (TK (term c k) 3) 3 + l)) * ∑ i, ∑ j, ↑((whole (term c k) aint ^ l) i j) * (probe (term c k) g ↑x ↑y ↑i * probe (term c k) g ↑x ↑y ↑j) = ↑0
    · simp [w]
    --> w : ¬GR (term c k) g 2 = 0
    --> ⊢ ↑(GR (term c k) g 2) * ∑ l ∈ range (PL (TK (term c k) 3) 0), ↑(bigZ (PL (TK (term c k) 3) 3 + l)) * ∑ i, ∑ j, ↑((whole (term c k) aint ^ l) i j) * (probe (term c k) g ↑x ↑y ↑i * probe (term c k) g ↑x ↑y ↑j) = ↑(GR (term c k) g 2 * job q x y (term c k) g % q)
    · rw [ZMod.natCast_mod, Nat.cast_mul, job_eq h (h.weights c hc k (mem_range.1 hk)).1 (mem_range.1 hg) w q0 q1]
  rw [show gap c = 0 by omega, Int.cast_zero, eq_comm, sub_eq_zero] at e
  --> e : ∑ k ∈ range (nterms c), big (CB c 0 + k) * ↑(truth (term c k)) = claimed c
  grw [sum_le_sum fun k hk => (b k hk).2, sum_add_distrib, ← sum_div, e]
  --> ⊢ claimed c / 2 ^ CB c 2 + ∑ x ∈ range (nterms c), ↑(TK (term c x) 4) * (|tweight c x| * eps (tpoly c x)) < 0
  exact h.totals c hc

def Is (t : ℕ) (z : ℝ) : Prop := Symmetric t ∧ Z (whole t kmat) = z

theorem quadratic (h : Facts) (hc : c < 2) {z : ℕ → ℕ → ℕ → ℝ} (hz : ∀ i j f, f < 5 → ∀ t < NT, isterm t i j f = 1 → Is t (z i j f))
    (hs : ∀ i j f, f < 5 → f ≠ 1 → z i j f = z j i f) :
    ∑ i ∈ range NW, ∑ j ∈ range NW, ∑ f ∈ range 5, rcoef c f * z i j f < 0 := by
  have this (k) (hk : k < nterms c) : Is (term c k) (z (k / 5 / NW) (k / 5 % NW) (k % 5)) := by
    let p : Fin (_ * _ * _) := ⟨k, hk⟩
    have := h.terms c hc _ p.divNat.divNat.2 _ p.divNat.modNat.2 _ p.modNat.2
    --> this : isterm (tindex c ↑p.divNat.divNat ↑p.divNat.modNat ↑p.modNat) ↑p.divNat.divNat ↑p.divNat.modNat ↑p.modNat = 1 ∨ ↑p.modNat ≠ 1 ∧ isterm (tindex c ↑p.divNat.divNat ↑p.divNat.modNat ↑p.modNat) ↑p.divNat.modNat ↑p.divNat.divNat ↑p.modNat = 1
    simp only [tindex, p, Fin.divNat, Fin.modNat, Nat.div_add_mod'] at this
    --> this : isterm (term c k) (k / 5 / NW) (k / 5 % NW) (k % 5) = 1 ∨ k % 5 ≠ 1 ∧ isterm (term c k) (k / 5 % NW) (k / 5 / NW) (k % 5) = 1
    have f : k % _ < _ := p.modNat.2
    --> f : k % 5 < 5
    rcases this with a | ⟨b, a⟩
    on_goal 2 => rw [hs _ _ _ f b]
    --> a : isterm (term c k) (k / 5 / NW) (k / 5 % NW) (k % 5) = 1
    all_goals exact hz _ _ _ f _ (h.weights c hc k hk).1 a
  rw [sum_pairs, sum_pairs]
  --> ⊢ ∑ k ∈ range (NW * NW * 5), rcoef c (k % 5) * z (k / 5 / NW) (k / 5 % NW) (k % 5) < 0
  exact (sum_congr rfl fun k hk => by rw [(this k (mem_range.1 hk)).2]; rfl).trans_lt
    (combination h hc fun k hk => (this k hk).1)

end
end Q
end
section

/-! The tasks are the chains that the argument needs. -/
set_option maxHeartbeats 300000
namespace Q
noncomputable section
open Matrix Finset Numerics
open scoped RealInnerProductSpace

theorem is_of {t : ℕ} {ι : Type} [Fintype ι] [DecidableEq ι] {M : Mat ι} (s : ∀ i j, M i j = M j i) (e : Cell t ≃ ι)
    (h : ∀ i j, whole t kmat i j = M (e i) (e j)) : Is t (Z M) := ⟨fun i j => by rw [h, h, s], Z_congr e h⟩

theorem screened {w} (h : pass w = 0) (x : Seg) (t i j) :
    mpo x.W (word w).W 0 (ch t) i j = δ i.1 j.1 * (word w).W 0 (ch t) i.2 j.2 := by
  simp [mpo, sum_ch, word_pass, h, one_δ]

theorem rep_bath (a) : Rep (bath a) (ldim (3 + a)) (nletter (3 + a)) := by
  rw [add_comm]; /-> ⊢ Rep (bath a) (ldim (a + 3)) (nletter (a + 3)) -/ exact ⟨.refl _, fun _ _ _ _ => rfl⟩

theorem is_chain (h : Facts) {t a v b w} (ht : t < NT) (c : ischain t (3 + a) v (3 + b) w = 1) (hv : pass v = 0)
    (hw : pass w = 0) (l : Listed v ∧ Listed w) : Is t ⟪lift (word v) (vec (bath a)), lift (word w) (vec (bath b))⟫ := by
  simp only [ischain, isblock, Ne.ite_eq_left_iff one_ne_zero] at c
  obtain ⟨b0, b1, b2, n, c⟩ := c
  --> b0 : BL (TK t 0) 0 = 0 ∧ BL (TK t 0) 1 = 3 + a ∧ BL (TK t 0) 2 = v
  --> b1 : BL (TK t 1) 0 = 0 ∧ BL (TK t 1) 1 = 3 + b ∧ BL (TK t 1) 2 = w
  --> b2 : BL (TK t 2) 0 = 1 ∧ BL (TK t 2) 1 = v ∧ BL (TK t 2) 2 = w;  n : nout t 1 = ldim (3 + a) * wdim v
  --> c : ∀ c < TK t 4, out t 0 c = inn t 1 c ∧ inn t 0 c = out t 1 c ∧ inn t 2 c / wdim w = out t 1 c % wdim v ∧ inn t 2 c % wdim w = inn t 1 c % wdim w ∧ out t 2 c / ldim (3 + b) = out t 1 c / wdim v ∧ out t 2 c % ldim (3 + b) = inn t 1 c / wdim w
  replace c (i : Cell t) := c i i.2
  --> c : ∀ (i : Cell t), out t 0 ↑i = inn t 1 ↑i ∧ inn t 0 ↑i = out t 1 ↑i ∧ inn t 2 ↑i / wdim w = out t 1 ↑i % wdim v ∧ inn t 2 ↑i % wdim w = inn t 1 ↑i % wdim w ∧ out t 2 ↑i / ldim (3 + b) = out t 1 ↑i / wdim v ∧ out t 2 ↑i % ldim (3 + b) = inn t 1 ↑i / wdim w
  obtain ⟨ea, ha⟩ := rep_bath a
  --> ea : (bath a).ι ≃ Fin (ldim (3 + a))
  --> ha : ∀ (u t : Fin 8) (i j : (bath a).ι), (bath a).W u t i j = nletter (3 + a) ↑u ↑t ↑(ea i) ↑(ea j)
  obtain ⟨eb, hb⟩ := rep_bath b
  --> eb : (bath b).ι ≃ Fin (ldim (3 + b))
  --> hb : ∀ (u t : Fin 8) (i j : (bath b).ι), (bath b).W u t i j = nletter (3 + b) ↑u ↑t ↑(eb i) ↑(eb j)
  generalize bath a = x at ea ha ⊢
  --> x : Seg;  ea : x.ι ≃ Fin (ldim (3 + a))
  --> ha : ∀ (u t : Fin 8) (i j : x.ι), x.W u t i j = nletter (3 + a) ↑u ↑t ↑(ea i) ↑(ea j)
  --> ⊢ Is t ⟪(lift (word v)) (vec x), (lift (word w)) (vec (bath b))⟫
  generalize bath b = y at eb hb ⊢
  --> y : Seg;  eb : y.ι ≃ Fin (ldim (3 + b))
  --> hb : ∀ (u t : Fin 8) (i j : y.ι), y.W u t i j = nletter (3 + b) ↑u ↑t ↑(eb i) ↑(eb j)
  --> ⊢ Is t ⟪(lift (word v)) (vec x), (lift (word w)) (vec y)⟫
  obtain ⟨ev, hv'⟩ := rep_word l.1
  --> ev : (word v).ι ≃ Fin (wdim v)
  --> hv' : ∀ (u t : Fin 8) (i j : (word v).ι), (word v).W u t i j = wmpo v ↑u ↑t ↑(ev i) ↑(ev j)
  obtain ⟨ew, hw'⟩ := rep_word l.2
  --> ew : (word w).ι ≃ Fin (wdim w)
  --> hw' : ∀ (u t : Fin 8) (i j : (word w).ι), (word w).W u t i j = wmpo w ↑u ↑t ↑(ew i) ↑(ew j)
  obtain ⟨p, hp⟩ := cell_equiv h ht (e := 1) (n := ldim (3 + b) * wdim w) (by simp) n (by simp [bdim, b1])
  --> p : Cell t ≃ Fin (ldim (3 + a) * wdim v) × Fin (ldim (3 + b) * wdim w)
  --> hp : ∀ (i : Cell t), out t 1 ↑i = ↑(p i).1 ∧ inn t 1 ↑i = ↑(p i).2
  rw [lift_vec, lift_vec, inner_vec]
  --> ⊢ Is t (Z (K (x.comp (word v)) (y.comp (word w))))
  refine is_of (K_symm _ _) (p.trans (.prodCongr (finProdFinEquiv.symm.trans (ea.symm.prodCongr ev.symm))
    (finProdFinEquiv.symm.trans (eb.symm.prodCongr ew.symm)))) fun i j => ?_
  --> i j : Cell t
  --> ⊢ whole t kmat i j = K (x.comp (word v)) (y.comp (word w)) ((p.trans ((finProdFinEquiv.symm.trans (ea.symm.prodCongr ev.symm)).prodCongr (finProdFinEquiv.symm.trans (eb.symm.prodCongr ew.symm)))) i) ((p.trans ((finProdFinEquiv.symm.trans (ea.symm.prodCongr ev.symm)).prodCongr (finProdFinEquiv.symm.trans (eb.symm.prodCongr ew.symm)))) j)
  have e (e n) (f : ℕ → ℕ → ℝ) : emb t e f i j =
      δ (out t e i / n) (out t e j / n) * δ (out t e i % n) (out t e j % n) * f (inn t e i) (inn t e j) := by
    simp [emb, δ, Nat.ext_div_mod_iff n (out t e i), ← ite_and, and_comm]
  have d {ι : Type} [DecidableEq ι] {n} (e : ι ≃ Fin n) (i j) : δ (e.symm i) (e.symm j) = δ i.1 j.1 := by simp [δ, Fin.val_inj]
  simp only [whole, sum_range_succ, K, Matrix.add_apply, Matrix.sub_apply, Matrix.sum_apply, Matrix.smul_apply,
    kroneckerMap_apply, screened hv, screened hw, e 0 (wdim w), e 1 (wdim v), e 2 (ldim (3 + b))]
  simp only [mpo, of_apply, ha, hb, hv', hw']
  simp [kmat, kpair, b0, b1, b2, c]
  simp [hp, one_δ, δ_pair, d, sum_range, Fin.sum_univ_six, ← nG_eq, ch_val]; ring

def trial : V := T (T (∑ a ∈ range NW, vec (bath a)))

theorem J_comm (x y : V) : ⟪J x, y⟫ = ⟪J y, x⟫ := by rw [J_symm, real_inner_comm]
theorem T_comm (x y : V) : ⟪J x, T y⟫ = ⟪J y, T x⟫ := by rw [← T_symm, J_comm]

theorem residual (h : Facts) : let r := trial
    ‖MID • r - T r‖ ^ 2 + 1.6e-19 * (‖r‖ ^ 2 - 2 * ⟪J r, r⟫) < 0 ∧
      1.00003 * CR 0 * ‖MID • r - T r‖ ^ 2 - SIGN * ⟪J r, MID • r - T r⟫ < 0 := by
  have p : ∀ f < 5, pass (lword f) = 0 ∧ pass (rword f) = 0 ∧ Listed (lword f) ∧ Listed (rword f) := by decide +kernel
  have r (x y) : ⟪y, lift (word 14) x⟫ = ⟪y, T (T (T x))⟫ ∧ ⟪y, lift (word 6) x⟫ = ⟪y, T (T x)⟫ ∧
      ⟪y, lift (word 10) x⟫ = ⟪y, J (T (T x))⟫ := by simp [word_step, rest]; /-> ⊢ ⟪y, (lift (word 0)) (T (T (T x)))⟫ = ⟪y, T (T (T x))⟫ ∧ ⟪y, (lift (word 0)) (T (T x))⟫ = ⟪y, T (T x)⟫ ∧ ⟪y, (lift (word 0)) (J (T (T x)))⟫ = ⟪y, J (T (T x))⟫ -/ simp [lift_word]
  have l (x y) : ⟪lift (word 14) x, y⟫ = ⟪T (T (T x)), y⟫ ∧ ⟪lift (word 6) x, y⟫ = ⟪T (T x), y⟫ ∧
      ⟪lift (word 10) x, y⟫ = ⟪J (T (T x)), y⟫ := by simpa only [real_inner_comm y] using r x y
  have q (c) (hc : c < 2 := by decide) := quadratic h hc (fun i j f hf t ht a => is_chain h ht a (p f hf).1 (p f hf).2.1 (p f hf).2.2)
    fun i j f hf e => by
      --> c : ℕ;  hc : c < 2;  i j f : ℕ;  hf : f < 5;  e : f ≠ 1
      --> ⊢ ⟪(lift (word (lword f))) (vec (bath i)), (lift (word (rword f))) (vec (bath j))⟫ = ⟪(lift (word (lword f))) (vec (bath j)), (lift (word (rword f))) (vec (bath i))⟫
      interval_cases f <;> simp [l, r, lword, rword]
      --> hf : 0 < 5;  e : 0 ≠ 1
      --> ⊢ ⟪T (T (T (vec (bath i)))), T (T (T (vec (bath j))))⟫ = ⟪T (T (T (vec (bath j)))), T (T (T (vec (bath i))))⟫
      exacts [real_inner_comm .., by omega, real_inner_comm .., T_comm .., J_comm ..]
  --> q : ∀ (c : ℕ), autoParam (c < 2) residual._auto_1_2 → ∑ i ∈ range NW, ∑ j ∈ range NW, ∑ f ∈ range 5, rcoef c f * ⟪(lift (word (lword f))) (vec (bath i)), (lift (word (rword f))) (vec (bath j))⟫ < 0
  have a := q 0
  --> a : ∑ i ∈ range NW, ∑ j ∈ range NW, ∑ f ∈ range 5, rcoef 0 f * ⟪(lift (word (lword f))) (vec (bath i)), (lift (word (rword f))) (vec (bath j))⟫ < 0
  have b := q 1
  --> b : ∑ i ∈ range NW, ∑ j ∈ range NW, ∑ f ∈ range 5, rcoef 1 f * ⟪(lift (word (lword f))) (vec (bath i)), (lift (word (rword f))) (vec (bath j))⟫ < 0
  simp [rcoef, sum_range_succ, dl, l, r, lword, rword] at a b
  --> a : ∑ x ∈ range NW, ∑ x_1 ∈ range NW, (⟪T (T (T (vec (bath x)))), T (T (T (vec (bath x_1))))⟫ + -(2 * MID * ⟪T (T (vec (bath x))), T (T (T (vec (bath x_1))))⟫) + (MID ^ 2 + 16e-20) * ⟪T (T (vec (bath x))), T (T (vec (bath x_1)))⟫ + -(16e-20 * 2 * ⟪J (T (T (vec (bath x)))), T (T (vec (bath x_1)))⟫)) < 0
  --> b : ∑ x ∈ range NW, ∑ x_1 ∈ range NW, (1.00003 * CR 0 * ⟪T (T (T (vec (bath x)))), T (T (T (vec (bath x_1))))⟫ + -(1.00003 * CR 0 * (2 * MID) * ⟪T (T (vec (bath x))), T (T (T (vec (bath x_1))))⟫) + 1.00003 * CR 0 * MID ^ 2 * ⟪T (T (vec (bath x))), T (T (vec (bath x_1)))⟫ + SIGN * ⟪J (T (T (vec (bath x)))), T (T (T (vec (bath x_1))))⟫ + -(SIGN * MID * ⟪J (T (T (vec (bath x)))), T (T (vec (bath x_1)))⟫)) < 0
  simp only [sum_add_distrib, sum_neg_distrib, ← mul_sum, ← inner_sum, ← sum_inner, ← map_sum, ← trial.eq_1] at a b
  --> a : ⟪T trial, T trial⟫ + -(2 * MID * ⟪trial, T trial⟫) + (MID ^ 2 + 16e-20) * ⟪trial, trial⟫ + -(16e-20 * 2 * ⟪J trial, trial⟫) < 0
  --> b : 1.00003 * CR 0 * ⟪T trial, T trial⟫ + -(1.00003 * CR 0 * (2 * MID) * ⟪trial, T trial⟫) + 1.00003 * CR 0 * MID ^ 2 * ⟪trial, trial⟫ + SIGN * ⟪J trial, T trial⟫ + -(SIGN * MID * ⟪J trial, trial⟫) < 0
  simp only [norm_sub_sq_real, norm_smul, mul_pow, Real.norm_eq_abs, sq_abs, real_inner_smul_left, inner_sub_right,
    real_inner_smul_right, real_inner_self_eq_norm_sq] at a b ⊢
  --> a : ‖T trial‖ ^ 2 + -(2 * MID * ⟪trial, T trial⟫) + (MID ^ 2 + 16e-20) * ‖trial‖ ^ 2 + -(16e-20 * 2 * ⟪J trial, trial⟫) < 0
  --> b : 1.00003 * CR 0 * ‖T trial‖ ^ 2 + … + 1.00003 * CR 0 * MID ^ 2 * ‖trial‖ ^ 2 + SIGN * ⟪J trial, T trial⟫ + -(SIGN * MID * ⟪J trial, trial⟫) < 0
  --> ⊢ MID ^ 2 * ‖trial‖ ^ 2 - 2 * (MID * ⟪trial, T trial⟫) + ‖T trial‖ ^ 2 + 16e-20 * (‖trial‖ ^ 2 - 2 * ⟪J trial, trial⟫) < 0 ∧ 1.00003 * CR 0 * (MID ^ 2 * ‖trial‖ ^ 2 - 2 * (MID * ⟪trial, T trial⟫) + ‖T trial‖ ^ 2) - SIGN * (MID * ⟪J trial, trial⟫ - ⟪J trial, T trial⟫) < 0
  constructor <;> linarith

end
end Q
end
section

/-! The ring of the problem and a chain between two baths have the same Hamiltonian, up to a bounded term. -/
namespace Q
noncomputable section
open Matrix Finset
open scoped Kronecker RealInnerProductSpace

variable {n : ℕ} {α : Type} [Fintype α] [DecidableEq α]

def line : ℕ → Seg
  | 0 => sOne
  | n + 1 => sT.comp (line n)

def sites : ∀ n, Fin 8 → Fin 8 → Mat (Fin n → Bool)
  | 0, u, t => δ u t • 1
  | n + 1, u, t => ∑ v : Fin 8,
    ((of fun a b : Bool => site u v a.toNat b.toNat) ⊗ₖ sites n v t).submatrix (Fin.consEquiv fun _ => Bool).symm (Fin.consEquiv fun _ => Bool).symm

theorem sites_cons (u t a b i j) :
    sites (n + 1) u t (Fin.cons a i) (Fin.cons b j) = ∑ v : Fin 8, site u v a.toNat b.toNat * sites n v t i j := by
  simp [sites, Matrix.sum_apply]

theorem line_eq (n) : ∃ e : (Fin n → Bool) ≃ (line n).ι, ∀ u t i j, (line n).W u t (e i) (e j) = sites n u t i j := by
  induction n with
  | zero =>
    --> ⊢ ∃ e, ∀ (u t : Fin 8) (i j : Fin 0 → Bool), (line 0).W u t (e i) (e j) = sites 0 u t i j
    rw [line]; refine ⟨.ofUnique _ _, fun u t i j => ?_⟩
    --> u t : Fin 8;  i j : Fin 0 → Bool
    --> ⊢ sOne.W u t ((Equiv.ofUnique (Fin 0 → Bool) sOne.ι) i) ((Equiv.ofUnique (Fin 0 → Bool) sOne.ι) j) = sites 0 u t i j
    obtain rfl := Subsingleton.elim i j
    --> ⊢ sOne.W u t … (… i) = sites 0 u t i i
    by_cases h : u = t <;> simp [sites, δ, h]
  | succ n ih =>
    --> ih : ∃ e, ∀ (u t : Fin 8) (i j : Fin n → Bool), (line n).W u t (e i) (e j) = sites n u t i j
    --> ⊢ ∃ e, ∀ (u t : Fin 8) (i j : Fin (n + 1) → Bool), (line (n + 1)).W u t (e i) (e j) = sites (n + 1) u t i j
    obtain ⟨e, he⟩ := ih
    --> e : (Fin n → Bool) ≃ (line n).ι
    --> he : ∀ (u t : Fin 8) (i j : Fin n → Bool), (line n).W u t (e i) (e j) = sites n u t i j
    rw [line]
    --> ⊢ ∃ e, ∀ (u t : Fin 8) (i j : Fin (n + 1) → Bool), (sT.comp (line n)).W u t (e i) (e j) = sites (n + 1) u t i j
    refine ⟨(Fin.consEquiv fun _ => Bool).symm.trans (finTwoEquiv.symm.prodCongr e), fun u t i j => ?_⟩
    --> u t : Fin 8;  i j : Fin (n + 1) → Bool
    --> ⊢ (sT.comp (line n)).W u t (((Fin.consEquiv fun x => Bool).symm.trans (finTwoEquiv.symm.prodCongr e)) i) (((Fin.consEquiv fun x => Bool).symm.trans (finTwoEquiv.symm.prodCongr e)) j) = sites (n + 1) u t i j
    simp [sites, mpo, Matrix.sum_apply, he, show ∀ a, (finTwoEquiv.symm a).1 = a.toNat by decide]

theorem sites_one (i j) : sites n 1 1 i j = δ i j := by
  obtain ⟨e, he⟩ := line_eq n
  --> e : (Fin n → Bool) ≃ (line n).ι
  --> he : ∀ (u t : Fin 8) (i j : Fin n → Bool), (line n).W u t (e i) (e j) = sites n u t i j
  simp [← he, one_apply, δ]

theorem sites_row (n u t) : Row (sites n u t) ((if t = 1 then 1 else 0) * (if u = 1 then 1 else if u = 0 then 100 * n else 10) +
    if u = 1 then 0 else if u = 0 then 100 - 99 * (1 / 2) ^ n else (1 / 2) ^ n) := by
  have p (n : ℕ) : (0 : ℝ) < (1 / 2) ^ n := by positivity
  induction n generalizing u with
  --> ⊢ Row (sites 0 u t) ((if t = 1 then 1 else 0) * ↑(if u = 1 then 1 else if u = 0 then 100 * 0 else 10) + if u = 1 then 0 else if u = 0 then 100 - 99 * (1 / 2) ^ 0 else (1 / 2) ^ 0)
  | zero => exact (row_one.smul _).mono rfl (by unfold δ; split_ifs <;> norm_num; /-> h✝² : u = t;  h✝¹ : ¬t = 1;  h✝ : u = 1  ⊢ False -/ simp_all)
  | succ n ih =>
    --> ih : ∀ (u : Fin 8), Row (sites n u t) ((if t = 1 then 1 else 0) * ↑(if u = 1 then 1 else if u = 0 then 100 * n else 10) + if u = 1 then 0 else if u = 0 then 100 - 99 * (1 / 2) ^ n else (1 / 2) ^ n)
    --> ⊢ Row (sites (n + 1) u t) ((if t = 1 then 1 else 0) * ↑(if u = 1 then 1 else if u = 0 then 100 * (n + 1) else 10) + if u = 1 then 0 else if u = 0 then 100 - 99 * (1 / 2) ^ (n + 1) else (1 / 2) ^ (n + 1))
    have r (A : Mat Bool) : Row A (max (∑ j, |A false j|) (∑ j, |A true j|)) := ⟨by positivity, by simp⟩
    refine (Row.sum (fun v => ((r _).kron (ih v)).reindex _) univ).mono rfl ?_
    --> ⊢ ∑ k, max (∑ j, |of (fun a b => site (↑u) (↑k) a.toNat b.toNat) false j|) (∑ j, |of (fun a b => site (↑u) (↑k) a.toNat b.toNat) true j|) * ((if t = 1 then 1 else 0) * ↑(if k = 1 then 1 else if k = 0 then 100 * n else 10) + if k = 1 then 0 else if k = 0 then 100 - 99 * (1 / 2) ^ n else (1 / 2) ^ n) ≤ … + …
    have s : (0 : ℝ) ≤ if t = 1 then 1 else 0 := by positivity
    replace p := p n
    --> p : 0 < (1 / 2) ^ n
    rw [pow_succ]
    --> ⊢ … ≤ … + if u = 1 then 0 else if u = 0 then 100 - 99 * ((1 / 2) ^ n * (1 / 2)) else (1 / 2) ^ n * (1 / 2)
    generalize (1 / 2 : ℝ) ^ n = x, (if t = 1 then 1 else 0 : ℝ) = y at p s
    --> x y : ℝ;  p : 0 < x;  s : 0 ≤ y
    --> ⊢ ∑ k, … * (y * … + if k = 1 then 0 else if k = 0 then 100 - 99 * x else x) ≤ y * … + if u = 1 then 0 else if u = 0 then 100 - 99 * (x * (1 / 2)) else x * (1 / 2)
    fin_cases u <;> simp [Fin.sum_univ_eight, site, spin] <;> norm_num [abs] <;> linarith

def swapped (p q : α) : Mat (α → Bool) := of fun i j => δ j (i ∘ Equiv.swap p q)

def local3 (p q r : α) : Mat (α → Bool) := (1 / 2 : ℝ) • swapped p q + (7 / 40 : ℝ) • swapped p r -
  diagonal fun i => if i p then 39 / 80 else 3 / 16

theorem local3_row (p q r : Fin n) : Row (local3 p q r) 2 := by
  have s (q) : Row (swapped p q) 1 := by simp [Row, swapped, δ, apply_ite abs]
  refine ((((s q).smul _).add ((s r).smul _)).sub ⟨zero_le_one, fun i => ?_⟩).mono rfl (by norm_num [abs])
  --> i : Fin n → Bool  ⊢ ∑ j, |diagonal (fun i => if i p = true then 39 / 80 else 3 / 16) i j| ≤ 1
  simp [diagonal_apply, apply_ite abs]; /-> ⊢ (if i p = true then |39 / 80| else |3 / 16|) ≤ 1 -/ split <;> norm_num [abs]

theorem hamiltonian_eq (n) [NeZero n] : Problem.hamiltonian n = ∑ x : ZMod n, local3 x (x + 1) (x + 2) := by
  refine sum_congr rfl fun x _ => Matrix.ext fun i j => ?_
  --> x : Problem.Site n;  x✝ : x ∈ univ;  i j : Problem.Config n
  --> ⊢ (Problem.exchange n x (x + 1) + (7 / 20) • Problem.exchange n x (x + 2) - (3 / 10) • Problem.Sz n x) i j = local3 x (x + 1) (x + 2) i j
  simp [Problem.exchange, Problem.Sz, local3, swapped, δ, diagonal_apply, eq_comm (a := i)]
  split_ifs <;> norm_num

theorem δ_comm {ι : Type} [DecidableEq ι] (i j : ι) : δ i j = δ j i := by simp [δ, eq_comm]

theorem δ_cons (a b : Bool) (i j) : δ (ι := Fin (n + 1) → Bool) (Fin.cons a i) (Fin.cons b j) = δ a b * δ i j := by
  simp [δ, ← ite_and, and_comm]

theorem swapped_cons (p q : Fin (n + 1)) (i b j) :
    swapped p q i (Fin.cons b j) = δ (i (Equiv.swap p q 0)) b * δ (fun k : Fin n => i (Equiv.swap p q k.succ)) j := by
  rw [← δ_cons, δ_comm]; /-> ⊢ swapped p q i (Fin.cons b j) = δ (Fin.cons b j) (Fin.cons (i ((Equiv.swap p q) 0)) fun k => i ((Equiv.swap p q) k.succ)) -/ exact congrArg (δ _) (Fin.cons_self_tail _).symm

theorem local3_succ (p q r : Fin n) (a b i j) :
    local3 p.succ q.succ r.succ (Fin.cons a i) (Fin.cons b j) = δ a b * local3 p q r i j := by
  simp [local3, swapped_cons, (Fin.succ_injective _).swap_apply, Equiv.swap_apply_of_ne_of_ne, (Fin.succ_ne_zero _).symm]
  --> ⊢ 2⁻¹ * (δ a b * δ (fun k => i ((Equiv.swap p q) k)) j) + 7 / 40 * (δ a b * δ (fun k => i ((Equiv.swap p r) k)) j) - diagonal (fun i => if i p.succ = true then 39 / 80 else 3 / 16) (Fin.cons a i) (Fin.cons b j) = δ a b * (2⁻¹ * swapped p q i j + 7 / 40 * swapped p r i j - diagonal (fun i => if i p = true then 39 / 80 else 3 / 16) i j)
  by_cases h : a = b <;> simp [δ, h, swapped, diagonal_apply, eq_comm (b := j), Function.comp_def]

def excess (n : ℕ) : Mat (Fin (n + 2) → Bool) :=
  sites _ 0 1 - (3 / 25 : ℝ) • sites _ 4 1 - (7 / 100 : ℝ) • sites _ 7 1 - (2 / 5 * (n + 2) : ℝ) • 1 -
    ∑ x : Fin n, local3 x.castSucc.castSucc x.castSucc.succ x.succ.succ

theorem excess_succ (a b i j) : excess (n + 1) (Fin.cons a i) (Fin.cons b j) = δ a b * excess n i j := by
  simp only [excess, Matrix.sub_apply, Matrix.sum_apply, Matrix.smul_apply, Fin.sum_univ_succ (n := n), ← Fin.succ_castSucc]
  rw [Matrix.add_apply, Matrix.sum_apply]
  simp only [local3_succ, ← mul_sum]
  generalize ∑ x : Fin n, (_ : ℝ) = s
  --> s : ℝ  ⊢ (long)
  cases i using Fin.consCases with | _ a1 i
  --> a1 : Bool;  i : Fin (n + 1) → Bool  ⊢ (long)
  cases i using Fin.consCases with | _ a2 i
  --> a2 : Bool;  i : Fin n → Bool  ⊢ (long)
  cases j using Fin.consCases with | _ b1 j
  --> b1 : Bool;  j : Fin (n + 1) → Bool  ⊢ (long)
  cases j using Fin.consCases with | _ b2 j
  --> b2 : Bool;  j : Fin n → Bool  ⊢ (long)
  have e (q : Fin (n + 2)) (i j) : swapped 0 q.succ (Fin.cons a i) (Fin.cons b j) = δ (i q) b * δ (Function.update i q a) j := by
    rw [swapped_cons]; congr 2; ext k; /-> k : Fin (n + 2)  ⊢ Fin.cons a i ((Equiv.swap 0 q.succ) k.succ) = Function.update i q a k -/ by_cases h : k = q <;> simp [Equiv.swap_apply_def, h]
  simp only [local3, Fin.castSucc_zero, Matrix.sub_apply, Matrix.add_apply, Matrix.smul_apply, e, ← Fin.cons_update,
    Fin.update_cons_zero, Fin.cons_succ, Fin.cons_zero, one_δ, δ_cons]
  have z (t : Fin 8) (n i j) := @sites_cons n t 1 i j
  --> z : ∀ (t : Fin 8) (n : ℕ) (i j : Bool) (i_1 j_1 : Fin n → Bool), sites (n + 1) t 1 (Fin.cons i i_1) (Fin.cons j j_1) = ∑ v, site (↑t) (↑v) i.toNat j.toNat * sites n v 1 i_1 j_1
  --> ⊢ (long)
  simp only [z, Fin.sum_univ_eight, site, Fin.coe_ofNat_eq_mod, Nat.reduceMod, Nat.reduceMul, Nat.reduceAdd, Nat.reduceEqDiff,
    Nat.reduceLT, ↓reduceIte, and_true, and_false, zero_mul, add_zero, zero_add, sites_one]
  cases a <;> cases a1 <;> cases a2 <;> cases b <;> cases b1 <;> cases b2 <;> simp [spin, δ, diagonal_apply] <;> (try split) <;> ring

theorem excess_row (n) : Row (excess n) (∑ i, ∑ j, |excess 0 i j|) := by
  induction n with
  --> ⊢ Row (excess 0) (∑ i, ∑ j, |excess 0 i j|)
  | zero => exact row_any _
  | succ n ih =>
    --> ih : Row (excess n) (∑ i, ∑ j, |excess 0 i j|)  ⊢ Row (excess (n + 1)) (∑ i, ∑ j, |excess 0 i j|)
    refine ((row_one.kron ih).reindex (Fin.consEquiv fun _ => Bool).symm).mono ?_ (one_mul _).le
    --> ⊢ (kroneckerMap (fun x1 x2 => x1 * x2) 1 (excess n)).submatrix ⇑(Fin.consEquiv fun x => Bool).symm ⇑(Fin.consEquiv fun x => Bool).symm = excess (n + 1)
    ext i j; /-> i j : Fin (n + 2 + 1) → Bool  ⊢ … (⇑(Fin.consEquiv fun x => Bool).symm) (⇑(Fin.consEquiv fun x => Bool).symm) i j = excess (n + 1) i j -/ simp [one_δ, ← excess_succ]

theorem sites_near : ∃ c, ∀ n, (∀ p : _ × _, p ≠ (0, 1) → Row (sites n p.1 p.2) 200) ∧
    Row (sites (n + 2) 0 1 - ∑ x, local3 x (x + 1) (x + 2) - (2 / 5 * (n + 2) : ℝ) • 1) c := by
  have b (n u t) (h : (u, t) ≠ (0, 1) := by decide) : Row (sites n u t) 200 := by
    have : (0 : ℝ) < (1 / 2) ^ n := by positivity
    have : (1 / 2 : ℝ) ^ n ≤ 1 := by bound
    exact (sites_row n u t).mono rfl (by split_ifs <;> first | linarith | simp_all)
  refine ⟨_, fun n => ⟨fun p h => b n p.1 p.2 h, (((((excess_row n).add ((b _ 4 1).smul (3 / 25))).add ((b _ 7 1).smul (7 / 100))).sub
    (let x := (Fin.last n).castSucc; local3_row x (x + 1) (x + 2))).sub (let x := Fin.last _; local3_row x (x + 1) (x + 2))).mono ?_ le_rfl⟩⟩
  --> n : ℕ
  --> ⊢ excess n + (3 / 25) • sites (n + 2) 4 1 + (7 / 100) • sites (n + 2) 7 1 - local3 (Fin.last n).castSucc ((Fin.last n).castSucc + 1) ((Fin.last n).castSucc + 2) - local3 (Fin.last (n + 1)) (Fin.last (n + 1) + 1) (Fin.last (n + 1) + 2) = … - (2 / 5 * (↑n + 2)) • 1
  have e (x : Fin n) : x.castSucc.castSucc + 2 = x.succ.succ := by ext; /-> ⊢ ↑(x.castSucc.castSucc + 2) = ↑x.succ.succ -/ simp [Fin.val_add]
  simp only [excess, Fin.sum_univ_castSucc, e, Fin.coeSucc_eq_succ]; module

theorem lift_line (n) (x y : V) : ⟪y, (T ^ n) x⟫ = ⟪y, lift (line n) x⟫ := by
  induction n generalizing x with
  --> ⊢ ⟪y, (T ^ 0) x⟫ = ⟪y, (lift (line 0)) x⟫
  | zero => exact (lift_one ..).symm
  --> ih : ∀ (x : V), ⟪y, (T ^ n) x⟫ = ⟪y, (lift (line n)) x⟫
  --> ⊢ ⟪y, (T ^ (n + 1)) x⟫ = ⟪y, (lift (line (n + 1))) x⟫
  | succ n ih => rw [line, lift_comp, ← ih]; /-> ⊢ ⟪y, (T ^ (n + 1)) x⟫ = ⟪y, (T ^ n) ((lift sT) x)⟫ -/ rfl

theorem overlap_pos (l b : Seg) (n : ℕ) : 0 < ⟪vec l, (T ^ n) (vec b)⟫ := by
  rw [lift_line, lift_vec, inner_vec]; /-> ⊢ 0 < Z (K l (b.comp (line n))) -/ exact Z_pos (K_symm _ _)

theorem chain_near (l b : Seg) :
    ∃ c, ∀ n : ℕ, |Real.log (Problem.partition (n + 2)) - 3.2 * (n + 2) - Real.log ⟪vec l, (T ^ (n + 2)) (vec b)⟫| ≤ c := by
  obtain ⟨c, hc⟩ := sites_near
  --> c : ℝ
  --> hc : ∀ (n : ℕ), (∀ (p : Fin 8 × Fin 8), p ≠ (0, 1) → Row (sites n p.1 p.2) 200) ∧ Row (sites (n + 2) 0 1 - ∑ x, local3 x (x + 1) (x + 2) - (2 / 5 * (↑n + 2)) • 1) c
  let M (p : _ × _) : Mat (l.ι × b.ι) := (bra l).W p.2 1 ⊗ₖ b.W 0 p.1
  let S (n) (p : _ × _) := if p = (0, 1) then sites (n + 2) 0 1 - ∑ x, local3 x (x + 1) (x + 2) - (2 / 5 * (n + 2) : ℝ) • 1
    else sites (n + 2) p.1 p.2
  have r (n p) : Row (S n p) (if p = (0, 1) then c else 200) := by unfold S; split; /-> h✝ : p = (0, 1)  ⊢ Row (sites (n + 2) 0 1 - ∑ x, local3 x (x + 1) (x + 2) - (2 / 5 * (↑n + 2)) • 1) c -/ exacts [(hc n).2, (hc _).1 p ‹_›]
  obtain ⟨c, r⟩ : ∃ c, ∀ n, Row (∑ p, M p ⊗ₖ S n p) c := ⟨_, fun n => .sum (fun p => (row_any _).kron (r n p)) _⟩
  refine ⟨8 * c + |Real.log (Z (0 : Mat (l.ι × b.ι)))|, fun n => ?_⟩
  --> n : ℕ  ⊢ … ≤ 8 * c + |Real.log (Z 0)|
  obtain ⟨e, he⟩ := line_eq (n + 2)
  --> e : (Fin (n + 2) → Bool) ≃ (line (n + 2)).ι
  --> he : ∀ (u t : Fin 8) (i j : Fin (n + 2) → Bool), (line (n + 2)).W u t (e i) (e j) = sites (n + 2) u t i j
  let f := (Equiv.prodAssoc l.ι b.ι _).trans (.prodCongr (.refl _) (.prodCongr (.refl _) e))
  replace r := r n
  --> r : Row (∑ p, kroneckerMap (fun x1 x2 => x1 * x2) (M p) (S n p)) c
  rw [lift_line, lift_vec, inner_vec, ← Z_congr f (A := (K l (b.comp (line (n + 2)))).submatrix f f) fun _ _ => rfl,
    show Problem.partition (n + 2) = Z (∑ x : Fin (n + 2), local3 x (x + 1) (x + 2)) from congrArg Z (hamiltonian_eq _)]
  --> ⊢ |Real.log (Z (∑ x, local3 x (x + 1) (x + 2))) - 3.2 * (↑n + 2) - Real.log (Z (submatrix (K l (b.comp (line (n + 2)))) ⇑f ⇑f))| ≤ 8 * c + |Real.log (Z 0)|
  unfold S at r
  --> r : Row (∑ p, kroneckerMap (fun x1 x2 => x1 * x2) (M p) (if p = (0, 1) then sites (n + 2) 0 1 - ∑ x, local3 x (x + 1) (x + 2) - (2 / 5 * (↑n + 2)) • 1 else sites (n + 2) p.1 p.2)) c
  set H := ∑ x : Fin (n + 2), local3 x (x + 1) (x + 2)
  --> ⊢ |Real.log (Z H) - 3.2 * (↑n + 2) - …| ≤ 8 * c + |Real.log (Z 0)|
  have s (i j) : H i j = H j i := by
    have this (p q) : swapped p q i j = swapped p q j i := if_congr (by rw [← Equiv.comp_symm_eq, eq_comm]; rfl) rfl rfl
    by_cases h : i = j <;> simp [H, Matrix.sum_apply, local3, this, h, diagonal_apply_ne']
  clear_value H
  have := Z_near (A := (K l (b.comp (line (n + 2)))).submatrix f f) (B := 0 ⊗ₖ 1 + 1 ⊗ₖ H) (c := 2 / 5 * (n + 2))
    (fun _ _ => K_symm ..) (fun i j => by simp [s i.2, one_comm i.1]) (r.mono ?_ le_rfl)
  --> this : |Real.log (Z (submatrix (K l (b.comp (line (n + 2)))) ⇑f ⇑f)) + 8 * (2 / 5 * (↑n + 2)) - Real.log (Z (kroneckerMap (fun x1 x2 => x1 * x2) 0 1 + kroneckerMap (fun x1 x2 => x1 * x2) 1 H))| ≤ 8 * c
  · rw [Z_kron, Real.log_mul (Z_pos fun _ _ => by rfl).ne' (Z_pos s).ne'] at this
    --> this : |… - (Real.log (Z 0) + Real.log (Z H))| ≤ 8 * c
    grw [← this, ← abs_add_le]; rw [← abs_neg]; /-> ⊢ |(-(Real.log (Z H) - 3.2 * (↑n + 2) - …))| ≤ |Real.log (Z (submatrix (K l (b.comp (line (n + 2)))) ⇑f ⇑f)) + 8 * (2 / 5 * (↑n + 2)) - (Real.log (Z 0) + Real.log (Z H)) + Real.log (Z 0)| -/ exact (congrArg _ (by ring)).le
  --> ⊢ ∑ p, kroneckerMap (fun x1 x2 => x1 * x2) (M p) (if p = (0, 1) then sites (n + 2) 0 1 - H - (2 / 5 * (↑n + 2)) • 1 else sites (n + 2) p.1 p.2) = submatrix (K l (b.comp (line (n + 2)))) ⇑f ⇑f - (kroneckerMap (fun x1 x2 => x1 * x2) 0 1 + kroneckerMap (fun x1 x2 => x1 * x2) 1 H) - (2 / 5 * (↑n + 2)) • 1
  ext i j
  --> i j : (l.ι × b.ι) × (Fin (n + 2) → Bool)  ⊢ (∑ p, …) i j = (… - (2 / 5 * (↑n + 2)) • 1) i j
  rw [Matrix.sum_apply]
  --> ⊢ ∑ c, kroneckerMap (fun x1 x2 => x1 * x2) (M c) (if c = (0, 1) then … else sites (n + 2) c.1 c.2) i j = …
  simp only [Fintype.sum_prod_type, sum_ch]
  simp [M, f, K, mpo, ← he, one_δ, δ_pair, bra_ch, sum_ch, Fin.sum_univ_six, show ∀ i j, δ (e i) (e j) = δ i j by simp [δ]]
  ring

theorem value_eq (l : Seg) {s : Finset ℕ} (hs : s.Nonempty) (b : ℕ → Seg) {a : ℝ}
    (h : Filter.Tendsto (fun n : ℕ => Real.log ⟪vec l, (T ^ n) (∑ i ∈ s, vec (b i))⟫ / n) .atTop (nhds a)) : value = 3.2 + a := by
  choose c hc using fun i => chain_near l (b i)
  --> c : ℕ → ℝ
  --> hc : ∀ (i n : ℕ), |Real.log (Problem.partition (n + 2)) - 3.2 * (↑n + 2) - Real.log ⟪vec l, (T ^ (n + 2)) (vec (b i))⟫| ≤ c i
  have := slope_of_bounded (g := fun n => Real.log (Problem.partition (n - 1 + 1)) - 3.2 * n)
    (c := max |Real.log (∑ i ∈ s, Real.exp (-c i))| |Real.log (∑ i ∈ s, Real.exp (c i))|) h ?_
  --> this : Filter.Tendsto (fun n => (Real.log (Problem.partition (n - 1 + 1)) - 3.2 * ↑n) / ↑n) Filter.atTop (nhds a)
  · refine (((this.comp (Filter.tendsto_add_atTop_nat 1)).const_add 3.2).congr fun n => ?_).limsup_eq
    --> n : ℕ
    --> ⊢ 3.2 + ((fun n => (Real.log (Problem.partition (n - 1 + 1)) - 3.2 * ↑n) / ↑n) ∘ fun a => a + 1) n = Real.log (Problem.partition (n + 1)) / (↑n + 1)
    simp; field_simp; /-> ⊢ 3.2 * (↑n + 1) + (… - 3.2 * (↑n + 1)) = Real.log (Problem.partition (n + 1)) -/ ring
  --> ⊢ ∀ᶠ (n : ℕ) in Filter.atTop, |Real.log (Problem.partition (n - 1 + 1)) - 3.2 * ↑n - Real.log ⟪vec l, (T ^ n) (∑ i ∈ s, vec (b i))⟫| ≤ max |Real.log (∑ i ∈ s, Real.exp (-c i))| |Real.log (∑ i ∈ s, Real.exp (c i))|
  filter_upwards [Filter.eventually_ge_atTop 2] with n hn
  --> n : ℕ;  hn : 2 ≤ n
  obtain ⟨n, rfl⟩ := Nat.exists_eq_add_of_le' hn
  --> hn : 2 ≤ n + 2
  --> ⊢ |Real.log (Problem.partition (n + 2 - 1 + 1)) - 3.2 * ↑(n + 2) - Real.log ⟪vec l, (T ^ (n + 2)) (∑ i ∈ s, vec (b i))⟫| ≤ …
  have p (i) := overlap_pos l (b i) (n + 2)
  --> p : ∀ (i : ℕ), 0 < ⟪vec l, (T ^ (n + 2)) (vec (b i))⟫
  replace hc (i) := abs_le.1 (hc i n)
  --> hc : ∀ (i : ℕ), -c i ≤ … ∧ Real.log (Problem.partition (n + 2)) - 3.2 * (↑n + 2) - Real.log ⟪vec l, (T ^ (n + 2)) (vec (b i))⟫ ≤ c i
  push_cast
  --> ⊢ |Real.log (Problem.partition (n + 1 + 1)) - 3.2 * (↑n + 2) - …| ≤ …
  generalize Real.log (Problem.partition (n + 2)) - _ = z at *
  --> z : ℝ;  hc : ∀ (i : ℕ), -c i ≤ z - … ∧ z - … ≤ c i
  --> ⊢ |z - Real.log ⟪vec l, (T ^ (n + 2)) (∑ i ∈ s, vec (b i))⟫| ≤ max |Real.log (∑ i ∈ s, Real.exp (-c i))| |Real.log (∑ i ∈ s, Real.exp (c i))|
  rw [abs_sub_comm, ← Real.log_exp z, map_sum, inner_sum, ← Real.log_div (sum_pos (fun i _ => p i) hs).ne' (by positivity), sum_div]
  --> ⊢ |Real.log (∑ i ∈ s, ⟪vec l, (T ^ (n + 2)) (vec (b i))⟫ / Real.exp z)| ≤ …
  simp only [fun i => (Real.exp_sub _ z).symm.symm.trans (congrArg (· / _) (Real.exp_log (p i))) |>.symm]
  --> ⊢ |Real.log (∑ x ∈ s, Real.exp (Real.log ⟪vec l, (T ^ (n + 2)) (vec (b x))⟫ - z))| ≤ …
  apply abs_le_max_abs_abs <;> gcongr with i <;> linarith [hc i]

end
end Q
end
section

/-! The bound. -/
set_option maxHeartbeats 300000
namespace Q
noncomputable section
open Finset Numerics
open scoped RealInnerProductSpace

theorem bound (h : Facts) (s : SIGN = 1 ∨ SIGN = -1) : SIGN * value ≤ SIGN * BOUND := by
  have n : (range NW).Nonempty := ⟨0, mem_range.2 h.final.2.2.1⟩
  have p := sum_pos (fun a _ => overlap_pos (bath (MB 2 0 0 / 2)) (bath a) 2) n
  --> p : 0 < ∑ i ∈ range NW, ⟪vec (bath (MB 2 0 0 / 2)), (T ^ 2) (vec (bath i))⟫
  rw [← inner_sum, ← map_sum] at p
  --> p : 0 < ⟪vec (bath (MB 2 0 0 / 2)), (T ^ 2) (∑ x ∈ range NW, vec (bath x))⟫
  obtain ⟨lam, l0, l1, l2⟩ := growth (E := still) (J := J.restrict (lift_still _)) (l := ⟨_, vec_still _⟩)
    (r := ⟨trial, lift_still _ _ (lift_still _ _ (sum_mem fun _ _ => vec_still _))⟩) (contracts h) s h.final.1 h.final.2.1
    (norm_J ·) (J_comm · ·) (T_comm · ·) (fun x => positive h x.2) p.ne' (residual h).1 (residual h).2
  --> lam : ℝ;  l0 : lam > 0;  l1 : SIGN * lam ≤ SIGN * MID
  --> l2 : Filter.Tendsto (fun n => Real.log ⟪⟨vec (bath (MB 2 0 0 / 2)), ⋯⟩, (LinearMap.restrict T T_still ^ n) ⟨trial, ⋯⟩⟫ / ↑n) Filter.atTop (nhds (Real.log lam))
  have v := value_eq (bath (MB 2 0 0 / 2)) n (fun a => ((bath a).comp sT).comp sT)
    (l2.congr fun n => by rw [Module.End.pow_restrict]; /-> n : ℕ  ⊢ Real.log ⟪⟨vec (bath (MB 2 0 0 / 2)), ⋯⟩, ((T ^ n).restrict ⋯) ⟨trial, ⋯⟩⟫ / ↑n = Real.log ⟪vec (bath (MB 2 0 0 / 2)), (T ^ n) (∑ i ∈ range NW, vec (((bath i).comp sT).comp sT))⟫ / ↑n -/ simp [trial, T, lift_vec])
  --> v : value = 3.2 + Real.log lam
  grw [← h.final.2.2.2, v]
  --> ⊢ SIGN * (3.2 + Real.log lam) ≤ SIGN * (3.2 + Real.log MID)
  have m : 0 < MID := by linarith [neg_le_of_abs_le h.final.1]
  rcases s with e | e <;> simpa [e, Real.log_le_log_iff, m, l0] using l1

end
end Q
end
section

theorem main : Facts → Lower (3.2095788003930552039074568052485113921060) := fun h => by
  --> ⊢ Lower 3.2095788003930552039074568052485113921060
  have a := Q.bound h (.inr rfl)
  --> a : Numerics.SIGN * value ≤ Numerics.SIGN * Numerics.BOUND
  rw [Numerics.SIGN, Numerics.BOUND] at a
  --> a : -1 * value ≤ -1 * 3.2095788003930552039074568052485113921060
  change _ ≤ _
  --> ⊢ 3.2095788003930552039074568052485113921060 ≤ value
  linarith
end
```

## Numerical facts for the upper bound

The proof assumes some finite numerical facts, as the proposition `Facts`, with their definitions in the namespace `Numerics`. They were checked in ball arithmetic by a generated program, which isn't shown.

Some assertions are random. `Passes d` says that those hold for a draw `d` of independent uniform numbers, whose law is `Chance.law`. Of them, `Facts` says only that they hold with probability above 10⁻⁹.

## Proof for the upper bound

What is the same as in the lower bound's proof, or nearly so, is left out.

```lean
-- Left out here: 536 repetitive declarations (zeros, twist, series, …, bound).
section

theorem main : Facts → Upper (3.2095788003930552039074568052616880616210) := fun h => by
  --> ⊢ Upper 3.2095788003930552039074568052616880616210
  have a := Q.bound h (.inl rfl)
  --> a : Numerics.SIGN * value ≤ Numerics.SIGN * Numerics.BOUND
  rw [Numerics.SIGN, Numerics.BOUND] at a
  --> a : 1 * value ≤ 1 * 3.2095788003930552039074568052616880616210
  change _ ≤ _
  --> ⊢ value ≤ 3.2095788003930552039074568052616880616210
  linarith
end
```
